# BeH₂²⁺: spin 2: bounds proved in Lean

## Problem

I want rigorous lower and upper bounds on the lowest energy, in hartree, of BeH₂²⁺ in a planar arrangement, among states with all its electrons' spins parallel. The Hamiltonian is the nonrelativistic Coulomb one, with fixed point nuclei, and the energy includes their repulsion. The Lean file below gives their positions in bohr.

## Result

The exact value is between -10.12679694 and -10.1257447912. The bounds differ by 0.01% of the size of the lower one.

## The claim in Lean 4

```lean
import Mathlib

open MeasureTheory

abbrev Space := EuclideanSpace ℝ (Fin 3)

/-- `N` quantum particles: their masses, their potential energy, and a condition on their wave function. -/
structure Particles (N : ℕ) where
  mass : Fin N → ℝ
  potential : (Fin N → Space) → ℝ
  Allowed : ((Fin N → Space) → ℝ) → Prop

def Particles.IsState {N : ℕ} (S : Particles N) (ψ : (Fin N → Space) → ℝ) : Prop :=
  ContDiff ℝ (⊤ : ℕ∞) ψ ∧ HasCompactSupport ψ ∧ S.Allowed ψ ∧ ∫ x, ψ x ^ 2 = 1

noncomputable def kinetic {N : ℕ} (mass : Fin N → ℝ) (ψ : (Fin N → Space) → ℝ)
    (x : Fin N → Space) : ℝ :=
  ∑ i, ∑ k, fderiv ℝ ψ x (Pi.single i (EuclideanSpace.single k 1)) ^ 2 / (2 * mass i)

noncomputable def Particles.energy {N : ℕ} (S : Particles N) (ψ : (Fin N → Space) → ℝ) : ℝ :=
  ∫ x, (kinetic S.mass ψ x + S.potential x * ψ x ^ 2)

noncomputable def Particles.groundEnergy {N : ℕ} (S : Particles N) : ℝ :=
  sInf (S.energy '' {ψ | S.IsState ψ})

/-- The Pauli principle for electrons, of which the first `up` have spin up and the rest spin down. -/
def Pauli {N : ℕ} (up : ℕ) (ψ : (Fin N → Space) → ℝ) : Prop :=
  ∀ i j : Fin N, i ≠ j → (i.val < up ↔ j.val < up) → ∀ x, ψ (x ∘ Equiv.swap i j) = -ψ x

/-- The Coulomb energy of electrons at `x`, among nuclei given as (charge, position). -/
noncomputable def coulomb {N : ℕ} (nuclei : List (ℝ × Space)) (x : Fin N → Space) : ℝ :=
  ∑ i, ((∑ j ∈ Finset.Iio i, 1 / ‖x i - x j‖) - (nuclei.map fun n => n.1 / ‖x i - n.2‖).sum)

/-- The Coulomb repulsion of the nuclei, with each pair counted once. -/
noncomputable def nuclearRepulsion : List (ℝ × Space) → ℝ
  | [] => 0
  | n :: rest => (rest.map fun m => n.1 * m.1 / ‖n.2 - m.2‖).sum + nuclearRepulsion rest

/-- `N` electrons, `up` of them with spin up, among fixed nuclei. -/
noncomputable def molecule (N up : ℕ) (nuclei : List (ℝ × Space)) : Particles N where
  mass _ := 1
  potential x := coulomb nuclei x + nuclearRepulsion nuclei
  Allowed := Pauli up

/-- The same particles, with a further condition on their wave function. -/
def Particles.restrict {N : ℕ} (S : Particles N) (P : ((Fin N → Space) → ℝ) → Prop) : Particles N :=
  { S with Allowed := fun ψ => S.Allowed ψ ∧ P ψ }

/-- The same particles, with `V` added to their potential energy. -/
def Particles.perturb {N : ℕ} (S : Particles N) (V : (Fin N → Space) → ℝ) : Particles N :=
  { S with potential := fun x => S.potential x + V x }

/-- The energy levels, by the min-max principle. They are counted from 0, with multiplicity. -/
noncomputable def Particles.level {N : ℕ} (S : Particles N) (k : ℕ) : ℝ :=
  sInf {E | ∃ ψ : Fin (k + 1) → (Fin N → Space) → ℝ, ∀ c : Fin (k + 1) → ℝ, ∑ a, c a ^ 2 = 1 →
    S.IsState (∑ a, c a • ψ a) ∧ S.energy (∑ a, c a • ψ a) ≤ E}

noncomputable def mean {N : ℕ} (f ψ : (Fin N → Space) → ℝ) : ℝ :=
  ∫ x, f x * ψ x ^ 2

/-- The value of `A` in the ground state, or its least value if there are several: the lower limit of
`A ψ` as the energy of `ψ` tends to the lowest. -/
noncomputable def Particles.groundValue {N : ℕ} (S : Particles N) (A : ((Fin N → Space) → ℝ) → ℝ) : ℝ :=
  sSup {a | ∃ ε > 0, ∀ ψ, S.IsState ψ → S.energy ψ ≤ S.groundEnergy + ε → a ≤ A ψ}

noncomputable def nuclei : List (ℝ × Space) :=
  [(4, !₂[-0.316, -0.414, 0]), (1, !₂[0.09, 2.278, 0]), (1, !₂[1.172, -0.622, 0])]

noncomputable def quantity : ℝ :=
  (molecule 4 4 nuclei).groundEnergy

def Claim (bound : ℝ) : Prop :=
  bound ≤ quantity
```

## Numerical facts

These assertions were checked in ball arithmetic. The proof assumes them, as the proposition `Facts` about exact real numbers, with their definitions in the namespace `Numerics`. A body of `...` stands for an array in the certificate.

```python
# Left out here: 32 repetitive lines, which define qm_gauss_derivative, qm_gauss_coefficient, qm_boys_down, qm_hermite_coulomb, qm_oscillator.

def bh_f0(x: Real) -> Real:
    return boys(0, x) if x < 0.001 else sqrt(pi / x) * erf(sqrt(x)) / 2

def bh_form(o: Nat, a: Real, b: Real, r: Real, px: Real, py: Real, pz: Real, d: Real) -> Real:
    p = a + b
    m = a * b / p
    e = exp(-m * r)
    s = sqrt(pi / p) ** 3 * e
    return (s if o == 0 else s * (px ** 2 + py ** 2 + pz ** 2 + 3 / (2 * p)) if o == 1 else s * px if o == 2 else s * py if o == 3
        else s * pz if o == 4 else m * (3 - 2 * m * r) * s if o == 5 else pi * sqrt(pi / p) / (a * b) * bh_f0(m * r) if o == 6
        else 2 * pi / p * e * bh_f0(p * d) if o == 7 else 2 * pi / p * e * ((d + 1 / (2 * p)) * bh_f0(p * d) + exp(-(p * d)) / (2 * p)))

def bh_prim(o: Nat, cx: Real, cy: Real, a: Real, ax: Real, ay: Real, az: Real, b: Real, bx: Real, bw: Real, bz: Real) -> Real:
    px = (a * ax + b * bx) / (a + b)
    py = (a * ay + b * bw) / (a + b)
    pz = (a * az + b * bz) / (a + b)
    return bh_form(o, a, b, (ax - bx) ** 2 + (ay - bw) ** 2 + (az - bz) ** 2, px, py, pz, (px - cx) ** 2 + (py - cy) ** 2 + pz ** 2)

bh_M = 1118
bh_Mr = 44
bh_Mp = 450
bh_P = bh_M + 151

def lb_geo(i: Nat, k: Nat) -> Real: ...
def lb_inf(k: Nat, p: Nat) -> Nat: ...
def lb_dat(k: Nat, t: Nat, p: Nat, i: Nat) -> Nat: ...
def lb_row(t: Nat, p: Nat) -> Real: ...
def lb_col(t: Nat, s: Nat, i: Nat) -> Real: ...

def bh_zig(z: Nat) -> Real:
    return real(z // 2) if z % 2 == 0 else -real((z + 1) // 2)

def lb_n(s: Nat) -> Nat:
    return 599 if s == 0 else 519

@table(bh_P)
def bh_par(p: Nat) -> Nat:
    return lb_inf(0, p) % 2

@table(599)
def lb_al(i: Nat) -> Real:
    return max(lb_geo(i, 3), 0.000001)

@table(599)
def lb_nr(i: Nat) -> Real:
    return sqrt(sqrt(2 * lb_al(i) / pi) ** 3 / 2)

def bh_sg(s: Nat) -> Real:
    return real(1) if s == 0 else -real(1)

def nu_z(a: Nat) -> Real:
    return real(4 if a == 0 else 1)

def nu_x(a: Nat, k: Nat) -> Real:
    return (-0.316 if a == 0 else 0.09 if a == 1 else 1.172) if k == 0 else (-0.414 if a == 0 else 2.278 if a == 1 else -0.622) if k == 1 else 0

def lb_ao0(o: Nat, a: Nat, t: Nat, i: Nat, j: Nat) -> Real:
    return 2 * lb_nr(i) * lb_nr(j) * (bh_prim(o, nu_x(a, 0), nu_x(a, 1), lb_al(i), lb_geo(i, 0), lb_geo(i, 1), lb_geo(i, 2), lb_al(j), lb_geo(j, 0), lb_geo(j, 1), lb_geo(j, 2))
        + bh_sg(t) * bh_prim(o, nu_x(a, 0), nu_x(a, 1), lb_al(i), lb_geo(i, 0), lb_geo(i, 1), lb_geo(i, 2), lb_al(j), lb_geo(j, 0), lb_geo(j, 1), -lb_geo(j, 2)))

@table(7, 2, 599, 599)
def lb_ao(o: Nat, t: Nat, j: Nat, i: Nat) -> Real:
    return lb_ao0(o, 0, t, i, j)

@table(7, bh_P, 599)
def lb_c(t: Nat, p: Nat, i: Nat) -> Real:
    return bh_zig(sum(lb_dat(k, t, p, i) * 256 ** k for k in range(6))) * lb_row(t, p) * lb_col(t, bh_par(p), i)

@table(5, bh_M, 599)
def lb_eh(o: Nat, a: Nat, j: Nat) -> Real:
    t = (bh_par(a) + (1 if o == 4 else 0)) % 2
    return sum(lb_c(0, a, i) * lb_ao(o, t, j, i) for i in range(lb_n(bh_par(a)) if j < lb_n(t) else 0))

@table(5, bh_M, bh_M)
def lb_el(o: Nat, a: Nat, b: Nat) -> Real:
    return sum(lb_eh(o, a, j) * lb_c(0, b, j) for j in range(lb_n(bh_par(b)))) if b <= a and bh_par(b) == (bh_par(a) + (1 if o == 4 else 0)) % 2 else 0

def lb_eo(o: Nat, a: Nat, b: Nat) -> Real:
    return lb_el(o, max(a, b), min(a, b))

def bh_k0(a: Nat, b: Nat) -> Real:
    return 0 if bh_par(a) != bh_par(b) or (b < 5 and bh_Mr <= a) else lb_c(6, a, lb_inf(1, b))

@table(bh_M, bh_M)
def bh_k(a: Nat, b: Nat) -> Real:
    return bh_k0(max(a, b), min(a, b))

assert all(bh_par(a) == 0 for a in range(4)) and bh_par(4) == 1
assert psd(bh_M, lambda a, b: (1 if a == b else 0) - lb_eo(0, a, b))

def lo_lam(a: Nat) -> Real:
    return 0.6 if a == 0 else 0.15

def lo_n(a: Nat) -> Nat:
    return 6 if a == 0 else 4

@table(3)
def lo_ph(a: Nat) -> Real:
    return (5 * nu_z(a) / 4) ** 2 / (2 * lo_lam(a) * (real(lo_n(a)) + 1) ** 2)

def lo_f(a: Nat, c: Nat) -> Real:
    return real(1 if c == 3 or c == a else 0)

def lo_cl(p: Nat) -> Nat:
    return 3 if p < bh_M else lb_inf(2, p)

@table(4)
def lo_L(c: Nat) -> Real:
    return sum(lo_lam(a) * lo_f(a, c) for a in range(3))

@table(2, 3, 2, 599, 599)
def lo_ao(o: Nat, a: Nat, t: Nat, j: Nat, i: Nat) -> Real:
    return lb_ao0(7 + o, a, t, i, j)

@table(bh_P, bh_M)
def lo_w(p: Nat, a: Nat) -> Real:
    return lb_c(2, p, lb_inf(1, a)) if bh_par(a) == bh_par(p) else 0

@table(599, bh_M)
def lo_et(i: Nat, a: Nat) -> Real:
    return lb_c(0, a, i)

@table(bh_P, 599)
def lo_y(p: Nat, i: Nat) -> Real:
    return sum(lo_w(p, a) * lo_et(i, a) for a in range(bh_M)) + sum(5 * nu_z(a) / 4 * lb_c(3 + a, p, i) - lo_ph(a) * lo_f(a, lo_cl(p)) * lb_c(1, p, i) for a in range(3))

@table(4, 4, 2, 599, 599)
def lo_bb(c: Nat, d: Nat, t: Nat, j: Nat, i: Nat) -> Real:
    return 10 * lo_L(c) * lo_L(d) * lb_ao(5, t, j, i) + sum(lo_f(a, c) * lo_f(a, d) * (lo_lam(a) * lb_ao(5, t, j, i) + 5 * nu_z(a) * lo_ao(0, a, t, j, i) + lo_ph(a) * lb_ao(0, t, j, i)) for a in range(3))

@table(bh_P, 4, 599)
def lo_h(p: Nat, c: Nat, i: Nat) -> Real:
    return 10 * lo_L(c) * lo_y(p, i) + sum(25 * nu_z(a) / 4 * lo_f(a, c) * lb_c(3 + a, p, i) for a in range(3))

def lo_r(p: Nat, j: Nat) -> Nat:
    return lb_n(bh_par(p)) if j < lb_n(bh_par(p)) else 0

@table(bh_P, 4, 599)
def lo_hb(p: Nat, c: Nat, j: Nat) -> Real:
    t = bh_par(p)
    d = lo_cl(p)
    return sum(lb_c(1, p, i) * lo_bb(d, c, t, j, i) for i in range(lo_r(p, j))) if bh_M <= p or c == 3 else 0

@table(bh_P, 599)
def lo_sb(p: Nat, j: Nat) -> Real:
    t = bh_par(p)
    return sum(lb_c(1, p, i) * lb_ao(0, t, j, i) for i in range(lo_r(p, j)))

@table(bh_P, 599)
def lo_jy(p: Nat, j: Nat) -> Real:
    t = bh_par(p)
    return sum(lo_y(p, i) * lb_ao(6, t, j, i) for i in range(lo_r(p, j)))

@table(3, bh_P, 599)
def lo_rg(a: Nat, p: Nat, j: Nat) -> Real:
    t = bh_par(p)
    return sum(lb_c(3 + a, p, i) * lo_ao(1, a, t, j, i) for i in range(lo_r(p, j)))

@table(bh_P, bh_P)
def lo_m(p: Nat, q: Nat) -> Real:
    n = lb_n(bh_par(p))
    c = lo_cl(p)
    d = lo_cl(q)
    return (sum(lo_hb(p, d, j) * lb_c(1, q, j) for j in range(n)) - sum(lo_sb(q, j) * lo_h(p, d, j) for j in range(n)) - sum(lo_sb(p, j) * lo_h(q, c, j) for j in range(n))
        + 10 * sum(lo_jy(p, j) * lo_y(q, j) for j in range(n)) + sum(25 * nu_z(a) / 4 * sum(lo_rg(a, p, j) * lb_c(3 + a, q, j) for j in range(n)) for a in range(3))) if q <= p and bh_par(q) == bh_par(p) else 0

def lo_q(p: Nat, q: Nat) -> Real:
    return (lo_w(p, q) if q < bh_M else 0) + (lo_w(q, p) if p < bh_M else 0) - (bh_k(p, q) if p < bh_M and q < bh_M else 0) - lo_m(max(p, q), min(p, q)) - (0.000000000000000000000001 if p == q else 0)

assert psd(bh_P, lambda p, q: lo_q(p, q))

kr_off = 8796093022208

def kr_st(o: Nat) -> Real:
    return real(1) / real(17179869184 if o == 0 else 549755813888)

@table(4, bh_M)
def kr_p(o: Nat, b: Nat) -> Nat:
    return (bh_par(b) + (1 if o == 3 else 0)) % 2

def kr_bs(n: Nat, x: Real, z: Nat) -> Nat:
    return z if n == 0 else kr_bs(n - 1, x, z + 2 ** (n - 1) if real(z + 2 ** (n - 1)) < x else z)

@table(4, bh_M, bh_M)
def kr_i0(o: Nat, a: Nat, b: Nat) -> Nat:
    return kr_bs(44, (lb_eo(o + 1, a, b) + (0.0000007 if o == 0 and a == b else 0)) / kr_st(o) + real(kr_off) + 0.5, 0) if b <= a and bh_par(a) == kr_p(o, b) else 0

def kr_i(o: Nat, a: Nat, b: Nat) -> Nat:
    return min(kr_i0(o, max(a, b), min(a, b)), 2 * kr_off) if bh_par(a) == kr_p(o, b) else kr_off

@table(4, bh_M, bh_M)
def kr_o(o: Nat, a: Nat, b: Nat) -> Real:
    return (real(kr_i(o, a, b)) - real(kr_off)) * kr_st(o)

def kr_f(o: Nat, x: Real) -> Real:
    return sum((kr_o(o + 1, a, b) + x * lb_eo(o + 2, a, b)) ** 2 for a in range(bh_M) for b in range(bh_M))

assert all(kr_f(o, 1) * kr_f(o, -1) <= 0.00000022 ** 2 for o in range(3))
assert psd(bh_M, lambda a, b: lb_eo(1, a, b))
assert psd(bh_M, lambda a, b: kr_o(0, a, b) - lb_eo(1, a, b) - 0.00000066 * (1 if a == b else 0))

tw_NW = 2440
tw_NR = 95000
tw_NZ = 25000000

def tw_inf(w: Nat, k: Nat) -> Nat: ...
def tw_idx(p: Nat, i: Nat) -> Nat: ...
def tw_dat(k: Nat, n: Nat) -> Nat: ...
def tw_of(r: Nat) -> Nat: ...
def tw_rw(r: Nat) -> Nat: ...

def tw_m2(w: Nat) -> Nat:
    return min(tw_inf(w, 1), bh_M)

def tw_m1(w: Nat) -> Nat:
    return min(tw_inf(w, 0), tw_m2(w)) if w < tw_NW else 0

def tw_p(w: Nat) -> Nat:
    return tw_inf(w, 2) % 2

@table(2, bh_M + 1)
def tw_cnt(p: Nat, n: Nat) -> Nat:
    return sum(1 if bh_par(a) == p else 0 for a in range(n))

@table(tw_NZ)
def tw_z(n: Nat) -> Nat:
    return tw_dat(0, n) + 256 * tw_dat(1, n) + 65536 * tw_dat(2, n)

def tw_cd(w: Nat, a: Nat, b: Nat) -> Nat:
    return tw_z(tw_of(tw_inf(w, 3) + a) + tw_cnt(bh_par(b), b)) if a < b and a < tw_m1(w) and bh_Mr <= b and b < tw_m2(w) and (bh_par(a) + bh_par(b)) % 2 == tw_p(w) else 0

def tw_L(w: Nat, a: Nat, b: Nat) -> Real:
    return bh_zig(tw_cd(w, a, b))

@table(4, bh_M, 1198)
def tw_op(o: Nat, b: Nat, j: Nat) -> Nat:
    return kr_i(o, b, tw_idx(kr_p(o, b), j // 2)) if j % 2 == 0 else 2 * kr_off - kr_i(o, b, tw_idx(kr_p(o, b), j // 2))

@table(4)
def tw_st(o: Nat) -> Real:
    return kr_st(o)

def tw_i0(w: Nat, a: Nat) -> Nat:
    return tw_cnt((tw_p(w) + bh_par(a)) % 2, max(a + 1, bh_Mr))

def tw_ln(w: Nat, a: Nat) -> Nat:
    return tw_cnt((tw_p(w) + bh_par(a)) % 2, tw_m2(w)) - tw_i0(w, a)

def tw_ab(w: Nat, a: Nat) -> Nat:
    return sum((tw_z(tw_of(tw_inf(w, 3) + a) + tw_i0(w, a) + i) + 1) // 2 for i in range(tw_ln(w, a)))

@table(tw_NR)
def tw_ra(r: Nat) -> Nat:
    return tw_ab(tw_rw(r), r - tw_inf(tw_rw(r), 3))

def tw_rd(o: Nat, b: Nat, f: Nat, k: Nat, n: Nat) -> Nat:
    def mu(i: Nat, z: Nat) -> Nat:
        return (z + 1) // 2 * tw_op(o, b, 2 * (k + i) + z % 2)
    return sum(mu(i, tw_z(f + i)) for i in range(n))

def tw_l0(w: Nat, o: Nat, a: Nat, b: Nat) -> Real:
    return (real(tw_rd(o, b, tw_of(tw_inf(w, 3) + a) + tw_i0(w, a), tw_i0(w, a), tw_ln(w, a))) - real(kr_off * tw_ra(tw_inf(w, 3) + a))) * tw_st(o) if (bh_par(a) + kr_p(o, b)) % 2 == tw_p(w) else 0

@table(tw_NR, 4, bh_Mr)
def tw_li(r: Nat, o: Nat, b: Nat) -> Real:
    return tw_l0(tw_rw(r), o, r - tw_inf(tw_rw(r), 3), b)

def tw_lo(w: Nat, o: Nat, a: Nat, b: Nat) -> Real:
    return tw_li(tw_inf(w, 3) + a, o, b) if b < bh_Mr else tw_l0(w, o, a, b)

@table(tw_NW, 4)
def tw_sb(w: Nat, o: Nat) -> Real:
    @table(tw_m1(w), tw_m2(w))
    def lx(a: Nat, b: Nat) -> Real:
        return tw_lo(w, o, a, b)
    @table(tw_m2(w), max(tw_cnt(0, tw_m1(w)), tw_cnt(1, tw_m1(w))))
    def col(b: Nat, i: Nat) -> Nat:
        return tw_cd(w, tw_idx((tw_p(w) + bh_par(b)) % 2, i), b)
    @table(tw_m2(w))
    def cn(b: Nat) -> Nat:
        return tw_cnt((tw_p(w) + bh_par(b)) % 2, min(tw_m1(w), b))
    @table(tw_m2(w))
    def ca(b: Nat) -> Nat:
        return sum((col(b, i) + 1) // 2 for i in range(cn(b)))
    def xl(a: Nat, b: Nat) -> Real:
        def mu(i: Nat, z: Nat) -> Nat:
            return (z + 1) // 2 * tw_op(o, a, 2 * i + z % 2)
        return (real(sum(mu(i, col(b, i)) for i in range(cn(b)))) - real(kr_off * ca(b))) * tw_st(o)
    return sum(((tw_L(w, a, b) * xl(a, b) if a < b else 0) + (tw_L(w, a, b) - 2 * tw_L(w, b, a)) * lx(a, b) if o == 0 else lx(a, b) * (xl(a, b) - (lx(b, a) if b < tw_m1(w) else 0))) if (bh_par(a) + kr_p(o, b)) % 2 == tw_p(w) else 0 for a in range(tw_m1(w)) for b in range(tw_m2(w)))

def tw_ss(w: Nat) -> Real:
    return tw_sb(w, 0) - 2 * sum(tw_sb(w, o + 1) for o in range(3))

def tw_t0(w: Nat, a: Nat, b: Nat) -> Real:
    return (tw_lo(w, 0, a, b) if a < tw_m1(w) else 0) - 2 * sum(tw_lo(w, o + 1, tw_idx(kr_p(o + 1, a), i), b) * kr_o(o + 1, a, tw_idx(kr_p(o + 1, a), i)) for o in range(3) for i in range(tw_cnt(kr_p(o + 1, a), tw_m1(w))))

@table(tw_NW, bh_Mr, bh_Mr)
def tw_t(w: Nat, b: Nat, a: Nat) -> Real:
    return tw_t0(w, a, b) - tw_t0(w, b, a) if a < b and (bh_par(a) + bh_par(b)) % 2 == tw_p(w) else 0

def tw_ib(w: Nat, x: Nat) -> Real:
    return sum(tw_L(w, tw_idx((tw_p(w) + bh_par(b)) % 2, i), b) * tw_L(x, tw_idx((tw_p(w) + bh_par(b)) % 2, i), b) for b in range(tw_m2(w)) for i in range(tw_cnt((tw_p(w) + bh_par(b)) % 2, min(tw_m1(w), b))))

assert all(tw_idx(bh_par(a), tw_cnt(bh_par(a), a)) == a for a in range(bh_M))
assert all(tw_rw(tw_inf(w, 3) + a) == w for w in range(tw_NW) for a in range(tw_m1(w)))

def lz_c(k: Nat, j: Nat) -> Real: ...

@table(8)
def lz_a(j: Nat) -> Real:
    return -2 * (lz_c(0, j) + sum((lz_c(0, j) * lz_c(1, l) - lz_c(1, j) * lz_c(0, l)) / (lz_c(2, j) + lz_c(2, l)) for l in range(8)))

def lz_b(j: Nat) -> Real:
    return -2 * lz_c(2, j) * (lz_c(1, j) + sum((lz_c(0, j) * lz_c(0, l) + lz_c(1, j) * lz_c(1, l)) / (lz_c(2, j) + lz_c(2, l)) for l in range(8)))

@table(8)
def lz_t(j: Nat) -> Real:
    return lz_c(2, j) ** 2

assert all(0 < lz_a(j) and 0 < lz_b(j) and 0 < lz_c(2, j) for j in range(8))

tw_NV = 946
def tw_vd(k: Nat, u: Nat, b: Nat, a: Nat) -> Nat: ...
def tw_vp(u: Nat) -> Nat: ...
def tw_s(u: Nat) -> Real: ...
def tw_sp(g: Nat, k: Nat) -> Nat: ...
def tw_al(w: Nat, j: Nat) -> Real: ...

@table(tw_NV, bh_Mr, bh_Mr)
def tw_vb(u: Nat, b: Nat, a: Nat) -> Real:
    return bh_zig(sum(tw_vd(k, u, b, tw_cnt(bh_par(a), a)) * 256 ** k for k in range(4))) / 67108864 if a < b and b < bh_Mr and (bh_par(a) + bh_par(b)) % 2 == tw_vp(u) else 0

def tw_v(u: Nat, a: Nat, b: Nat) -> Real:
    return tw_vb(u, b, a)

@table(tw_NV, 4, bh_Mr, bh_Mr)
def tw_vl(u: Nat, o: Nat, b: Nat, a: Nat) -> Real:
    return sum(tw_v(u, a, c) * kr_o(o, b, c) for c in range(bh_Mr)) if (bh_par(a) + kr_p(o, b)) % 2 == tw_vp(u) else 0

def tw_v0(u: Nat, a: Nat, b: Nat) -> Real:
    return sum(tw_v(u, c, b) * kr_o(0, a, c) for c in range(bh_Mr)) + tw_vl(u, 0, b, a) - 2 * sum(tw_vl(u, o + 1, b, c) * kr_o(o + 1, a, c) for o in range(3) for c in range(bh_Mr))

@table(tw_NV, bh_Mr, bh_Mr)
def tw_vs(u: Nat, b: Nat, a: Nat) -> Real:
    return tw_v0(u, a, b) - tw_v0(u, b, a) if a < b and (bh_par(a) + bh_par(b)) % 2 == tw_vp(u) else 0

@table(tw_NV, tw_NV)
def tw_g1(u: Nat, x: Nat) -> Real:
    return sum(tw_vb(u, b, a) * tw_vs(x, b, a) for b in range(bh_Mr) for a in range(b)) if x <= u and tw_vp(u) == tw_vp(x) else 0

@table(tw_NV, tw_NV)
def tw_g0(u: Nat, x: Nat) -> Real:
    return sum(tw_vb(u, b, a) * tw_vb(x, b, a) for b in range(bh_Mr) for a in range(b)) if x <= u and tw_vp(u) == tw_vp(x) else 0

@table(tw_NW, tw_NV)
def tw_d(w: Nat, u: Nat) -> Real:
    return sum(tw_vb(u, b, a) * tw_t(w, b, a) for b in range(bh_Mr) for a in range(b)) if tw_vp(u) == tw_p(w) else 0

@table(8, tw_NV)
def tw_iv(j: Nat, u: Nat) -> Real:
    return lz_a(j) / (tw_s(u) + lz_t(j))

def tw_nb(g: Nat) -> Nat:
    return tw_sp(g, 0) if g < 4500 else 0

def tw_un(g: Nat, m: Nat) -> Nat:
    return tw_sp(g, m + 1)

def tw_dj(g: Nat, j: Nat, u: Nat) -> Real:
    return sum(tw_al(tw_un(g, m), j) * tw_d(tw_un(g, m), u) for m in range(tw_nb(g)))

@table(4500, tw_NV)
def tw_r(g: Nat, u: Nat) -> Real:
    return sum(tw_iv(j, u) * tw_dj(g, j, u) for j in range(8))

@table(tw_NW)
def tw_be(w: Nat) -> Real:
    return sum(lz_a(j) * tw_al(w, j) for j in range(8))

@table(bh_Mr, bh_Mr, tw_NV)
def tw_vt(a: Nat, b: Nat, u: Nat) -> Real:
    return tw_v(u, a, b)

def tw_R(g: Nat, a: Nat, b: Nat) -> Real:
    return -sum(tw_r(g, u) * tw_vt(a, b, u) for u in range(tw_NV)) if b < bh_Mr else sum(tw_be(tw_un(g, m)) * tw_L(tw_un(g, m), a, b) for m in range(tw_nb(g)))

@table(tw_NW)
def tw_sc(w: Nat) -> Real:
    return tw_ss(w)

@table(4500)
def tw_ga(g: Nat) -> Real:
    return sum(tw_al(tw_un(g, m), 8) * tw_sc(tw_un(g, m)) for m in range(tw_nb(g))) + sum(sum(lz_a(j) * lz_t(j) * (tw_al(tw_un(g, m), j) * tw_al(tw_un(g, n), j)) for j in range(8)) * tw_ib(tw_un(g, m), tw_un(g, n)) for m in range(tw_nb(g)) for n in range(tw_nb(g))) - sum(tw_iv(j, u) * tw_dj(g, j, u) ** 2 for j in range(8) for u in range(tw_NV))

@table(bh_Mr, bh_Mr, tw_NV)
def tw_vw(a: Nat, b: Nat, u: Nat) -> Real:
    return sum(tw_iv(j, u) for j in range(8)) * tw_v(u, a, b)

@table(bh_Mr, bh_Mr, bh_Mr, bh_Mr)
def tw_vr(a: Nat, b: Nat, c: Nat, d: Nat) -> Real:
    return sum(tw_vw(a, b, u) * tw_vt(c, d, u) for u in range(tw_NV)) if a < b and c < d and (bh_par(a) + bh_par(b)) % 2 == (bh_par(c) + bh_par(d)) % 2 else 0

assert psd(tw_NV, lambda u, x: (tw_s(u) if u == x else 0) - tw_g1(max(u, x), min(u, x)))
assert psd(tw_NV, lambda u, x: (1 if u == x else 0) - tw_g0(max(u, x), min(u, x)))
assert all(tw_nb(g) == 0 or psd(tw_nb(g), lambda m, n: (tw_al(tw_un(g, m), 8) if m == n else 0) - sum(lz_a(j) * (tw_al(tw_un(g, m), j) * tw_al(tw_un(g, n), j)) for j in range(8))) for g in range(4500))

def ro_k(a: Nat, b: Nat) -> Real: ...
def ro_g(a: Nat, b: Nat) -> Real: ...
def ro_v(a: Nat, b: Nat, c: Nat, d: Nat) -> Real: ...
def ro_dd(a: Nat) -> Real: ...
def ro_c(i: Nat) -> Real: ...
def ro_q(k: Nat, i: Nat, s: Nat) -> Nat: ...
def ro_d(a: Nat) -> Real:
    return ro_dd(a) if a < bh_M else 0
@table(1)
def ro_e(i: Nat) -> Real:
    return ro_c(0) - ro_c(1) - 6 * ro_c(2)
def ro_V(o: Nat, a: Nat, b: Nat, c: Nat, d: Nat) -> Real:
    return tw_vr(a, b, c, d) + -1 * (ro_v(a, b, c, d) if b < 16 and d < 16 else 0) if o == 0 else ro_v(a, b, c, d)
def ro_G(o: Nat, a: Nat, b: Nat) -> Real:
    return 1 / 3 * (ro_k(a, b) - (ro_g(a, b) if a < 16 and b < 16 else 0)) if o == 0 else ro_g(a, b)
def ro_H(o: Nat, e: Real, x: Real, a: Nat, b: Nat, c: Nat, d: Nat) -> Real:
    return ro_V(o, a, b, c, d) + x * (((ro_G(o, b, d) if a == c else 0) - (ro_G(o, b, c) if a == d else 0)) - ((ro_G(o, a, d) if b == c else 0) - (ro_G(o, a, c) if b == d else 0))) + (e if a == c and b == d else 0)
def ro_3a(p: Nat, a: Nat, b: Nat, q: Nat, c: Nat, d: Nat) -> Real:
    return ro_H(1, ro_e(0) / 3, 1 / 2, a, b, c, d) if p == q else 0
def ro_3b(p: Nat, a: Nat, b: Nat, i: Nat, j: Nat, m: Nat) -> Real:
    return ro_3a(p, a, b, i, j, m) - ro_3a(p, a, b, j, i, m) + ro_3a(p, a, b, m, i, j)
def ro_3(i: Nat, j: Nat, m: Nat, x: Nat, y: Nat, z: Nat) -> Real:
    return ro_3b(i, j, m, x, y, z) - ro_3b(j, i, m, x, y, z) + ro_3b(m, i, j, x, y, z)
def ro_4a(p: Nat, q: Nat, a: Nat, b: Nat, r: Nat, s: Nat, c: Nat, d: Nat) -> Real:
    return ro_H(1, ro_e(0) / 6, 1 / 3, a, b, c, d) if p == r and q == s else 0
def ro_4b(p: Nat, q: Nat, a: Nat, b: Nat, i: Nat, j: Nat, m: Nat, l: Nat) -> Real:
    return ro_4a(p, q, a, b, i, j, m, l) - ro_4a(p, q, a, b, i, m, j, l) + ro_4a(p, q, a, b, i, l, j, m) + ro_4a(p, q, a, b, j, m, i, l) - ro_4a(p, q, a, b, j, l, i, m) + ro_4a(p, q, a, b, m, l, i, j)
def ro_4(i: Nat, j: Nat, m: Nat, l: Nat, x: Nat, y: Nat, z: Nat, w: Nat) -> Real:
    return ro_4b(i, j, m, l, x, y, z, w) - ro_4b(i, m, j, l, x, y, z, w) + ro_4b(i, l, j, m, x, y, z, w) + ro_4b(j, m, i, l, x, y, z, w) - ro_4b(j, l, i, m, x, y, z, w) + ro_4b(m, l, i, j, x, y, z, w)
def ro_r(a: Nat, b: Nat, c: Nat, d: Nat) -> Nat:
    return a + b * (b - 1) // 2 + c * (c - 1) * (c - 2) // 6 + d * (d - 1) * (d - 2) * (d - 3) // 24
assert 0 <= ro_e(0)
assert psd(16, lambda a, b: ro_g(a, b) + (ro_e(0) if a == b else 0))
assert all(ro_r(a, b, 0, 0) < 120 and ro_q(0, ro_r(a, b, 0, 0), 0) == a and ro_q(0, ro_r(a, b, 0, 0), 1) == b for b in range(16) for a in range(b))
assert psd(120, lambda i, j: ro_H(1, ro_e(0), 1, ro_q(0, i, 0), ro_q(0, i, 1), ro_q(0, j, 0), ro_q(0, j, 1)))
assert all(ro_r(a, b, c, 0) < 560 and ro_q(1, ro_r(a, b, c, 0), 0) == a and ro_q(1, ro_r(a, b, c, 0), 1) == b and ro_q(1, ro_r(a, b, c, 0), 2) == c for c in range(16) for b in range(c) for a in range(b))
assert psd(560, lambda i, j: ro_3(ro_q(1, i, 0), ro_q(1, i, 1), ro_q(1, i, 2), ro_q(1, j, 0), ro_q(1, j, 1), ro_q(1, j, 2)))
assert all(ro_r(a, b, c, d) < 1820 and ro_q(2, ro_r(a, b, c, d), 0) == a and ro_q(2, ro_r(a, b, c, d), 1) == b and ro_q(2, ro_r(a, b, c, d), 2) == c and ro_q(2, ro_r(a, b, c, d), 3) == d for d in range(16) for c in range(d) for b in range(c) for a in range(b))
assert psd(1820, lambda i, j: ro_4(ro_q(2, i, 0), ro_q(2, i, 1), ro_q(2, i, 2), ro_q(2, i, 3), ro_q(2, j, 0), ro_q(2, j, 1), ro_q(2, j, 2), ro_q(2, j, 3)) + (10000000 if ro_q(2, i, 2) == 2 and ro_q(2, i, 3) < 5 and ro_q(2, j, 2) == 2 and ro_q(2, i, 3) == ro_q(2, j, 3) else 0))
assert all(ro_r(a, b, 0, 0) < 946 and ro_q(0, ro_r(a, b, 0, 0), 0) == a and ro_q(0, ro_r(a, b, 0, 0), 1) == b for b in range(bh_Mr) for a in range(b))
assert psd(946, lambda i, j: ro_H(0, ro_c(2), 1, ro_q(0, i, 0), ro_q(0, i, 1), ro_q(0, j, 0), ro_q(0, j, 1)))
assert psd(bh_M, lambda a, b: bh_k(a, b) - (ro_k(a, b) if a < bh_Mr and b < bh_Mr else 0) - (ro_d(a) if a == b else 0))
assert all(ro_d(a) <= ro_d(b) for b in range(bh_M + 1) for a in range(min(b, 4)))
assert 0 < ro_c(1) + ro_d(0) + ro_d(1) + ro_d(2) + ro_d(3)
assert 0 <= ro_c(2) and psd(bh_Mr, lambda a, b: ro_G(0, a, b) + (ro_c(2) if a == b else 0))

def fn_mp(s: Nat) -> Nat:
    return 450 if s == 0 else 280

def fn_do(k: Nat, s: Nat, r: Nat, l: Nat, x: Nat) -> Nat: ...

def fn_di(k: Nat, s: Nat, r: Nat, j: Nat, x: Nat) -> Nat: ...

def fn_cd(s: Nat, i: Nat, j: Nat, m: Nat, l: Nat) -> Real:
    return bh_zig(sum((fn_di(k, s, l * (l - 1) // 2 + m, j, tw_cnt(bh_par(i), i)) if l < bh_Mr else fn_do(k, s, j * (j - 1) // 2 + i, l, tw_cnt(bh_par(m), m))) * 256 ** k for k in range(4))) / real(33554432 if s == 0 else 524288)

def fn_raw(s: Nat, i: Nat, j: Nat, m: Nat, l: Nat) -> Real:
    return (1 if m == 2 and l < 5 else fn_cd(s, i, j, m, l)) if i < j and j < m and m < l and (bh_par(i) + bh_par(j) + bh_par(m) + bh_par(l)) % 2 == s and l < fn_mp(s) and (l < bh_Mr or j < 5) else 0

def fn_2(s: Nat, i: Nat, j: Nat, m: Nat, l: Nat) -> Real:
    return fn_raw(s, i, j, m, l) - fn_raw(s, j, i, m, l)

def fn_3(s: Nat, i: Nat, j: Nat, m: Nat, l: Nat) -> Real:
    return fn_2(s, i, j, m, l) - fn_2(s, i, m, j, l) + fn_2(s, j, m, i, l)

def fn_P(s: Nat, i: Nat, j: Nat, m: Nat, l: Nat) -> Real:
    return fn_3(s, i, j, m, l) - fn_3(s, i, j, l, m) + fn_3(s, i, m, l, j) - fn_3(s, j, m, l, i)

def fn_Q(s: Nat, i: Nat, j: Nat, m: Nat, l: Nat) -> Real:
    return fn_P(s, i, j, m, l) if (bh_par(i) + bh_par(j) + bh_par(m) + bh_par(l)) % 2 == s else 0

@table(2, 450, 450, 5, 5)
def fn_D(s: Nat, m: Nat, l: Nat, i: Nat, j: Nat) -> Real:
    return fn_Q(s, i, j, m, l)

@table(2, bh_Mr, bh_Mr, bh_Mr, bh_Mr)
def fn_I(s: Nat, i: Nat, j: Nat, m: Nat, l: Nat) -> Real:
    return fn_Q(s, i, j, m, l)

def fn_v1(s: Nat, p: Nat, q: Nat, a: Nat, b: Nat, f: Nat, r: Nat) -> Real:
    return sum(fn_I(s, p, q, tw_idx(r, i), f) * tw_vr(a, b, tw_idx(r, i), f) for i in range(tw_cnt(r, f))) if q < bh_Mr else sum(fn_D(s, q, f, tw_idx(r, i), p) * tw_vr(a, b, tw_idx(r, i), f) for i in range(tw_cnt(r, min(f, 5))))

@table(bh_Mr, bh_Mr, 5, 5)
def fn_vs(a: Nat, b: Nat, f: Nat, e: Nat) -> Real:
    return tw_vr(a, b, e, f)

def fn_V(s: Nat, p: Nat, q: Nat, a: Nat, b: Nat) -> Real:
    return (sum(fn_v1(s, p, q, a, b, f, (bh_par(a) + bh_par(b) + bh_par(f)) % 2) for f in range(bh_Mr)) if q < bh_Mr or p < 5 else sum(fn_D(s, p, q, e, f) * fn_vs(a, b, f, e) for f in range(5) for e in range(f))) if b < bh_Mr and q < fn_mp(s) else 0

def fn_k1(s: Nat, x: Nat, y: Nat, z: Nat, a: Nat, r: Nat) -> Real:
    return sum(fn_D(s, z, tw_idx(r, i), x, y) * bh_k(a, tw_idx(r, i)) for i in range(tw_cnt(r, fn_mp(s)))) if y < 5 else sum(fn_I(s, x, y, z, tw_idx(r, i)) * bh_k(a, tw_idx(r, i)) for i in range(tw_cnt(r, bh_Mr)))

def fn_K(s: Nat, x: Nat, y: Nat, z: Nat, a: Nat) -> Real:
    return (fn_k1(s, x, y, z, a, bh_par(a)) if y < 5 or z < bh_Mr else (sum(fn_D(s, y, z, x, m) * bh_k(a, m) for m in range(5)) if x < 5 and a < bh_Mr else 0)) if z < fn_mp(s) else 0

def fn_g(s: Nat, p: Nat, q: Nat) -> Nat:
    return (s * 5 + p) * 450 + q if p < 5 and q < fn_mp(s) else 4500

def fn_R(s: Nat, p: Nat, q: Nat, a: Nat, b: Nat) -> Real:
    return tw_R(fn_g(s, p, q), a, b) if p < 5 and 0 < tw_nb(fn_g(s, p, q)) else 0

def fn_dd(i: Nat, j: Nat, m: Nat, l: Nat) -> Real:
    return ro_c(1) + ro_d(i) + ro_d(j) + ro_d(m) + ro_d(l)

def fn_t(s: Nat, i: Nat, j: Nat, m: Nat, l: Nat) -> Real:
    x = fn_raw(s, i, j, m, l)
    h = (fn_V(s, i, j, m, l) - fn_V(s, i, m, j, l) + fn_V(s, i, l, j, m) + fn_V(s, j, m, i, l) - fn_V(s, j, l, i, m) + fn_V(s, m, l, i, j)) + (fn_K(s, i, j, m, l) - fn_K(s, i, j, l, m) + fn_K(s, i, m, l, j) - fn_K(s, j, m, l, i)) + ro_c(0) * x
    r = fn_R(s, i, j, m, l) - fn_R(s, i, m, j, l) + fn_R(s, i, l, j, m) + fn_R(s, j, m, i, l) - fn_R(s, j, l, i, m) + fn_R(s, m, l, i, j)
    return x * (h + 2 * r) - (0 if m == 2 and l < 5 else (h + r) ** 2 / fn_dd(i, j, m, l))

def fn_u(s: Nat, i: Nat, j: Nat, m: Nat, l: Nat) -> Real:
    return (-(fn_V(s, m, l, i, j) ** 2 / fn_dd(i, j, m, l)) if 5 <= i and bh_Mr <= m else fn_t(s, i, j, m, l)) if (bh_par(i) + bh_par(j) + bh_par(m) + bh_par(l)) % 2 == s else 0

@table(bh_M, 2)
def fn_row(l: Nat, s: Nat) -> Real:
    return sum(fn_u(s, i, j, m, l) for m in range(l) for j in range(min(m, bh_Mr if m < bh_Mr or l < fn_mp(s) else 5)) for i in range(j))

def fn_tot(s: Nat) -> Real:
    return sum(fn_row(l, s) for l in range(bh_M)) - sum(tw_ga(fn_g(s, p, q)) for q in range(fn_mp(s)) for p in range(min(q, 5)))

assert all(tw_p(tw_un(fn_g(s, p, q), m)) == (bh_par(p) + bh_par(q) + s) % 2 and (q < 5 or (tw_m1(tw_un(fn_g(s, p, q), m)) <= bh_Mr and tw_m2(tw_un(fn_g(s, p, q), m)) <= fn_mp(s))) for s in range(2) for p in range(5) for q in range(fn_mp(s)) for m in range(tw_nb(fn_g(s, p, q))))
assert all(0 <= fn_tot(s) for s in range(2))

lw_bot = -10.12679694
assert lw_bot < show(4 * (-sum(lo_ph(a) for a in range(3))) + (4 / sqrt(7.4117) + 4 / sqrt(2.257408) + 1 / sqrt(9.580724)) - ro_c(0))

ub_N = 156
ub_M = 156
def ub_g(u: Nat, k: Nat) -> Real: ...
def ub_cr(a: Nat, u: Nat) -> Real: ...
def ub_pr(a: Nat) -> Nat: ...
def ub_x(i: Nat, j: Nat, p: Nat, q: Nat) -> Real: ...
def ub_m(u: Nat) -> Nat:
    return u if u < 72 else u + 1 if u % 2 == 0 else u - 1
@table(ub_N)
def ub_k(u: Nat) -> Nat:
    return u + ub_m(u)
@table(ub_N)
def ub_al(u: Nat) -> Real:
    return exp(ub_g(ub_k(u) // 2, 0))
def ub_X(u: Nat) -> Real:
    return ub_g(ub_k(u) // 2, 1)
def ub_Y(u: Nat) -> Real:
    return ub_g(ub_k(u) // 2, 2)
def ub_Z(u: Nat) -> Real:
    return ub_g(u, 3) - ub_g(ub_m(u), 3)
def ub_o(o: Nat, a: Nat, u: Nat, v: Nat) -> Real:
    return bh_prim(o, nu_x(a, 0), nu_x(a, 1), ub_al(u), ub_X(u), ub_Y(u), ub_Z(u), ub_al(v), ub_X(v), ub_Y(v), ub_Z(v))
@table(ub_N, ub_N)
def ub_S(u: Nat, v: Nat) -> Real:
    return ub_o(0, 0, u, v)
@table(ub_N, ub_N)
def ub_h(u: Nat, v: Nat) -> Real:
    return (ub_o(5, 0, u, v) + sum(-nu_z(a) * ub_o(7, a, u, v) for a in range(3)) + 10 * ub_S(u, v)) / 3
@table(ub_N, ub_N)
def ub_t(u: Nat, v: Nat) -> Real:
    return 1 / (ub_al(u) + ub_al(v))
@table(ub_N, ub_N)
def ub_px(u: Nat, v: Nat) -> Real:
    return (ub_al(u) * ub_X(u) + ub_al(v) * ub_X(v)) / (ub_al(u) + ub_al(v))
@table(ub_N, ub_N)
def ub_py(u: Nat, v: Nat) -> Real:
    return (ub_al(u) * ub_Y(u) + ub_al(v) * ub_Y(v)) / (ub_al(u) + ub_al(v))
@table(ub_N, ub_N)
def ub_pz(u: Nat, v: Nat) -> Real:
    return (ub_al(u) * ub_Z(u) + ub_al(v) * ub_Z(v)) / (ub_al(u) + ub_al(v))
ub_eps = 0.000000000001
def ub_f(d: Real, t: Real) -> Real:
    return 2 / sqrt(pi * t) * boys(0, d / t) if d < ub_eps else erf(sqrt(d / t)) / sqrt(d)
def ub_ff(u: Nat, l: Nat, v: Nat, s: Nat) -> Real:
    return ub_f((ub_px(u, l) - ub_px(v, s)) ** 2 + (ub_py(u, l) - ub_py(v, s)) ** 2 + (ub_pz(u, l) - ub_pz(v, s)) ** 2, ub_t(u, l) + ub_t(v, s))
def ub_K(u: Nat, l: Nat, v: Nat, s: Nat) -> Real:
    return ub_S(u, l) * (ub_S(v, s) * ub_ff(u, l, v, s) + ub_h(v, s)) + ub_h(u, l) * ub_S(v, s)
@table(ub_M, ub_N)
def ub_C(a: Nat, u: Nat) -> Real:
    return ub_cr(a, u) + bh_sg(ub_pr(a) % 2) * ub_cr(a, ub_m(u))
@table(ub_M, ub_N)
def ub_SC(b: Nat, u: Nat) -> Real:
    return sum(ub_S(u, v) * ub_C(b, v) for v in range(ub_N))
@table(ub_M, ub_M)
def ub_G(a: Nat, b: Nat) -> Real:
    return sum(ub_C(a, u) * ub_SC(b, u) for u in range(ub_N))
ub_d = 0.9999999998
assert psd(ub_M, lambda a, b: (real(1) if a == b else real(0)) - ub_G(a, b))
assert psd(ub_M, lambda a, b: ub_G(a, b) - (ub_d if a == b else real(0)))
assert psd(ub_N, lambda u, v: ub_h(u, v))
def ub_raw(i: Nat, j: Nat, p: Nat, q: Nat) -> Real:
    return ub_x(i, j, p, q) if i < j and j < p and p < q and j < 4 and (ub_pr(i) + ub_pr(j) + ub_pr(p) + ub_pr(q)) % 2 == 0 else real(0)
def ub_c2(i: Nat, j: Nat, p: Nat, q: Nat) -> Real:
    return ub_raw(i, j, p, q) - ub_raw(j, i, p, q)
def ub_c3(i: Nat, j: Nat, p: Nat, q: Nat) -> Real:
    return ub_c2(i, j, p, q) - ub_c2(i, p, j, q) + ub_c2(j, p, i, q)
def ub_c(i: Nat, j: Nat, p: Nat, q: Nat) -> Real:
    return ub_c3(i, j, p, q) - ub_c3(i, j, q, p) + ub_c3(i, p, q, j) - ub_c3(j, p, q, i)
@table(4, 4, ub_M, ub_M)
def ub_ct(a: Nat, b: Nat, p: Nat, q: Nat) -> Real:
    return ub_c(a, b, p, q)
@table(4, 4, ub_M, ub_N)
def ub_U1(a: Nat, b: Nat, p: Nat, v: Nat) -> Real:
    return sum(ub_ct(a, b, p, q) * ub_C(q, v) for q in range(ub_M))
@table(4, 4, ub_N, ub_N)
def ub_U(a: Nat, b: Nat, u: Nat, v: Nat) -> Real:
    return sum(ub_C(p, u) * ub_U1(a, b, p, v) for p in range(ub_M))
def ub_w(a: Nat, b: Nat, i: Nat, q: Nat) -> Real:
    return ub_c(a, b, i, q) if 4 <= b and i < q else real(0)
@table(4, ub_M, ub_M, 4)
def ub_wt(i: Nat, q: Nat, b: Nat, a: Nat) -> Real:
    return ub_w(a, b, i, q)
@table(4, 4, ub_M, ub_M)
def ub_W0(i: Nat, j: Nat, q: Nat, r: Nat) -> Real:
    return (sum(ub_w(a, b, i, q) * ub_w(a, b, j, r) for b in range(ub_M) for a in range(b)) if q < 4 and r < 4
        else sum(ub_wt(i, q, b, a) * ub_wt(j, r, b, a) for b in range(ub_M) for a in range(4)))
@table(ub_N, 4, 4, ub_M)
def ub_W1(s: Nat, i: Nat, j: Nat, q: Nat) -> Real:
    return sum(ub_C(r, s) * ub_W0(i, j, q, r) for r in range(ub_M))
@table(ub_N, ub_N, 4, 4)
def ub_W(v: Nat, s: Nat, i: Nat, j: Nat) -> Real:
    return sum(ub_C(q, v) * ub_W1(s, i, j, q) for q in range(ub_M))
def ub_w2(a: Nat, b: Nat) -> Real:
    return real(1) if a == b else real(2)
def ub_in(u: Nat, l: Nat) -> Real:
    @table(4, 4)
    def B(i: Nat, j: Nat) -> Real:
        return ub_C(i, u) * ub_C(j, l) + ub_C(i, l) * ub_C(j, u)
    @table(ub_N, 4)
    def A1(v: Nat, j: Nat) -> Real:
        return sum(ub_C(i, u) * ub_W(v, l, i, j) + ub_C(i, l) * ub_W(v, u, i, j) for i in range(4))
    @table(ub_N, 4)
    def A2(s: Nat, i: Nat) -> Real:
        return sum(ub_C(j, s) * (ub_W(u, l, i, j) + ub_W(l, u, i, j)) - ub_C(j, l) * ub_W(u, s, i, j) - ub_C(j, u) * ub_W(l, s, i, j) for j in range(4))
    return sum(real(0) if ub_k(u) < ub_k(v) else ub_w2(ub_k(u), ub_k(v)) * sum(real(0) if ub_k(v) < ub_k(s) else ub_w2(ub_k(v), ub_k(s)) * (ub_K(u, l, v, s) * (
        sum(ub_U(a, b, u, v) * ub_U(a, b, l, s) for b in range(4) for a in range(b)) + sum(ub_U(a, b, l, v) * ub_U(a, b, u, s) for b in range(4) for a in range(b))
        + (sum(B(i, j) * ub_W(v, s, i, j) for i in range(4) for j in range(4)) - sum(ub_C(j, s) * A1(v, j) for j in range(4)) + sum(ub_C(i, v) * A2(s, i) for i in range(4)))))
        for s in range(ub_N)) for v in range(ub_N))
@table(ub_N, ub_N)
def ub_row(u: Nat, l: Nat) -> Real:
    return real(0) if ub_m(u) < u else ub_w2(ub_m(u), u) * (real(0) if ub_k(u) < ub_k(l) else ub_w2(ub_k(u), ub_k(l)) * ub_in(u, l))
ub_E = sum(ub_row(u, l) for u in range(ub_N) for l in range(ub_N))
ub_n = sum(ub_raw(a, b, p, q) * ub_raw(a, b, p, q) for q in range(ub_M) for p in range(q) for b in range(p) for a in range(b))

ub_nuc = 4 / sqrt(7.4117) + 4 / sqrt(2.257408) + 1 / sqrt(9.580724)
ub_top = -10.1257447912
ub_bot = -10.14
assert 0 < ub_top + 40 - ub_nuc
assert 0 < ub_n
assert show(6 * ub_E / (ub_d ** 4 * (24 * ub_n)) - 40 + ub_nuc) < ub_top
```

The certificate's arrays, by value or by size: lb_geo: 599 × 4; lb_inf: 3 × 1269; lb_dat: 6 × 7 × 1269 × 599; lb_row: 7 × 1269; lb_col: 7 × 2 × 599; tw_idx: 2 × 599; tw_vd: 4 × 946 × 44 × 31; tw_vp: 946; tw_s: 946; lz_c: 3 × 8; ro_k: 44 × 44; ro_g: 16 × 16; ro_v: 16 × 16 × 16 × 16; ro_dd: 1118; ro_q: 3 × 1820 × 4; tw_of: 95000; tw_rw: 95000; tw_dat: 3 × 25000000; tw_sp: 4500 × 6; tw_al: 2440 × 9; fn_do: 4 × 2 × 10 × 450 × 286; fn_di: 4 × 2 × 946 × 44 × 31; tw_inf: 2440 × 4; ub_g: 156 × 4; ub_cr: 156 × 156; ub_pr: 156; ub_x: 4 × 4 × 156 × 156; ro_c = [11.214078866293386, 3.2987880293274925, 0.8].

The calls to `show` printed:

```text
[-10.12679693979963049946892 +/- 1.50e-24]
[-10.12575501974424275471150 +/- 1.98e-24]
```

## Proof

Comments that start with `-->` or `/->` are Lean's own output: what is new in the first goal and its hypotheses before the next tactic, apart from very long entries. In them, … is a subterm that hasn't changed since that goal or hypothesis was last shown.

```lean
-- Left out here: 1202 repetitive declarations (quad, quad_add, quad_sub, …, Ten).
section
namespace BH
open Finset
structure Anti (c : Ten) : Prop where
  s1 : ∀ a b p q, c b a p q = -c a b p q
  s2 : ∀ a b p q, c a p b q = -c a b p q
  s3 : ∀ a b p q, c a b q p = -c a b p q
def ip (M : ℕ) (u y : Mat) : ℝ := ∑ a ∈ range M, ∑ b ∈ range M, u a b * y a b
def ip4 (n : ℕ) (c d : Ten) : ℝ := ∑ p ∈ range n, ∑ q ∈ range n, ip n (c p q) (d p q)
def kr (M : ℕ) (A B y z : Mat) : ℝ :=
  ∑ a ∈ range M, ∑ b ∈ range M, ∑ c ∈ range M, ∑ d ∈ range M, y a b * (A a c * B b d) * z c d
def sExact (M : ℕ) (G Q : Mat) (X : Fin 3 → Mat) (τ : ℝ) (y : Mat) : ℝ :=
  kr M Q G y y + kr M G Q y y - 2 * ∑ k, kr M (X k) (X k) y y + τ * kr M G G y y
def one4 (n M : ℕ) (k : Mat) (c : Ten) : ℝ :=
  ∑ p ∈ range n, ∑ q ∈ range n, ∑ a ∈ range n, QM.quad M k (c p q a)
def Finite4 (M J : ℕ) (k : Mat) (aw : ℕ → ℝ) (S : ℕ → Mat → ℝ) (e0 : ℝ) : Prop :=
  ∀ n ≥ M, ∀ c, Anti c → (c 0 1 2 3 = 0 ∨ c 0 1 2 4 = 0) → ∃ y : ℕ → ℕ → ℕ → Mat,
    0 ≤ 4 * one4 n M k c + 6 * ∑ p ∈ range n, ∑ q ∈ range n, ∑ j ∈ range J,
      aw j * (2 * ip M (c p q) (y p q j) - S j (y p q j)) + e0 * ip4 n c c
noncomputable def mel (v : Space → ℝ) (f g : Space → ℝ) : ℝ := ∫ x, v x * (f x * g x)
def mir (x : Space) : Space := !₂[x 0, x 1, -x 2]
theorem mir_mir (x : Space) : mir (mir x) = x := by
  ext k; fin_cases k <;> simp [mir]
noncomputable def mirL : Space ≃ₗᵢ[ℝ] Space where
  toFun := mir
  invFun := mir
  left_inv := mir_mir
  right_inv := mir_mir
  map_add' x y := by ext k; fin_cases k <;> simp [mir, add_comm]
  map_smul' c x := by ext k; fin_cases k <;> simp [mir]
  norm_map' x := by simp [EuclideanSpace.norm_eq, Fin.sum_univ_three, mir]
theorem mirL_apply (x : Space) : mirL x = mir x := rfl
theorem norm_mir_sub (x y : Space) : ‖mir x - mir y‖ = ‖x - y‖ := by
  rw [← mirL_apply, ← mirL_apply, ← map_sub, mirL.norm_map]
end BH
end

-- Module HInt
section
namespace BH
open Finset QM
def HI {X : Type} [MeasureSpace X] (f : X → ℝ) (v : ℝ) : Prop := Integrable f ∧ ∫ x, f x = v
section
variable {X : Type} [MeasureSpace X] {f g : X → ℝ} {u v : ℝ}
theorem HI.add (h : HI f u) (k : HI g v) : HI (fun x => f x + g x) (u + v) :=
  ⟨h.1.add k.1, by rw [integral_add h.1 k.1, h.2, k.2]⟩
theorem HI.sub (h : HI f u) (k : HI g v) : HI (fun x => f x - g x) (u - v) :=
  ⟨h.1.sub k.1, by rw [integral_sub h.1 k.1, h.2, k.2]⟩
theorem HI.cmul (h : HI f u) (c : ℝ) : HI (fun x => c * f x) (c * u) :=
  ⟨h.1.const_mul c, by rw [integral_const_mul, h.2]⟩
theorem HI.sum {ι : Type} (s : Finset ι) {f : ι → X → ℝ} {u : ι → ℝ} (h : ∀ i ∈ s, HI (f i) (u i)) :
    HI (fun x => ∑ i ∈ s, f i x) (∑ i ∈ s, u i) := …  -- left out, as it's much like another proof
theorem HI.cg (h : HI f u) (e : ∀ x, f x = g x) (e2 : u = v) : HI g v := by
  rw [← funext e, ← e2]; exact h
theorem HI.of (h : Integrable f) : HI f (∫ x, f x) := ⟨h, rfl⟩
theorem HI.le (h : HI f u) (k : HI g v) (e : ∀ᵐ x, f x ≤ g x) : u ≤ v := by
  rw [← h.2, ← k.2]; exact integral_mono_ae h.1 k.1 e
end
noncomputable def vN (x : Space) : ℝ := -(nuclei.map fun n => n.1 / ‖x - n.2‖).sum
theorem vN_weight : Weight vN := by unfold vN; /-> ⊢ Weight fun x => -(List.map (fun n => n.1 / ‖x - n.2‖) nuclei).sum -/ fun_prop
end BH
end

-- Module GInt
section
namespace BH
open Finset QM Real
open Numerics (boys bh_f0 bh_form bh_prim qm_gauss_derivative qm_gauss_coefficient)
noncomputable section
def sg (a : ℝ) (A x : Space) : ℝ := exp (-a * ‖x - A‖ ^ 2)
theorem sg_trial {a : ℝ} (ha : 0 < a) (A : Space) : Trial (sg a A) := by unfold sg; fun_prop (disch := positivity)
def pc (a : ℝ) (A : Space) (b : ℝ) (B : Space) : Space := .toLp 2 fun k => (a * A k + b * B k) / (a + b)
theorem nsq (x : Space) : ‖x‖ ^ 2 = x 0 ^ 2 + x 1 ^ 2 + x 2 ^ 2 := by
  simp [EuclideanSpace.norm_sq_eq, Fin.sum_univ_three]
theorem sg_mul {a b : ℝ} (ha : 0 < a) (hb : 0 < b) (A B x : Space) :
    sg a A x * sg b B x = exp (-(a * b / (a + b)) * ‖A - B‖ ^ 2) * sg (a + b) (pc a A b B) x := by
  simp only [sg, ← exp_add, nsq, pc, PiLp.sub_apply]
  congr 1; field_simp; ring
theorem f0_eq (x : ℝ) : bh_f0 x = boys 0 x := by
  unfold bh_f0; split_ifs with h
  --> h : x < 1e-3  ⊢ boys 0 x = boys 0 x
  · rfl
  --> h : ¬x < 1e-3  ⊢ √(π / x) * Numerics.erf √x / 2 = boys 0 x
  · have hx : 0 < x := by norm_num at h; /-> h : 1 / 1000 ≤ x -/ linarith
    have hs := sqrt_pos.2 hx
    --> hs : 0 < √x
    have h1 := softCoulomb_eq_boys 1 √x
    --> h1 : softCoulomb 1 √x = 2 * 1 / √π * boys 0 (1 ^ 2 * √x ^ 2)
    rw [softCoulomb_eq_erf 1 hs.ne', one_pow, one_mul, one_mul, sq_sqrt hx.le, div_eq_iff hs.ne'] at h1
    --> h1 : Numerics.erf √x = 2 * 1 / √π * boys 0 x * √x
    rw [h1, sqrt_div pi_pos.le]; have := sqrt_pos.2 pi_pos; /-> this : 0 < √π  ⊢ √π / √x * (2 * 1 / √π * boys 0 x * √x) / 2 = boys 0 x -/ field_simp
theorem gd0 (p x : ℝ) : qm_gauss_derivative 0 p x = 1 := by rw [qm_gauss_derivative]; simp
theorem gd1 (p x : ℝ) : qm_gauss_derivative 1 p x = -2 * p * x := by rw [qm_gauss_derivative]; simp
theorem gd2 (p x : ℝ) : qm_gauss_derivative 2 p x = 4 * p ^ 2 * x ^ 2 - 2 * p := by
  rw [qm_gauss_derivative]; simp [gd0, gd1]; ring
theorem hg_eq (p : ℝ) (i j k : ℕ) (P x : Space) : hermiteGauss p ![i, j, k] (P - x) =
    qm_gauss_derivative i p (P 0 - x 0) * qm_gauss_derivative j p (P 1 - x 1) * qm_gauss_derivative k p (P 2 - x 2) * sg p P x := by
  simp [hermiteGauss, Fin.prod_univ_three, sg, norm_sub_rev]
theorem mom {p : ℝ} (hp : 0 < p) (P : Space) {v : Space → ℝ} (hv : Weight v) (h : (Fin 3 → ℕ) → ℝ)
    (H : ∀ l, ∫ x, v x * hermiteGauss p l (P - x) = h l) (c c0 c1 c2 q : ℝ) :
    ∫ x, v x * ((c + c0 * (x 0 - P 0) + c1 * (x 1 - P 1) + c2 * (x 2 - P 2) + q * ‖x - P‖ ^ 2) * sg p P x) =
      (c + 3 * q / (2 * p)) * h ![0,0,0] + (c0 * h ![1,0,0] + c1 * h ![0,1,0] + c2 * h ![0,0,1]) / (2 * p)
        + q / (4 * p ^ 2) * (h ![2,0,0] + h ![0,2,0] + h ![0,0,2]) := by
  have t := sg_trial hp P
  --> t : Trial (sg p P)
  have K : ∀ i j k, i ≤ 2 ∧ j ≤ 2 ∧ k ≤ 2 → HI (fun x => v x * hermiteGauss p ![i,j,k] (P - x)) (h ![i,j,k]) := by
    intro i j k hh
    --> i j k : ℕ;  hh : i ≤ 2 ∧ j ≤ 2 ∧ k ≤ 2
    refine ⟨?_, H _⟩
    --> ⊢ Integrable (fun x => v x * hermiteGauss p ![i, j, k] (P - x)) volume
    have T : ∀ i ≤ 2, ∀ k, Tempered fun x : Space => qm_gauss_derivative i p (P k - x k) := by
      intro i hi k; /-> hh : i✝ ≤ 2 ∧ j ≤ 2 ∧ k✝ ≤ 2;  hi : i ≤ 2;  k : Fin 3 -/ interval_cases i <;> simp only [gd0, gd1, gd2] <;> fun_prop
    have : Trial fun x => hermiteGauss p ![i,j,k] (P - x) := by
      simp only [hg_eq, mul_assoc]
      --> ⊢ Trial fun x => qm_gauss_derivative i p (P.ofLp 0 - x.ofLp 0) * (qm_gauss_derivative j p (P.ofLp 1 - x.ofLp 1) * (qm_gauss_derivative k p (P.ofLp 2 - x.ofLp 2) * sg p P x))
      exact ((t.tempered_mul (T k hh.2.2 2)).tempered_mul (T j hh.2.1 1)).tempered_mul (T i hh.1 0)
    generalize hF : (fun x => hermiteGauss p ![i,j,k] (P - x)) = F at this
    --> F : Space → ℝ;  hF : (fun x => hermiteGauss p ![i, j, k] (P - x)) = F;  this : Trial F
    simp only [congrFun hF]; /-> ⊢ Integrable (fun x => v x * F x) volume -/ fun_prop
  refine (((((K 0 0 0 (by simp)).cmul (c + 3 * q / (2 * p))).add (((((K 1 0 0 (by simp)).cmul c0).add ((K 0 1 0 (by simp)).cmul c1)).add ((K 0 0 1 (by simp)).cmul c2)).cmul (1 / (2 * p)))).add
    ((((K 2 0 0 (by simp)).add (K 0 2 0 (by simp))).add (K 0 0 2 (by simp))).cmul (q / (4 * p ^ 2)))).cg (fun x => ?_) (by ring)).2
  --> x : Space
  --> ⊢ (c + 3 * q / (2 * p)) * (v x * hermiteGauss p ![0, 0, 0] (P - x)) + 1 / (2 * p) * (c0 * (v x * hermiteGauss p ![1, 0, 0] (P - x)) + c1 * (v x * hermiteGauss p ![0, 1, 0] (P - x)) + c2 * (v x * hermiteGauss p ![0, 0, 1] (P - x))) + q / (4 * p ^ 2) * (v x * hermiteGauss p ![2, 0, 0] (P - x) + v x * hermiteGauss p ![0, 2, 0] (P - x) + v x * hermiteGauss p ![0, 0, 2] (P - x)) = …
  simp only [hg_eq, gd0, gd1, gd2, nsq, PiLp.sub_apply]; field_simp; /-> ⊢ v x * sg p P x * ((c * 2 * p + 3 * q + 2 * p * (-(c0 * (P.ofLp 0 - x.ofLp 0)) + -(c1 * (P.ofLp 1 - x.ofLp 1)) + -(c2 * (P.ofLp 2 - x.ofLp 2)))) * 4 + q * 2 * (p * (P.ofLp 0 - x.ofLp 0) ^ 2 * 4 - 2 + (p * (P.ofLp 1 - x.ofLp 1) ^ 2 * 4 - 2) + (p * (P.ofLp 2 - x.ofLp 2) ^ 2 * 4 - 2))) = 2 * p * v x * sg p P x * 4 * (… + q * ((x.ofLp 0 - P.ofLp 0) ^ 2 + (x.ofLp 1 - P.ofLp 1) ^ 2 + (x.ofLp 2 - P.ofLp 2) ^ 2)) -/ ring
theorem mom1 {p : ℝ} (hp : 0 < p) (P : Space) (c c0 c1 c2 q : ℝ) :
    ∫ x : Space, (c + c0 * (x 0 - P 0) + c1 * (x 1 - P 1) + c2 * (x 2 - P 2) + q * ‖x - P‖ ^ 2) * sg p P x =
      (c + 3 * q / (2 * p)) * √(π / p) ^ 3 := by
  have := mom hp P (v := fun _ => 1) (by fun_prop) (fun l => √(π / p) ^ 3 * hermiteGauss 0 l (P - P)) (fun l => by
    --> l : Fin 3 → ℕ
    --> ⊢ ∫ (x : Space), 1 * hermiteGauss p l (P - x) = √(π / p) ^ 3 * hermiteGauss 0 l (P - P)
    simpa using hermiteGauss_gaussian (l := l) (P := P) (C := P) hp le_rfl) c c0 c1 c2 q
  simp only [one_mul] at this
  rw [this]; simp only [hg_eq, gd0, gd1, gd2]; simp [sg]
theorem gc (t n : ℕ) (x : ℝ) : qm_gauss_coefficient 0 0 x = 1 ∧ qm_gauss_coefficient 1 0 x = 0 ∧ qm_gauss_coefficient 1 1 x = x ∧
    qm_gauss_coefficient 2 0 x = 0 ∧ qm_gauss_coefficient 2 1 x = 1 ∧ qm_gauss_coefficient 2 2 x = x ^ 2 := by
  have a : qm_gauss_coefficient 0 0 x = 1 := by rw [qm_gauss_coefficient]; simp
  have b : qm_gauss_coefficient 1 0 x = 0 := by rw [qm_gauss_coefficient]; /-> ⊢ (if 1 < 0 ∨ 2 * 0 < 1 then 0 else if 0 = 0 then 1 else x * qm_gauss_coefficient (1 - 1) (0 - 1) x + ↑(1 - 1) * qm_gauss_coefficient (1 - 2) (0 - 1) x) = 0 -/ simp
  have d : qm_gauss_coefficient 0 1 x = 0 := by rw [qm_gauss_coefficient]; /-> ⊢ (if 0 < 1 ∨ 2 * 1 < 0 then 0 else if 1 = 0 then 1 else x * qm_gauss_coefficient (0 - 1) (1 - 1) x + ↑(0 - 1) * qm_gauss_coefficient (0 - 2) (1 - 1) x) = 0 -/ simp
  have c : qm_gauss_coefficient 1 1 x = x := by rw [qm_gauss_coefficient]; /-> ⊢ (if 1 < 1 ∨ 2 * 1 < 1 then 0 else if 1 = 0 then 1 else x * qm_gauss_coefficient (1 - 1) (1 - 1) x + ↑(1 - 1) * qm_gauss_coefficient (1 - 2) (1 - 1) x) = x -/ simp [a]
  refine ⟨a, b, c, ?_, ?_, ?_⟩ <;> rw [qm_gauss_coefficient] <;> simp [a, b, c, d, sq]
theorem mom2 {p : ℝ} (hp : 0 < p) (P C : Space) (c q : ℝ) :
    ∫ x : Space, 1 / ‖x - C‖ * ((c + q * ‖x - C‖ ^ 2) * sg p P x) = 2 * π / p * (c * boys 0 (p * ‖P - C‖ ^ 2) +
      q * ((‖P - C‖ ^ 2 + 1 / (2 * p)) * boys 0 (p * ‖P - C‖ ^ 2) + exp (-(p * ‖P - C‖ ^ 2)) / (2 * p))) := by
  have := mom hp P (v := fun x => 1 / ‖x - C‖) (by fun_prop) _ (fun l => hermiteGauss_coulomb (l := l) (P := P) (C := C) hp)
    (c + q * ‖P - C‖ ^ 2) (2 * q * (P 0 - C 0)) (2 * q * (P 1 - C 1)) (2 * q * (P 2 - C 2)) q
  refine Eq.trans (by congr 1; ext x; congr 2; simp only [nsq, PiLp.sub_apply]; ring) (this.trans ?_)
  simp only [hermiteCoulomb_eq_sum, ← nsq]
  simp only [Matrix.cons_val_zero, Matrix.cons_val_one, Matrix.cons_val, sum_range_succ, sum_range_zero, gc 0 0, PiLp.sub_apply, zero_add, add_zero, zero_mul, one_mul]
  have h0 := boys_succ 0 (p * ‖P - C‖ ^ 2)
  --> h0 : (2 * ↑0 + 1) * boys 0 (p * ‖P - C‖ ^ 2) = 2 * (p * ‖P - C‖ ^ 2) * boys (0 + 1) (p * ‖P - C‖ ^ 2) + rexp (-(p * ‖P - C‖ ^ 2))
  --> ⊢ (long)
  have h1 := boys_succ 1 (p * ‖P - C‖ ^ 2)
  --> h1 : (2 * ↑1 + 1) * boys 1 (p * ‖P - C‖ ^ 2) = 2 * (p * ‖P - C‖ ^ 2) * boys (1 + 1) (p * ‖P - C‖ ^ 2) + rexp (-(p * ‖P - C‖ ^ 2))
  --> ⊢ (long)
  norm_num at h0 h1
  --> h0 : boys 0 (p * ‖P - C‖ ^ 2) = 2 * (p * ‖P - C‖ ^ 2) * boys 1 (p * ‖P - C‖ ^ 2) + rexp (-(p * ‖P - C‖ ^ 2))
  --> h1 : 3 * boys 1 (p * ‖P - C‖ ^ 2) = 2 * (p * ‖P - C‖ ^ 2) * boys 2 (p * ‖P - C‖ ^ 2) + rexp (-(p * ‖P - C‖ ^ 2))
  --> ⊢ (long)
  generalize boys 0 (p * ‖P - C‖ ^ 2) = F0, boys 1 (p * ‖P - C‖ ^ 2) = F1, boys 2 (p * ‖P - C‖ ^ 2) = F2, exp (-(p * ‖P - C‖ ^ 2)) = E at *
  --> F0 F1 F2 E : ℝ;  h0 : F0 = 2 * (p * ‖P - C‖ ^ 2) * F1 + E
  --> h1 : 3 * F1 = 2 * (p * ‖P - C‖ ^ 2) * F2 + E  ⊢ (long)
  obtain rfl : E = 3 * F1 - 2 * (p * ‖P - C‖ ^ 2) * F2 := by linarith
  subst h0; simp only [nsq, PiLp.sub_apply]; field_simp; ring
def kin (f g : Space → ℝ) : ℝ := form₁ (fun _ => 0) f g
def jj (f g : Space → ℝ) : ℝ := (∫ x, ∫ y, f x * g y / ‖x - y‖) / (2 * π)
def opv (o : ℕ) (C : Space) : Space → ℝ := if o = 0 then fun _ => 1 else if o = 1 then fun x => ‖x‖ ^ 2 else if o = 2 then fun x => x 0 else
  if o = 3 then fun x => x 1 else if o = 4 then fun x => x 2 else if o = 7 then fun x => 1 / ‖x - C‖ else fun x => 1 / ‖x - C‖ * ‖x - C‖ ^ 2
def opf (o : ℕ) (C : Space) (f g : Space → ℝ) : ℝ := if o = 5 then kin f g else if o = 6 then jj f g else mel (opv o C) f g
theorem pd_sg (a : ℝ) (A : Space) (k : Fin 3) : pd (unit k) (sg a A) = fun x => -2 * a * (x k - A k) * sg a A x := by
  ext x; unfold sg
  rw [pd_exp (by exact ((differentiableAt_id.sub_const A).norm_sq ℝ).const_mul _), pd_const_mul, pd_norm_sq]; ring
theorem sg_rep {p q : ℝ} (hp : 0 < p) (hq : 0 < q) (P Q : Space) :
    ∫ x, ∫ y, sg p P x * sg q Q y / ‖x - y‖ = 2 * π ^ 2 * √(π / (p + q)) / (p * q) * boys 0 (p * q / (p + q) * ‖P - Q‖ ^ 2) := by
  have := hermiteGauss_repulsion (l := ![0,0,0]) (m := ![0,0,0]) (P := P) (Q := Q) hp hq
  --> this : ∫ (x : Space) (y : Space), hermiteGauss p ![0, 0, 0] (P - x) * hermiteGauss q ![0, 0, 0] (Q - y) / ‖x - y‖ = 2 * π ^ 2 * √(π / (p + q)) / (p * q) * ((-1) ^ (![0, 0, 0] 0 + ![0, 0, 0] 1 + ![0, 0, 0] 2) * hermiteCoulomb 0 (p * q / (p + q)) (![0, 0, 0] + ![0, 0, 0]) (P - Q))
  have e : (![0,0,0] + ![0,0,0] : Fin 3 → ℕ) = ![0,0,0] := by decide
  rw [e, hermiteCoulomb_zero, ← nsq] at this
  --> this : … = … * (… * ((-2 * (p * q / (p + q))) ^ 0 * boys 0 (p * q / (p + q) * ‖P - Q‖ ^ 2)))
  simpa [hg_eq, gd0] using this
theorem opf_form {a b : ℝ} (ha : 0 < a) (hb : 0 < b) (A B C : Space) (o : ℕ) :
    opf o C (sg a A) (sg b B) = bh_form o a b (‖A - B‖ ^ 2) (pc a A b B 0) (pc a A b B 1) (pc a A b B 2) (‖pc a A b B - C‖ ^ 2) := by
  have hp := add_pos ha hb
  --> hp : 0 < a + b
  have hm := sg_mul ha hb A B
  --> hm : ∀ (x : Space), sg a A x * sg b B x = rexp (-(a * b / (a + b)) * ‖A - B‖ ^ 2) * sg (a + b) (pc a A b B) x
  unfold bh_form opf opv mel
  simp only [f0_eq]
  generalize exp (-(a * b / (a + b)) * ‖A - B‖ ^ 2) = K at *
  --> K : ℝ;  hm : ∀ (x : Space), sg a A x * sg b B x = K * sg (a + b) (pc a A b B) x  ⊢ (long)
  set P := pc a A b B with hP
  have M : ∀ (F : Space → ℝ) (r c c0 c1 c2 q : ℝ), (∀ x, F x = K * ((c + c0 * (x 0 - P 0) + c1 * (x 1 - P 1) + c2 * (x 2 - P 2) + q * ‖x - P‖ ^ 2) * sg (a + b) P x)) →
      K * ((c + 3 * q / (2 * (a + b))) * √(π / (a + b)) ^ 3) = r → ∫ x, F x = r := by
    intro F r c c0 c1 c2 q h1 h2; /-> F : Space → ℝ;  r c c0 c1 c2 q : ℝ;  h1 : ∀ (x : Space), F x = K * ((c + c0 * (x.ofLp 0 - P.ofLp 0) + c1 * (x.ofLp 1 - P.ofLp 1) + c2 * (x.ofLp 2 - P.ofLp 2) + q * ‖x - P‖ ^ 2) * sg (a + b) P x);  h2 : K * ((c + 3 * q / (2 * (a + b))) * √(π / (a + b)) ^ 3) = r -/ simp only [h1, integral_const_mul, mom1 hp, h2]
  have N : ∀ (F : Space → ℝ) (c q : ℝ), (∀ x, F x = K * (1 / ‖x - C‖ * ((c + q * ‖x - C‖ ^ 2) * sg (a + b) P x))) → ∫ x, F x = K * _ :=
    fun F c q h => (integral_congr_ae (.of_forall h)).trans ((integral_const_mul _ _).trans (congrArg _ (mom2 hp P C c q)))
  --> N : ∀ (F : Space → ℝ) (c q : ℝ), (∀ (x : Space), F x = K * (1 / ‖x - C‖ * ((c + q * ‖x - C‖ ^ 2) * sg (a + b) P x))) → ∫ (x : Space), F x = K * (2 * π / (a + b) * (c * boys 0 ((a + b) * ‖P - C‖ ^ 2) + q * ((‖P - C‖ ^ 2 + 1 / (2 * (a + b))) * boys 0 ((a + b) * ‖P - C‖ ^ 2) + rexp (-((a + b) * ‖P - C‖ ^ 2)) / (2 * (a + b)))))
  --> ⊢ (long)
  rcases o with _|_|_|_|_|_|_|_|o <;> simp (config := {decide := true}) only [hm, if_true, if_false, Nat.add_right_cancel_iff, Nat.reduceAdd, Nat.reduceEqDiff, Nat.add_eq_zero_iff, and_false]
  --> ⊢ ∫ (x : Space), 1 * (K * sg (a + b) P x) = √(π / (a + b)) ^ 3 * K
  · exact M _ _ 1 0 0 0 0 (fun x => by ring) (by ring)
  --> ⊢ ∫ (x : Space), ‖x‖ ^ 2 * (K * sg (a + b) P x) = √(π / (a + b)) ^ 3 * K * (P.ofLp 0 ^ 2 + P.ofLp 1 ^ 2 + P.ofLp 2 ^ 2 + 3 / (2 * (a + b)))
  · exact M _ _ (P 0 ^ 2 + P 1 ^ 2 + P 2 ^ 2) (2 * P 0) (2 * P 1) (2 * P 2) 1 (fun x => by simp only [nsq, PiLp.sub_apply]; ring) (by ring)
  --> ⊢ ∫ (x : Space), x.ofLp 0 * (K * sg (a + b) P x) = √(π / (a + b)) ^ 3 * K * P.ofLp 0
  · exact M _ _ (P 0) 1 0 0 0 (fun x => by ring) (by ring)
  --> ⊢ ∫ (x : Space), x.ofLp 1 * (K * sg (a + b) P x) = √(π / (a + b)) ^ 3 * K * P.ofLp 1
  · exact M _ _ (P 1) 0 1 0 0 (fun x => by ring) (by ring)
  --> ⊢ ∫ (x : Space), x.ofLp 2 * (K * sg (a + b) P x) = √(π / (a + b)) ^ 3 * K * P.ofLp 2
  · exact M _ _ (P 2) 0 0 1 0 (fun x => by ring) (by ring)
  --> ⊢ kin (sg a A) (sg b B) = a * b / (a + b) * (3 - 2 * (a * b / (a + b)) * ‖A - B‖ ^ 2) * (√(π / (a + b)) ^ 3 * K)
  · refine M _ _ (2 * a * b * ∑ k, (P k - A k) * (P k - B k)) (2 * a * b * (2 * P 0 - A 0 - B 0)) (2 * a * b * (2 * P 1 - A 1 - B 1)) (2 * a * b * (2 * P 2 - A 2 - B 2)) (2 * a * b) (fun x => ?_) ?_
    --> x : Space  ⊢ (long)
    · simp only [pd_sg, Fin.sum_univ_three, nsq, PiLp.sub_apply]
      rw [mul_left_comm K, ← hm]; ring
    --> ⊢ K * ((2 * a * b * ∑ k, (P.ofLp k - A.ofLp k) * (P.ofLp k - B.ofLp k) + 3 * (2 * a * b) / (2 * (a + b))) * √(π / (a + b)) ^ 3) = …
    · simp only [Fin.sum_univ_three, nsq, PiLp.sub_apply, hP, pc]; field_simp; ring
  --> ⊢ jj (sg a A) (sg b B) = π * √(π / (a + b)) / (a * b) * boys 0 (a * b / (a + b) * ‖A - B‖ ^ 2)
  · rw [jj, sg_rep ha hb]; have := pi_pos; /-> this : 0 < π  ⊢ 2 * π ^ 2 * √(π / (a + b)) / (a * b) * … / (2 * π) = π * √(π / (a + b)) / (a * b) * boys 0 (a * b / (a + b) * ‖A - B‖ ^ 2) -/ field_simp
  --> ⊢ ∫ (x : Space), 1 / ‖x - C‖ * (K * sg (a + b) P x) = 2 * π / (a + b) * K * boys 0 ((a + b) * ‖P - C‖ ^ 2)
  · rw [N _ 1 0 (fun x => by ring)]; /-> ⊢ K * (2 * π / (a + b) * (1 * boys 0 ((a + b) * ‖P - C‖ ^ 2) + 0 * ((‖P - C‖ ^ 2 + 1 / (2 * (a + b))) * boys 0 ((a + b) * ‖P - C‖ ^ 2) + rexp (-((a + b) * ‖P - C‖ ^ 2)) / (2 * (a + b))))) = … -/ ring
  --> ⊢ ∫ (x : Space), 1 / ‖x - C‖ * ‖x - C‖ ^ 2 * (K * sg (a + b) P x) = 2 * π / (a + b) * K * ((‖P - C‖ ^ 2 + 1 / (2 * (a + b))) * boys 0 ((a + b) * ‖P - C‖ ^ 2) + rexp (-((a + b) * ‖P - C‖ ^ 2)) / (2 * (a + b)))
  · rw [N _ 0 1 (fun x => by ring)]; /-> ⊢ K * (2 * π / (a + b) * (0 * boys 0 ((a + b) * ‖P - C‖ ^ 2) + 1 * …)) = 2 * π / (a + b) * K * ((‖P - C‖ ^ 2 + 1 / (2 * (a + b))) * boys 0 ((a + b) * ‖P - C‖ ^ 2) + rexp (-((a + b) * ‖P - C‖ ^ 2)) / (2 * (a + b))) -/ ring
theorem opf_sg {a b : ℝ} (ha : 0 < a) (hb : 0 < b) (A B C : Space) (hC : C 2 = 0) (o : ℕ) :
    opf o C (sg a A) (sg b B) = bh_prim o (C 0) (C 1) a (A 0) (A 1) (A 2) b (B 0) (B 1) (B 2) := by
  rw [opf_form ha hb]; /-> ⊢ bh_form o a b (‖A - B‖ ^ 2) ((pc a A b B).ofLp 0) ((pc a A b B).ofLp 1) ((pc a A b B).ofLp 2) (‖pc a A b B - C‖ ^ 2) = … -/ simp only [bh_prim, nsq, PiLp.sub_apply, hC, sub_zero, pc]
theorem opv_weight (o : ℕ) (C : Space) : Weight (opv o C) := by unfold opv; /-> ⊢ Weight (if o = 0 then fun x => 1 else if o = 1 then fun x => ‖x‖ ^ 2 else if o = 2 then fun x => x.ofLp 0 else if o = 3 then fun x => x.ofLp 1 else if o = 4 then fun x => x.ofLp 2 else if o = 7 then fun x => 1 / ‖x - C‖ else fun x => 1 / ‖x - C‖ * ‖x - C‖ ^ 2) -/ split_ifs <;> fun_prop
theorem opf_sum (o : ℕ) (C : Space) {ι κ : Type} (s : Finset ι) (t : Finset κ) (c : ι → ℝ) (d : κ → ℝ) {u : ι → Space → ℝ} {w : κ → Space → ℝ}
    (hu : ∀ i, Trial (u i)) (hw : ∀ j, Trial (w j)) :
    opf o C (fun x => ∑ i ∈ s, c i * u i x) (fun x => ∑ j ∈ t, d j * w j x) = ∑ i ∈ s, ∑ j ∈ t, c i * opf o C (u i) (w j) * d j := by
  unfold opf; split_ifs
  --> h✝ : o = 5
  --> ⊢ (kin (fun x => ∑ i ∈ s, c i * u i x) fun x => ∑ j ∈ t, d j * w j x) = ∑ x ∈ s, ∑ x_1 ∈ t, c x * kin (u x) (w x_1) * d x_1
  · exact form₁_sum_sum (by fun_prop) s t c d (fun i _ => hu i) (fun i _ => hw i)
  --> h✝¹ : ¬o = 5;  h✝ : o = 6
  --> ⊢ (jj (fun x => ∑ i ∈ s, c i * u i x) fun x => ∑ j ∈ t, d j * w j x) = ∑ x ∈ s, ∑ x_1 ∈ t, c x * jj (u x) (w x_1) * d x_1
  · have := interaction_sum_sum (K := fun x : Space => 1 / ‖x‖) (by fun_prop) s t c d (fun i _ => (hu i).rapid) (fun i _ => (hw i).rapid)
    --> this : ∫ (x : Space) (y : Space), ((∑ i ∈ s, c i * u i x) * ∑ j ∈ t, d j * w j y) * (1 / ‖x - y‖) = ∑ i ∈ s, c i * ∑ j ∈ t, d j * ∫ (x : Space) (y : Space), u i x * w j y * (1 / ‖x - y‖)
    simp only [mul_one_div] at this
    --> this : ∫ (x : Space) (y : Space), … / ‖x - y‖ = ∑ x ∈ s, c x * ∑ x_1 ∈ t, d x_1 * ∫ (x_2 : Space) (y : Space), u x x_2 * w x_1 y / ‖x_2 - y‖
    simp only [jj, this]; simp only [mul_sum, sum_div]
    --> ⊢ ∑ x ∈ s, ∑ i ∈ t, c x * (d i * ∫ (x_1 : Space) (y : Space), u x x_1 * w i y / ‖x_1 - y‖) / (2 * π) = ∑ x ∈ s, ∑ x_1 ∈ t, c x * ((∫ (x_2 : Space) (y : Space), u x x_2 * w x_1 y / ‖x_2 - y‖) / (2 * π)) * d x_1
    exact sum_congr rfl fun i _ => sum_congr rfl fun j _ => by ring
  --> h✝¹ : ¬o = 5;  h✝ : ¬o = 6
  --> ⊢ (mel (opv o C) (fun x => ∑ i ∈ s, c i * u i x) fun x => ∑ j ∈ t, d j * w j x) = ∑ x ∈ s, ∑ x_1 ∈ t, c x * mel (opv o C) (u x) (w x_1) * d x_1
  · have hv := opv_weight o C
    --> hv : Weight (opv o C)
    refine ((HI.sum s fun i _ => HI.sum t fun j _ => (HI.of (f := fun x => opv o C x * (u i x * w j x)) (by have := hu i; have := hw j; fun_prop)).cmul (c i * d j)).cg (fun x => ?_) ?_).2
    --> x : Space
    --> ⊢ ∑ i ∈ s, ∑ i_1 ∈ t, c i * d i_1 * (opv o C x * (u i x * w i_1 x)) = opv o C x * ((fun x => ∑ i ∈ s, c i * u i x) x * (fun x => ∑ j ∈ t, d j * w j x) x)
    · rw [sum_mul_sum]; simp only [mul_sum]; /-> ⊢ … = ∑ x_1 ∈ s, ∑ i ∈ t, opv o C x * (c x_1 * u x_1 x * (d i * w i x)) -/ exact sum_congr rfl fun i _ => sum_congr rfl fun j _ => by ring
    --> ⊢ ∑ i ∈ s, ∑ i_1 ∈ t, c i * d i_1 * ∫ (x : Space), opv o C x * (u i x * w i_1 x) = …
    · exact sum_congr rfl fun i _ => sum_congr rfl fun j _ => by unfold mel; /-> i : ι;  x✝¹ : i ∈ s;  j : κ;  x✝ : j ∈ t  ⊢ c i * d j * ∫ (x : Space), opv o C x * (u i x * w j x) = (c i * ∫ (x : Space), opv o C x * (u i x * w j x)) * d j -/ ring
end
end BH
end

-- Module Bas
def Bas.Facts : Prop :=
  ((∀ «a» : ℕ, «a» < (4 : ℕ) → ((Numerics.«bh_par» «a») = (0 : ℕ))) ∧ ((Numerics.«bh_par» (4 : ℕ)) = (1 : ℕ))) ∧
  (Numerics.psd Numerics.«bh_M» fun «a» «b» : ℕ => ((Nat.cast (if («a» = «b») then (1 : ℕ) else (0 : ℕ)) : ℝ) - (Numerics.«lb_eo» (0 : ℕ) «a» «b»))) ∧
  True
section
namespace BH
open Finset QM Real
open Numerics (bh_M bh_Mr bh_Mp bh_P lb_geo lb_n bh_par lb_al lb_nr bh_sg nu_z nu_x lb_ao0 lb_ao lb_c lb_eh lb_el lb_eo bh_k0 bh_k bh_prim bh_form psd)
noncomputable section
def TS : Submodule ℝ (Space → ℝ) where
  carrier := {f | Trial f}
  add_mem' h k := Trial.add h k
  zero_mem' := Trial.zero
  smul_mem' c _ h := Trial.const_mul h c
theorem TS_tr (f : TS) : Trial f.1 := f.2
def nuC (a : ℕ) : Space := !₂[nu_x a 0, nu_x a 1, 0]
theorem opf_comm (o : ℕ) (C : Space) {f g : Space → ℝ} (hf : Trial f) (hg : Trial g) : opf o C f g = opf o C g f := by
  unfold opf; split_ifs
  --> h✝ : o = 5  ⊢ kin f g = kin g f
  · exact form₁_comm
  --> h✝¹ : ¬o = 5;  h✝ : o = 6  ⊢ jj f g = jj g f
  · unfold jj; congr 1
    --> ⊢ ∫ (x : Space) (y : Space), f x * g y / ‖x - y‖ = ∫ (x : Space) (y : Space), g x * f y / ‖x - y‖
    rw [integral_integral_swap]
    --> ⊢ ∫ (y : Space) (x : Space), f x * g y / ‖x - y‖ = ∫ (x : Space) (y : Space), g x * f y / ‖x - y‖
    · congr 1; ext x; congr 1; ext y; /-> x y : Space  ⊢ f y * g x / ‖y - x‖ = g x * f y / ‖x - y‖ -/ rw [norm_sub_rev, mul_comm]
    --> ⊢ Integrable (Function.uncurry fun x y => f x * g y / ‖x - y‖) (volume.prod volume)
    · refine (HermiteGaussian.integrable_pair (K := fun x : Space => 1 / ‖x‖) (by fun_prop) hf.rapid hg.rapid).congr (.of_forall fun z => ?_)
      --> z : Space × Space
      --> ⊢ (fun z => 1 / ‖z.1 - z.2‖ * (f z.1 * g z.2)) z = Function.uncurry (fun x y => f x * g y / ‖x - y‖) z
      simp only [Function.uncurry]; /-> ⊢ 1 / ‖z.1 - z.2‖ * (f z.1 * g z.2) = f z.1 * g z.2 / ‖z.1 - z.2‖ -/ ring
  --> h✝¹ : ¬o = 5;  h✝ : ¬o = 6  ⊢ mel (opv o C) f g = mel (opv o C) g f
  · simp only [mel, mul_comm (f _)]
theorem opf_lin (o : ℕ) (C : Space) (c d : ℝ) (f g h : TS) : opf o C (c • f + d • g).1 h.1 = c * opf o C f.1 h.1 + d * opf o C g.1 h.1 := by
  have := opf_sum o C (univ : Finset (Fin 2)) (univ : Finset (Fin 1)) ![c, d] (fun _ => 1) (u := fun i => (![f, g] i).1) (w := fun _ => h.1) (fun _ => TS_tr _) (fun _ => TS_tr _)
  --> this : (opf o C (fun x => ∑ i, ![c, d] i * ↑(![f, g] i) x) fun x => ∑ j, 1 * ↑h x) = ∑ i, ∑ j, ![c, d] i * opf o C ↑(![f, g] i) ↑h * 1
  simp only [Fin.sum_univ_two, Fin.sum_univ_one, one_mul, mul_one] at this
  --> this : (opf o C (fun x => ![c, d] 0 * ↑(![f, g] 0) x + ![c, d] 1 * ↑(![f, g] 1) x) fun x => ↑h x) = ![c, d] 0 * opf o C ↑(![f, g] 0) ↑h + ![c, d] 1 * opf o C ↑(![f, g] 1) ↑h
  exact this
def OB (o a : ℕ) : LinearMap.BilinForm ℝ TS := LinearMap.mk₂ ℝ (fun f g => opf o (nuC a) f.1 g.1)
  (fun f g h => by simpa using opf_lin o (nuC a) 1 1 f g h) (fun c f h => by simpa using opf_lin o (nuC a) c 0 f f h)
  (fun h f g => by simp only [fun k : TS => opf_comm o (nuC a) (TS_tr h) (TS_tr k)]; /-> ⊢ opf o (nuC a) ↑(f + g) ↑h = opf o (nuC a) ↑f ↑h + opf o (nuC a) ↑g ↑h -/ simpa using opf_lin o (nuC a) 1 1 f g h)
  (fun c h f => by simp only [fun k : TS => opf_comm o (nuC a) (TS_tr h) (TS_tr k)]; /-> ⊢ opf o (nuC a) ↑(c • f) ↑h = c • opf o (nuC a) ↑f ↑h -/ simpa using opf_lin o (nuC a) c 0 f f h)
theorem OB_eq (o a : ℕ) (f g : TS) : OB o a f g = opf o (nuC a) f.1 g.1 := rfl
theorem OB_comm (o a : ℕ) (f g : TS) : OB o a f g = OB o a g f := opf_comm o _ f.2 g.2
theorem al_pos (i : ℕ) : 0 < lb_al i := lt_max_of_lt_right (by norm_num)
def gau (i : ℕ) (z : ℝ) : TS := ⟨sg (lb_al i) !₂[lb_geo i 0, lb_geo i 1, z], sg_trial (al_pos i) _⟩
def chi (s i : ℕ) : TS := lb_nr i • (gau i (lb_geo i 2) + bh_sg s • gau i (-lb_geo i 2))
def fn (s : ℕ) (u : ℕ → ℝ) : TS := ∑ i ∈ range (lb_n s), u i • chi s i
theorem prim_mir (o : ℕ) (cx cy a ax ay az b bx bw bz : ℝ) :
    bh_prim o cx cy a ax ay (-az) b bx bw bz = (if o = 4 then -1 else 1) * bh_prim o cx cy a ax ay az b bx bw (-bz) := by
  simp only [bh_prim]
  rw [show (a * -az + b * bz) / (a + b) = -((a * az + b * -bz) / (a + b)) by ring, show (-az - bz) ^ 2 = (az - -bz) ^ 2 by ring]
  simp only [bh_form, neg_sq]
  by_cases h : o = 4 <;> simp [h]
def AO (B : LinearMap.BilinForm ℝ TS) (p : ℕ) (F : ℕ → ℕ → ℕ → ℝ) : Prop :=
  ∀ s < 2, ∀ t < 2, ∀ i j, B (chi s i) (chi t j) = if t = (s + p) % 2 then F t j i else 0
theorem AO_OB (o a : ℕ) : AO (OB o a) (if o = 4 then 1 else 0) fun t j i => lb_ao0 o a t i j := by
  intro s hs t ht i j
  --> s : ℕ;  hs : s < 2;  t : ℕ;  ht : t < 2;  i j : ℕ
  --> ⊢ ((OB o a) (chi s i)) (chi t j) = if t = (s + if o = 4 then 1 else 0) % 2 then (fun t j i => lb_ao0 o a t i j) t j i else 0
  have h (z w : ℝ) : OB o a (gau i z) (gau j w) = bh_prim o (nu_x a 0) (nu_x a 1) (lb_al i) (lb_geo i 0) (lb_geo i 1) z (lb_al j) (lb_geo j 0) (lb_geo j 1) w :=
    opf_sg (al_pos i) (al_pos j) _ _ (nuC a) rfl o
  simp only [chi, map_add, map_smul, LinearMap.add_apply, LinearMap.smul_apply, smul_eq_mul, h, prim_mir, neg_neg, lb_ao0]
  generalize bh_prim o _ _ _ _ _ _ _ _ _ (lb_geo j 2) = u
  --> u : ℝ  ⊢ (long)
  generalize bh_prim o _ _ _ _ _ _ _ _ _ (-lb_geo j 2) = v
  --> v : ℝ
  --> ⊢ lb_nr j * (lb_nr i * (u + bh_sg s * ((if o = 4 then -1 else 1) * v)) + bh_sg t * (lb_nr i * (v + bh_sg s * ((if o = 4 then -1 else 1) * u)))) = if … then 2 * lb_nr i * lb_nr j * (u + bh_sg t * v) else 0
  by_cases h : o = 4 <;> interval_cases s <;> interval_cases t <;> norm_num only [h, bh_sg, if_true, if_false] <;> ring
theorem AO.add {B C p F G} (h : AO B p F) (k : AO C p G) : AO (B + C) p fun t j i => F t j i + G t j i := by
  intro s hs t ht i j
  --> s : ℕ;  hs : s < 2;  t : ℕ;  ht : t < 2;  i j : ℕ
  --> ⊢ ((B + C) (chi s i)) (chi t j) = if t = (s + p) % 2 then (fun t j i => F t j i + G t j i) t j i else 0
  simp only [LinearMap.add_apply, h s hs t ht, k s hs t ht]; /-> ⊢ ((if t = (s + p) % 2 then F t j i else 0) + if t = (s + p) % 2 then G t j i else 0) = if t = (s + p) % 2 then F t j i + G t j i else 0 -/ split_ifs <;> simp
theorem AO.smul {B p F} (h : AO B p F) (c : ℝ) : AO (c • B) p fun t j i => c * F t j i := by
  intro s hs t ht i j
  --> s : ℕ;  hs : s < 2;  t : ℕ;  ht : t < 2;  i j : ℕ
  --> ⊢ ((c • B) (chi s i)) (chi t j) = if t = (s + p) % 2 then (fun t j i => c * F t j i) t j i else 0
  simp only [LinearMap.smul_apply, h s hs t ht]; /-> ⊢ (c • if t = (s + p) % 2 then F t j i else 0) = if t = (s + p) % 2 then c * F t j i else 0 -/ split_ifs <;> simp
theorem AO.sum {B : ℕ → _} {p} {F : ℕ → _} (n : ℕ) (h : ∀ a, AO (B a) p (F a)) : AO (∑ a ∈ range n, B a) p fun t j i => ∑ a ∈ range n, F a t j i := by
  intro s hs t ht i j
  --> s : ℕ;  hs : s < 2;  t : ℕ;  ht : t < 2;  i j : ℕ
  --> ⊢ ((∑ a ∈ range n, B a) (chi s i)) (chi t j) = if t = (s + p) % 2 then (fun t j i => ∑ a ∈ range n, F a t j i) t j i else 0
  simp only [LinearMap.sum_apply, h _ s hs t ht]; /-> ⊢ (∑ x ∈ range n, if t = (s + p) % 2 then F x t j i else 0) = if t = (s + p) % 2 then ∑ a ∈ range n, F a t j i else 0 -/ split_ifs <;> simp
theorem AO.ev {B p F} (h : AO B p F) {s t : ℕ} (hs : s < 2) (ht : t < 2) (u v : ℕ → ℝ) :
    B (fn s u) (fn t v) = if t = (s + p) % 2 then ∑ j ∈ range (lb_n t), (∑ i ∈ range (if j < lb_n t then lb_n s else 0), u i * F t j i) * v j else 0 := by
  simp only [fn, map_sum, map_smul, LinearMap.sum_apply, LinearMap.smul_apply, smul_eq_mul, h s hs t ht]
  --> ⊢ (∑ x ∈ range (lb_n t), v x * ∑ x_1 ∈ range (lb_n s), u x_1 * if t = (s + p) % 2 then F t x x_1 else 0) = …
  split_ifs
  --> h✝ : t = (s + p) % 2  ⊢ ∑ x ∈ range (lb_n t), v x * ∑ x_1 ∈ range (lb_n s), u x_1 * F t x x_1 = …
  · refine sum_congr rfl fun j hj => ?_
    --> j : ℕ;  hj : j ∈ range (lb_n t)  ⊢ v j * ∑ x ∈ range (lb_n s), u x * F t j x = …
    rw [if_pos (mem_range.1 hj), mul_comm]
  --> h✝ : ¬t = (s + p) % 2  ⊢ ∑ x ∈ range (lb_n t), v x * ∑ x ∈ range (lb_n s), u x * 0 = 0
  · simp
theorem par_lt (a : ℕ) : bh_par a < 2 := Nat.mod_lt _ two_pos
def cf (t p : ℕ) : TS := fn (bh_par p) (lb_c t p)
def orb (a : ℕ) : Space → ℝ := (cf 0 a).1
theorem eo_eq (o a b : ℕ) : OB o 0 (cf 0 a) (cf 0 b) = lb_eo o a b := by
  wlog h : b ≤ a
  --> this : ∀ (o a b : ℕ), b ≤ a → ((OB o 0) (cf 0 a)) (cf 0 b) = lb_eo o a b;  h : ¬b ≤ a
  · rw [OB_comm, this o b a (by omega), lb_eo, lb_eo, max_comm, min_comm]
  --> h : b ≤ a
  rw [lb_eo, max_eq_left h, min_eq_right h, cf, cf, (AO_OB o 0).ev (par_lt a) (par_lt b), lb_el]
  --> ⊢ (if bh_par b = (bh_par a + if o = 4 then 1 else 0) % 2 then ∑ j ∈ range (lb_n (bh_par b)), (∑ i ∈ range (if j < lb_n (bh_par b) then lb_n (bh_par a) else 0), lb_c 0 a i * lb_ao0 o 0 (bh_par b) i j) * lb_c 0 b j else 0) = if b ≤ a ∧ bh_par b = (bh_par a + if o = 4 then 1 else 0) % 2 then ∑ j ∈ range (lb_n (bh_par b)), lb_eh o a j * lb_c 0 b j else 0
  simp only [h, true_and, lb_eh, lb_ao]
  --> ⊢ … = if … then ∑ j ∈ range (lb_n (bh_par b)), (∑ i ∈ range (if j < lb_n ((bh_par a + if o = 4 then 1 else 0) % 2) then lb_n (bh_par a) else 0), lb_c 0 a i * lb_ao0 o 0 ((bh_par a + if o = 4 then 1 else 0) % 2) i j) * lb_c 0 b j else 0
  refine ite_congr rfl (fun h => ?_) (fun _ => by simp)
  --> h : bh_par b = (bh_par a + if o = 4 then 1 else 0) % 2
  --> ⊢ ∑ j ∈ range (lb_n (bh_par b)), (∑ i ∈ range (if j < lb_n (bh_par b) then lb_n (bh_par a) else 0), lb_c 0 a i * lb_ao0 o 0 (bh_par b) i j) * lb_c 0 b j = ∑ j ∈ range (lb_n (bh_par b)), (∑ i ∈ range (if j < lb_n ((bh_par a + if o = 4 then 1 else 0) % 2) then lb_n (bh_par a) else 0), lb_c 0 a i * lb_ao0 o 0 ((bh_par a + if o = 4 then 1 else 0) % 2) i j) * lb_c 0 b j
  simp only [← h]
theorem eo_comm (o a b : ℕ) : lb_eo o a b = lb_eo o b a := by rw [← eo_eq, OB_comm, eo_eq]
theorem k_comm (a b : ℕ) : bh_k a b = bh_k b a := by rw [bh_k, bh_k, max_comm, min_comm]
theorem gau_mir (i : ℕ) (z : ℝ) (x : Space) : (gau i z).1 (mir x) = (gau i (-z)).1 x := by
  simp only [gau, sg]; congr 2; rw [nsq, nsq]; simp [mir]; /-> ⊢ (-x.ofLp 2 - z) ^ 2 = (x.ofLp 2 + z) ^ 2 -/ ring
theorem orb_mir (a : ℕ) (x : Space) : orb a (mir x) = bh_sg (bh_par a) * orb a x := by
  simp only [orb, cf, fn, chi, Submodule.coe_sum, Finset.sum_apply, Submodule.coe_smul, Submodule.coe_add, Pi.smul_apply, Pi.add_apply, smul_eq_mul, gau_mir, neg_neg, mul_sum]
  --> ⊢ ∑ x_1 ∈ range (lb_n (bh_par a)), lb_c 0 a x_1 * (lb_nr x_1 * (↑(gau x_1 (-lb_geo x_1 2)) x + bh_sg (bh_par a) * ↑(gau x_1 (lb_geo x_1 2)) x)) = ∑ i ∈ range (lb_n (bh_par a)), bh_sg (bh_par a) * (lb_c 0 a i * (lb_nr i * (↑(gau i (lb_geo i 2)) x + bh_sg (bh_par a) * ↑(gau i (-lb_geo i 2)) x)))
  refine sum_congr rfl fun i _ => ?_
  --> i : ℕ;  x✝ : i ∈ range (lb_n (bh_par a))
  --> ⊢ lb_c 0 a i * (lb_nr i * (↑(gau i (-lb_geo i 2)) x + bh_sg (bh_par a) * ↑(gau i (lb_geo i 2)) x)) = …
  unfold bh_sg; /-> ⊢ lb_c 0 a i * (lb_nr i * (↑(gau i (-lb_geo i 2)) x + (if bh_par a = 0 then 1 else -1) * ↑(gau i (lb_geo i 2)) x)) = (if bh_par a = 0 then 1 else -1) * (lb_c 0 a i * (lb_nr i * (↑(gau i (lb_geo i 2)) x + (if bh_par a = 0 then 1 else -1) * ↑(gau i (-lb_geo i 2)) x))) -/ split_ifs <;> push_cast <;> ring
theorem orb_gram (h : Bas.Facts) (x : ℕ → ℝ) : quad bh_M (lb_eo 0) x ≤ ∑ a ∈ range bh_M, x a ^ 2 := by
  have h1 : 0 ≤ quad bh_M (fun a b => ((if a = b then 1 else 0 : ℕ) : ℝ) - lb_eo 0 a b) x := h.2.1 x
  rw [quad_sub] at h1
  --> h1 : 0 ≤ quad bh_M (fun a b => ↑(if a = b then 1 else 0)) x - quad bh_M (lb_eo 0) x
  have : quad bh_M (fun a b => ((if a = b then 1 else 0 : ℕ) : ℝ)) x = ∑ a ∈ range bh_M, x a ^ 2 :=
    sum_congr rfl fun a ha => by simp [mem_range.1 ha, sq]
  linarith
end
end BH
end

-- Module Poisson
section
namespace BH
open Finset QM Real Filter Topology
noncomputable section
theorem swap_ct {u : Space → ℝ} (hu : Continuous u) (hs : HasCompactSupport u) {g : ℝ → Space → ℝ} (hg : Continuous fun p : ℝ × Space => g p.1 p.2) {μ : ℝ} (hμ : 0 ≤ μ) :
    ∫ x, u x * ∫ t in 0..μ, g t x = ∫ t in Set.Ioc 0 μ, ∫ x, u x * g t x := by
  simp only [intervalIntegral.integral_of_le hμ, ← integral_const_mul]
  --> ⊢ ∫ (x : Space), ∫ (a : ℝ) in Set.Ioc 0 μ, u x * g a x ∂volume = …
  symm; apply integral_integral_swap
  --> ⊢ Integrable (Function.uncurry fun x y => u y * g x y) ((volume.restrict (Set.Ioc 0 μ)).prod volume)
  have h1 : IntegrableOn (fun p : ℝ × Space => u p.2 * g p.1 p.2) (Set.Icc 0 μ ×ˢ tsupport u) (volume.prod volume) :=
    ContinuousOn.integrableOn_compact (isCompact_Icc.prod hs) (by fun_prop)
  have h2 : IntegrableOn (fun p : ℝ × Space => u p.2 * g p.1 p.2) (Set.Ioc 0 μ ×ˢ Set.univ) (volume.prod volume) :=
    h1.of_forall_diff_eq_zero (measurableSet_Ioc.prod .univ) (fun p hp => by
      --> p : ℝ × Space;  hp : p ∈ Set.Ioc 0 μ ×ˢ Set.univ \ Set.Icc 0 μ ×ˢ tsupport u  ⊢ u p.2 * g p.1 p.2 = 0
      rw [image_eq_zero_of_notMem_tsupport (f := u) (x := p.2) (fun h => hp.2 ⟨Set.Ioc_subset_Icc_self hp.1.1, h⟩), zero_mul])
  rwa [IntegrableOn, ← Measure.prod_restrict, Measure.restrict_univ] at h2
theorem lap_sg (a : ℝ) (C x : Space) : lap (sg a C) x = (-6 * a + 4 * a ^ 2 * ‖x - C‖ ^ 2) * sg a C x := by
  have : ∀ k, pd (unit k) (pd (unit k) (sg a C)) x = (-2 * a + 4 * a ^ 2 * (x k - C k) ^ 2) * sg a C x := fun k => by
    --> k : Fin 3
    --> ⊢ pd (unit k) (pd (unit k) (sg a C)) x = (-2 * a + 4 * a ^ 2 * (x.ofLp k - C.ofLp k) ^ 2) * sg a C x
    have hd : DifferentiableAt ℝ (sg a C) x := by
      unfold sg; simp only [nsq, PiLp.sub_apply]; /-> ⊢ DifferentiableAt ℝ (fun x => rexp (-a * ((x.ofLp 0 - C.ofLp 0) ^ 2 + (x.ofLp 1 - C.ofLp 1) ^ 2 + (x.ofLp 2 - C.ofLp 2) ^ 2))) x -/ fun_prop
    rw [pd_sg, pd_mul (by fun_prop) hd, pd_sg, pd_const_mul]
    --> ⊢ -2 * a * pd (unit k) (fun x => x.ofLp k - C.ofLp k) x * sg a C x + -2 * a * (x.ofLp k - C.ofLp k) * (fun x => -2 * a * (x.ofLp k - C.ofLp k) * sg a C x) x = …
    have : pd (unit k) (fun x : Space => x k - C k) x = 1 := by
      have := pd_coord k k x; unfold pd at *; rw [fderiv_sub_const]; /-> this : (fderiv ℝ (fun y => y.ofLp k) x) (unit k) = if k = k then 1 else 0  ⊢ (fderiv ℝ (fun x => x.ofLp k) x) (unit k) = 1 -/ simpa using this
    rw [this]; /-> ⊢ -2 * a * 1 * sg a C x + … = … -/ ring
  simp only [lap, this, Fin.sum_univ_three, nsq, PiLp.sub_apply]; /-> ⊢ (-2 * a + 4 * a ^ 2 * (x.ofLp 0 - C.ofLp 0) ^ 2) * sg a C x + (-2 * a + 4 * a ^ 2 * (x.ofLp 1 - C.ofLp 1) ^ 2) * sg a C x + (-2 * a + 4 * a ^ 2 * (x.ofLp 2 - C.ofLp 2) ^ 2) * sg a C x = (-6 * a + 4 * a ^ 2 * ((x.ofLp 0 - C.ofLp 0) ^ 2 + (x.ofLp 1 - C.ofLp 1) ^ 2 + (x.ofLp 2 - C.ofLp 2) ^ 2)) * sg a C x -/ ring
theorem lap_parts {f w : Space → ℝ} (hf : Tempered f) (hw : Test w) : ∫ x, lap w x * f x = -∑ k, ∫ x, pd (unit k) f x * pd (unit k) w x := by
  simp only [lap, sum_mul]
  --> ⊢ ∫ (x : Space), ∑ i, pd (unit i) (pd (unit i) w) x * f x = …
  rw [integral_finsetSum _ (fun k _ => by fun_prop), ← sum_neg_distrib]
  --> ⊢ ∑ i, ∫ (a : Space), pd (unit i) (pd (unit i) w) a * f a = ∑ x, -∫ (x_1 : Space), pd (unit x) f x_1 * pd (unit x) w x_1
  refine sum_congr rfl fun k _ => ?_
  --> k : Fin 3;  x✝ : k ∈ univ
  --> ⊢ ∫ (a : Space), pd (unit k) (pd (unit k) w) a * f a = -∫ (x : Space), pd (unit k) f x * pd (unit k) w x
  rw [← by_parts hf (by fun_prop)]; /-> ⊢ ∫ (a : Space), pd (unit k) (pd (unit k) w) a * f a = ∫ (x : Space), f x * pd (unit k) (pd (unit k) w) x -/ simp only [mul_comm]
theorem lap_swap {f w : Space → ℝ} (hf : Tempered f) (hd : ∀ k, Tempered (pd (unit k) f)) (he : ∀ k, Continuous (pd (unit k) (pd (unit k) f))) (hw : Test w) : ∫ x, lap w x * f x = ∫ x, w x * lap f x := by
  rw [lap_parts hf hw]; simp only [lap, mul_sum]
  --> ⊢ -∑ k, ∫ (x : Space), pd (unit k) f x * pd (unit k) w x = ∫ (x : Space), ∑ i, w x * pd (unit i) (pd (unit i) f) x
  rw [integral_finsetSum (f := fun k x => w x * pd (unit k) (pd (unit k) f) x) _ (fun k _ => (hw.1.continuous.mul (he k)).integrable_of_hasCompactSupport hw.2.mul_right), ← sum_neg_distrib]
  --> ⊢ ∑ x, -∫ (x_1 : Space), pd (unit x) f x_1 * pd (unit x) w x_1 = ∑ i, ∫ (a : Space), w a * pd (unit i) (pd (unit i) f) a ∂volume
  refine sum_congr rfl fun k _ => ?_
  --> k : Fin 3;  x✝ : k ∈ univ
  --> ⊢ -∫ (x : Space), pd (unit k) f x * pd (unit k) w x = ∫ (a : Space), w a * pd (unit k) (pd (unit k) f) a ∂volume
  rw [by_parts (hd k) hw.trial]; /-> ⊢ - -∫ (x : Space), pd (unit k) (pd (unit k) f) x * w x = … -/ simp only [mul_comm, neg_neg]
theorem test_lap {w : Space → ℝ} (hw : Test w) : Test (lap w) := by unfold lap; fun_prop
theorem green_soft {w : Space → ℝ} (hw : Test w) (C : Space) {μ : ℝ} (hμ : 0 < μ) :
    ∫ x, lap w x * softCoulomb μ ‖x - C‖ = -4 / √π * ∫ y : Space, w (μ⁻¹ • y + C) * sg 1 0 y := by
  have hl := test_lap hw
  --> hl : Test (lap w)
  have e1 : ∫ x, lap w x * ∫ t in 0..μ, exp (-t ^ 2 * ‖x - C‖ ^ 2) = ∫ x, w x * ∫ t in 0..μ, (-6 * t ^ 2 + 4 * (t ^ 2) ^ 2 * ‖x - C‖ ^ 2) * exp (-t ^ 2 * ‖x - C‖ ^ 2) := by
    rw [swap_ct hl.1.continuous hl.2 (g := fun t x => exp (-t ^ 2 * ‖x - C‖ ^ 2)) (by fun_prop) hμ.le,
      swap_ct hw.1.continuous hw.2 (g := fun t x => (-6 * t ^ 2 + 4 * (t ^ 2) ^ 2 * ‖x - C‖ ^ 2) * exp (-t ^ 2 * ‖x - C‖ ^ 2)) (by fun_prop) hμ.le]
    --> ⊢ ∫ (t : ℝ) in Set.Ioc 0 μ, ∫ (x : Space), lap w x * rexp (-t ^ 2 * ‖x - C‖ ^ 2) = ∫ (t : ℝ) in Set.Ioc 0 μ, ∫ (x : Space), w x * (… * rexp (-t ^ 2 * ‖x - C‖ ^ 2))
    refine setIntegral_congr_fun measurableSet_Ioc fun t ht => ?_
    --> t : ℝ;  ht : t ∈ Set.Ioc 0 μ
    --> ⊢ ∫ (x : Space), lap w x * rexp (-t ^ 2 * ‖x - C‖ ^ 2) = ∫ (x : Space), w x * ((-6 * t ^ 2 + 4 * (t ^ 2) ^ 2 * ‖x - C‖ ^ 2) * rexp (-t ^ 2 * ‖x - C‖ ^ 2))
    have t0 := ht.1
    --> t0 : 0 < t
    have hd : ∀ k, Trial (pd (unit k) (sg (t ^ 2) C)) := fun k => by rw [pd_sg]; unfold sg; /-> k : Fin 3  ⊢ Trial fun x => -2 * t ^ 2 * (x.ofLp k - C.ofLp k) * rexp (-t ^ 2 * ‖x - C‖ ^ 2) -/ fun_prop (disch := positivity)
    have := lap_swap (f := sg (t ^ 2) C) (by unfold sg; fun_prop (disch := positivity)) (fun k => (hd k).tempered) (fun k => ((show ContDiff ℝ 1 (pd (unit k) (sg (t ^ 2) C)) by rw [pd_sg]; simp only [sg, nsq, PiLp.sub_apply]; fun_prop).continuous_fderiv one_ne_zero).clm_apply continuous_const) hw
    --> this : ∫ (x : Space), lap w x * sg (t ^ 2) C x = ∫ (x : Space), w x * lap (sg (t ^ 2) C) x
    simp only [lap_sg] at this; /-> this : … = ∫ (x : Space), w x * ((-6 * t ^ 2 + 4 * (t ^ 2) ^ 2 * ‖x - C‖ ^ 2) * sg (t ^ 2) C x) -/ exact this
  have e2 : ∀ r : ℝ, ∫ t in 0..μ, (-6 * t ^ 2 + 4 * (t ^ 2) ^ 2 * r) * exp (-t ^ 2 * r) = -2 * μ ^ 3 * exp (-μ ^ 2 * r) := fun r => by
    --> r : ℝ
    --> ⊢ ∫ (t : ℝ) in 0..μ, (-6 * t ^ 2 + 4 * (t ^ 2) ^ 2 * r) * rexp (-t ^ 2 * r) = -2 * μ ^ 3 * rexp (-μ ^ 2 * r)
    rw [intervalIntegral.integral_eq_sub_of_hasDerivAt (f := fun t => -2 * t ^ 3 * exp (-t ^ 2 * r)) (fun t _ => ?_) (Continuous.intervalIntegrable (by fun_prop) _ _)]
    --> ⊢ -2 * μ ^ 3 * rexp (-μ ^ 2 * r) - -2 * 0 ^ 3 * rexp (-0 ^ 2 * r) = -2 * μ ^ 3 * rexp (-μ ^ 2 * r)
    · simp
    --> t : ℝ;  x✝ : t ∈ Set.uIcc 0 μ
    --> ⊢ HasDerivAt (fun t => -2 * t ^ 3 * rexp (-t ^ 2 * r)) ((-6 * t ^ 2 + 4 * (t ^ 2) ^ 2 * r) * rexp (-t ^ 2 * r)) t
    · exact (((hasDerivAt_pow 3 t).const_mul (-2)).mul (((hasDerivAt_pow 2 t).fun_neg.mul_const r).exp)).congr_deriv (by push_cast; /-> ⊢ -2 * (3 * t ^ 2) * rexp (-t ^ 2 * r) + -2 * t ^ 3 * (rexp (-t ^ 2 * r) * (-(2 * t ^ 1) * r)) = (-6 * t ^ 2 + 4 * (t ^ 2) ^ 2 * r) * rexp (-t ^ 2 * r) -/ ring)
  have e3 := (similarity₁ (LinearIsometryEquiv.refl ℝ Space) C (inv_pos.2 hμ) (fun x => w x * exp (-μ ^ 2 * ‖x - C‖ ^ 2))).1
  --> e3 : ∫ (y : Space), w (μ⁻¹ • (LinearIsometryEquiv.refl ℝ Space) y + C) * rexp (-μ ^ 2 * ‖μ⁻¹ • (LinearIsometryEquiv.refl ℝ Space) y + C - C‖ ^ 2) = (∫ (y : Space), w y * rexp (-μ ^ 2 * ‖y - C‖ ^ 2)) / μ⁻¹ ^ 3
  have e4 : ∀ y : Space, exp (-μ ^ 2 * ‖μ⁻¹ • y + C - C‖ ^ 2) = sg 1 0 y := fun y => by
    --> y : Space  ⊢ rexp (-μ ^ 2 * ‖μ⁻¹ • y + C - C‖ ^ 2) = sg 1 0 y
    simp only [sg, add_sub_cancel_right, norm_smul, mul_pow, Real.norm_eq_abs, sq_abs, sub_zero]; congr 1; /-> ⊢ -μ ^ 2 * (μ⁻¹ ^ 2 * ‖y‖ ^ 2) = -1 * ‖y‖ ^ 2 -/ field_simp
  simp only [LinearIsometryEquiv.coe_refl, id, e4] at e3
  --> e3 : ∫ (y : Space), w (μ⁻¹ • y + C) * sg 1 0 y = (∫ (y : Space), w y * rexp (-μ ^ 2 * ‖y - C‖ ^ 2)) / μ⁻¹ ^ 3
  simp only [softCoulomb, mul_left_comm _ (2 / √π)]
  --> ⊢ ∫ (x : Space), 2 / √π * (lap w x * ∫ (t : ℝ) in 0..μ, rexp (-t ^ 2 * ‖x - C‖ ^ 2)) = …
  rw [integral_const_mul, e1, e3]; simp only [e2, mul_left_comm _ (-2 * μ ^ 3)]
  --> ⊢ 2 / √π * ∫ (x : Space), -2 * μ ^ 3 * (w x * rexp (-μ ^ 2 * ‖x - C‖ ^ 2)) = -4 / √π * ((∫ (y : Space), w y * rexp (-μ ^ 2 * ‖y - C‖ ^ 2)) / μ⁻¹ ^ 3)
  rw [integral_const_mul]; field_simp; /-> ⊢ -(2 ^ 2 * ∫ (a : Space), w a * rexp (-(μ ^ 2 * ‖a - C‖ ^ 2))) = -((∫ (a : Space), w a * rexp (-(μ ^ 2 * ‖a - C‖ ^ 2))) * 4) -/ ring
theorem green_fund {w : Space → ℝ} (hw : Test w) (C : Space) : ∫ x, lap w x / ‖C - x‖ = -4 * π * w C := …  -- left out, as it's proved elsewhere
theorem kin_test {y w : Space → ℝ} (hy : Trial y) (hw : Test w) : 2 * (∫ x, y x * w x) - jj y y ≤ kin w w := by
  have hl := test_lap hw
  --> hl : Test (lap w)
  have h := coulomb_tangent_le hy.rapid (g := fun x => -1 / 2 * lap w x) (by fun_prop)
  --> h : (2 * ∫ (x : Space) (y_1 : Space), y x * (-1 / 2 * lap w y_1) / ‖x - y_1‖) - ∫ (x : Space) (y : Space), -1 / 2 * lap w x * (-1 / 2 * lap w y) / ‖x - y‖ ≤ ∫ (x : Space) (y_1 : Space), y x * y y_1 / ‖x - y_1‖
  have e : ∀ (f : Space → ℝ) x, ∫ z, f x * (-1 / 2 * lap w z) / ‖x - z‖ = 2 * π * (f x * w x) := fun f x => by
    --> f : Space → ℝ;  x : Space  ⊢ ∫ (z : Space), f x * (-1 / 2 * lap w z) / ‖x - z‖ = 2 * π * (f x * w x)
    simp only [← mul_assoc, mul_div_assoc _ (lap w _), integral_const_mul, green_fund hw]; /-> ⊢ f x * (-1 / 2) * -4 * π * w x = 2 * π * f x * w x -/ ring
  simp only [e y, e (fun x => -1 / 2 * lap w x), integral_const_mul] at h
  --> h : 2 * (2 * π * ∫ (a : Space), y a * w a) - 2 * π * ∫ (a : Space), -1 / 2 * lap w a * w a ≤ …
  simp only [mul_assoc (-1 / 2 : ℝ), integral_const_mul, lap_parts (f := w) (by fun_prop) hw] at h
  --> h : … - 2 * π * (-1 / 2 * -∑ k, ∫ (x : Space), pd (unit k) w x * pd (unit k) w x) ≤ …
  have hk : kin w w = (∑ k, ∫ x, pd (unit k) w x * pd (unit k) w x) / 2 := by
    rw [kin, form₁_eq (by fun_prop) hw.trial hw.trial]; /-> ⊢ ∑ k, (∫ (x : Space), pd (unit k) w x * pd (unit k) w x) / 2 + ∫ (x : Space), 0 * (w x * w x) = … -/ simp [sum_div]
  rw [sub_le_comm, jj, le_div_iff₀ (by positivity), hk]; /-> ⊢ ((2 * ∫ (x : Space), y x * w x) - (∑ k, ∫ (x : Space), pd (unit k) w x * pd (unit k) w x) / 2) * (2 * π) ≤ ∫ (x : Space) (y_1 : Space), y x * y y_1 / ‖x - y_1‖ -/ linarith
theorem kin_trial {y w : Space → ℝ} (hy : Trial y) (hw : Trial w) : 2 * (∫ x, y x * w x) - jj y y ≤ kin w w := by
  have j0 : 0 ≤ jj y y := div_nonneg (by simpa using coulomb_tangent_le hy.rapid (g := fun _ => 0) Trial.zero.rapid) (by positivity)
  rw [sub_le_comm]
  --> ⊢ (2 * ∫ (x : Space), y x * w x) - kin w w ≤ jj y y
  refine le_of_forall_gt_imp_ge_of_dense fun J hJ => ?_
  --> J : ℝ;  hJ : jj y y < J  ⊢ (2 * ∫ (x : Space), y x * w x) - kin w w ≤ J
  have J0 : 0 < J := by linarith
  have := Trial.le_form₁ (v := fun _ => 0) (s := {0}) (u := fun _ : ℕ => y) (c := fun _ => -1 / J) (e := 0) hw (by fun_prop) (fun _ _ => hy.weight) (fun g hg => by
    --> g : Space → ℝ;  hg : Test g
    --> ⊢ (0 * ∫ (x : Space), g x ^ 2) - ∑ a ∈ {0}, -1 / J * (∫ (x : Space), y x * g x) ^ 2 ≤ form₁ (fun x => 0) g g
    obtain ⟨t, ht⟩ : ∃ t, ∫ x, y x * g x = t * J := ⟨_, (div_mul_cancel₀ _ J0.ne').symm⟩
    have h := kin_test (y := fun x => t * y x) (by fun_prop) hg
    --> h : ((2 * ∫ (x : Space), t * y x * g x) - jj (fun x => t * y x) fun x => t * y x) ≤ kin g g
    have h2 := opf_sum 6 0 {0} {0} (fun _ : ℕ => t) (fun _ : ℕ => t) (fun _ => hy) (fun _ => hy)
    --> h2 : (opf 6 0 (fun x => ∑ i ∈ {0}, t * y x) fun x => ∑ j ∈ {0}, t * y x) = ∑ i ∈ {0}, ∑ j ∈ {0}, t * opf 6 0 y y * t
    simp only [opf, sum_singleton, Nat.reduceEqDiff, if_true, if_false] at h2
    --> h2 : (jj (fun x => t * y x) fun x => t * y x) = t * jj y y * t
    simp only [mul_assoc, integral_const_mul, ht, h2] at h
    --> h : 2 * (t * (t * J)) - t * (jj y y * t) ≤ kin g g
    simp only [sum_singleton, ht]
    --> ⊢ (0 * ∫ (x : Space), g x ^ 2) - -1 / J * (t * J) ^ 2 ≤ form₁ (fun x => 0) g g
    refine le_trans ?_ h
    --> ⊢ (0 * ∫ (x : Space), g x ^ 2) - -1 / J * (t * J) ^ 2 ≤ 2 * (t * (t * J)) - t * (jj y y * t)
    field_simp; /-> ⊢ (0 * ∫ (x : Space), g x ^ 2) - -(J * t ^ 2) ≤ t ^ 2 * (J * 2 - jj y y) -/ nlinarith [mul_nonneg (sq_nonneg t) (sub_nonneg.2 hJ.le)])
  --> this : (0 * ∫ (x : Space), w x ^ 2) - ∑ a ∈ {0}, -1 / J * (∫ (x : Space), y x * w x) ^ 2 ≤ form₁ (fun x => 0) w w
  obtain ⟨t, ht⟩ : ∃ t, ∫ x, y x * w x = t * J := ⟨_, (div_mul_cancel₀ _ J0.ne').symm⟩
  simp only [sum_singleton, ht] at this ⊢
  --> this : (0 * ∫ (x : Space), w x ^ 2) - -1 / J * (t * J) ^ 2 ≤ form₁ (fun x => 0) w w
  --> ⊢ 2 * (t * J) - kin w w ≤ J
  have e : -1 / J * (t * J) ^ 2 = -(t ^ 2 * J) := by field_simp
  unfold kin; /-> ⊢ 2 * (t * J) - form₁ (fun x => 0) w w ≤ J -/ nlinarith [mul_nonneg (sq_nonneg (t - 1)) J0.le]
end
end BH
end

-- Module One
def One.Facts : Prop :=
  (Numerics.psd Numerics.«bh_P» fun «p» «q» : ℕ => (Numerics.«lo_q» «p» «q»)) ∧
  True
section
namespace BH
open Finset QM Real
open Numerics (bh_M bh_P lb_n bh_par nu_z nu_x lb_ao0 lb_ao lb_c bh_k psd lo_lam lo_n lo_ph lo_f lo_cl lo_L lo_ao lo_w lo_et lo_y lo_bb lo_h lo_r lo_hb lo_sb lo_jy lo_rg lo_m lo_q)
noncomputable section
theorem lam_pos (a : ℕ) : 0 < lo_lam a := by unfold lo_lam; /-> ⊢ 0 < if a = 0 then 0.6 else 0.15 -/ split_ifs <;> norm_num
theorem nz_pos (a : ℕ) : 0 < nu_z a := by unfold nu_z; /-> ⊢ 0 < ↑(if a = 0 then 4 else 1) -/ split_ifs <;> norm_num
theorem OB0 (f g : TS) : OB 0 0 f g = ∫ x, f.1 x * g.1 x := by simp [OB_eq, opf, opv, mel]
theorem HI0 (f g : TS) : HI (fun x => f.1 x * g.1 x) (OB 0 0 f g) := by
  have := TS_tr f; have := TS_tr g
  --> this✝ : Trial ↑f;  this : Trial ↑g
  exact ⟨by fun_prop, (OB0 f g).symm⟩
theorem HI7 (a : ℕ) (f g : TS) : HI (fun x => 1 / ‖x - nuC a‖ * (f.1 x * g.1 x)) (OB 7 a f g) := by
  have := TS_tr f; have := TS_tr g
  --> this✝ : Trial ↑f;  this : Trial ↑g
  exact ⟨by fun_prop, rfl⟩
theorem HI8 (a : ℕ) (f g : TS) : HI (fun x => 1 / ‖x - nuC a‖ * ‖x - nuC a‖ ^ 2 * (f.1 x * g.1 x)) (OB 8 a f g) := by
  have := TS_tr f; have := TS_tr g
  --> this✝ : Trial ↑f;  this : Trial ↑g
  exact ⟨by fun_prop, rfl⟩
theorem form_kin {v : Space → ℝ} (hv : Weight v) (f : TS) : form₁ v f.1 f.1 = OB 5 0 f f + ∫ x, v x * (f.1 x * f.1 x) := by
  rw [show OB 5 0 f f = form₁ (fun _ => 0) f.1 f.1 from rfl, form₁_eq hv (TS_tr f) (TS_tr f), form₁_eq (by fun_prop) (TS_tr f) (TS_tr f)]
  --> ⊢ ∑ k, (∫ (x : Space), pd (unit k) (↑f) x * pd (unit k) (↑f) x) / 2 + ∫ (x : Space), v x * (↑f x * ↑f x) = (∑ k, (∫ (x : Space), pd (unit k) (↑f) x * pd (unit k) (↑f) x) / 2 + ∫ (x : Space), 0 * (↑f x * ↑f x)) + ∫ (x : Space), v x * (↑f x * ↑f x)
  simp
def hyd (a : ℕ) (q : hydrogenShells (lo_n a)) : TS := ⟨fun x => hydrogenState (5 * nu_z a / 4 / lo_lam a) q.1 (x - nuC a), by
  --> ⊢ (fun x => hydrogenState (5 * nu_z a / 4 / lo_lam a) (↑q) (x - nuC a)) ∈ TS
  have := lam_pos a; have := nz_pos a
  --> this✝ : 0 < lo_lam a;  this : 0 < nu_z a
  have h := trial_hydrogenState (Z := 5 * nu_z a / 4 / lo_lam a) (by positivity) q.2
  --> h : Trial (hydrogenState (5 * nu_z a / 4 / lo_lam a) ↑q)
  show Trial _
  --> ⊢ Trial fun x => hydrogenState (5 * nu_z a / 4 / lo_lam a) (↑q) (x - nuC a)
  fun_prop⟩
theorem centre (a : ℕ) (f z g : TS) (h : ∀ q, OB 0 0 (hyd a q) (f - z) = 0) :
    2 * lo_lam a * OB 5 0 z f + 2 * lo_ph a * OB 0 0 z f - 5 * nu_z a / 2 * OB 0 0 g f -
      (lo_lam a * OB 5 0 z z + 5 * nu_z a * OB 7 a z z + lo_ph a * OB 0 0 z z + 25 * nu_z a / 4 * (OB 8 a g g - OB 0 0 z g - OB 0 0 g z))
      ≤ lo_lam a * OB 5 0 f f - nu_z a * OB 7 a f f + lo_ph a * OB 0 0 f f := by
  have hl := lam_pos a; have hz := nz_pos a
  --> hl : 0 < lo_lam a;  hz : 0 < nu_z a
  obtain ⟨r, rfl⟩ : ∃ r, f = r + z := ⟨f - z, by simp⟩
  --> ⊢ 2 * lo_lam a * ((OB 5 0) z) (r + z) + 2 * lo_ph a * ((OB 0 0) z) (r + z) - 5 * nu_z a / 2 * ((OB 0 0) g) (r + z) - … ≤ lo_lam a * ((OB 5 0) (r + z)) (r + z) - nu_z a * ((OB 7 a) (r + z)) (r + z) + lo_ph a * ((OB 0 0) (r + z)) (r + z)
  simp only [add_sub_cancel_right] at h
  --> h : ∀ (q : ↥(hydrogenShells (lo_n a))), ((OB 0 0) (hyd a q)) r = 0
  have hZ : 0 < 5 * nu_z a / 4 / lo_lam a := by positivity
  have h1 := (TS_tr r).le_form₁ (v := fun x => -(5 * nu_z a / 4 / lo_lam a) / ‖x - nuC a‖) (s := hydrogenShells (lo_n a))
    (u := fun q x => hydrogenState (5 * nu_z a / 4 / lo_lam a) q (x - nuC a)) (by fun_prop) (fun q hq => (TS_tr (hyd a ⟨q, hq⟩)).weight)
    (fun g hg => hydrogen_shells hZ (nuC a) (lo_n a) hg)
  --> h1 : (bohrLevel (5 * nu_z a / 4 / lo_lam a) (lo_n a) * ∫ (x : Space), ↑r x ^ 2) - ∑ a_1 ∈ hydrogenShells (lo_n a), (bohrLevel (5 * nu_z a / 4 / lo_lam a) (lo_n a) - bohrLevel (5 * nu_z a / 4 / lo_lam a) (a_1.2.2 + a_1.1)) * (∫ (x : Space), hydrogenState (5 * nu_z a / 4 / lo_lam a) a_1 (x - nuC a) * ↑r x) ^ 2 ≤ form₁ (fun x => -(5 * nu_z a / 4 / lo_lam a) / ‖x - nuC a‖) ↑r ↑r
  rw [sum_eq_zero (fun q hq => by have := h ⟨q, hq⟩; rw [OB0] at this; simp only [hyd] at this; simp [this]), form_kin (by fun_prop),
    (((HI7 a r r).cmul (-(5 * nu_z a / 4 / lo_lam a))).cg (g := fun x => -(5 * nu_z a / 4 / lo_lam a) / ‖x - nuC a‖ * (r.1 x * r.1 x)) (fun x => by ring) rfl).2] at h1
  --> h1 : … - 0 ≤ ((OB 5 0) r) r + -(5 * nu_z a / 4 / lo_lam a) * ((OB 7 a) r) r
  simp only [sq (r.1 _), ← OB0, bohrLevel] at h1
  --> h1 : -(5 * nu_z a / 4 / lo_lam a / (↑(lo_n a) + 1)) ^ 2 / 2 * ((OB 0 0) r) r - 0 ≤ …
  have h2 : 0 ≤ lo_lam a * OB 5 0 r r - 5 * nu_z a / 4 * OB 7 a r r + lo_ph a * OB 0 0 r r := by
    refine (mul_nonneg hl.le (sub_nonneg.2 h1)).trans_eq ?_
    --> ⊢ lo_lam a * (((OB 5 0) r) r + -(5 * nu_z a / 4 / lo_lam a) * ((OB 7 a) r) r - (-(5 * nu_z a / 4 / lo_lam a / (↑(lo_n a) + 1)) ^ 2 / 2 * ((OB 0 0) r) r - 0)) = …
    simp only [lo_ph]; field_simp; /-> ⊢ lo_lam a * 4 * (lo_lam a * ((OB 5 0) r) r * 4 + -(5 * nu_z a * ((OB 7 a) r) r)) * (↑(lo_n a) + 1) ^ 2 * 2 - (-(5 ^ 2 * nu_z a ^ 2 * ((OB 0 0) r) r) - lo_lam a ^ 2 * 4 ^ 2 * (↑(lo_n a) + 1) ^ 2 * 2 * 0) = lo_lam a * 4 * (↑(lo_n a) + 1) ^ 2 * 2 * (lo_lam a * ((OB 5 0) r) r * 4 - 5 * nu_z a * ((OB 7 a) r) r) + 5 ^ 2 * nu_z a ^ 2 * ((OB 0 0) r) r -/ ring
  have h3 : 0 ≤ OB 7 a (r - (4 : ℝ) • z) (r - (4 : ℝ) • z) := by
    rw [← (HI7 a _ _).2]; /-> ⊢ 0 ≤ ∫ (x : Space), (fun x => 1 / ‖x - nuC a‖ * (↑(r - 4 • z) x * ↑(r - 4 • z) x)) x -/ exact integral_nonneg fun x => mul_nonneg (by positivity) (mul_self_nonneg _)
  have h4 (u v : TS) : 2 * OB 0 0 u v ≤ OB 7 a u u + OB 8 a v v := by
    refine ((HI0 u v).cmul 2).le ((HI7 a u u).add (HI8 a v v)) ((Measure.ae_ne volume (nuC a)).mono fun x hx => ?_)
    --> x : Space;  hx : x ≠ nuC a
    --> ⊢ 2 * (↑u x * ↑v x) ≤ 1 / ‖x - nuC a‖ * (↑u x * ↑u x) + 1 / ‖x - nuC a‖ * ‖x - nuC a‖ ^ 2 * (↑v x * ↑v x)
    have : 0 < ‖x - nuC a‖ := norm_sub_pos_iff.2 hx
    rw [← sub_nonneg]
    --> ⊢ 0 ≤ 1 / ‖x - nuC a‖ * (↑u x * ↑u x) + 1 / ‖x - nuC a‖ * ‖x - nuC a‖ ^ 2 * (↑v x * ↑v x) - 2 * (↑u x * ↑v x)
    refine (show 0 ≤ (u.1 x - ‖x - nuC a‖ * v.1 x) ^ 2 / ‖x - nuC a‖ by positivity).trans_eq ?_
    --> ⊢ (↑u x - ‖x - nuC a‖ * ↑v x) ^ 2 / ‖x - nuC a‖ = …
    field_simp; /-> ⊢ (↑u x - ‖x - nuC a‖ * ↑v x) ^ 2 = ↑u x ^ 2 + ‖x - nuC a‖ ^ 2 * ↑v x ^ 2 - ↑u x * ‖x - nuC a‖ * ↑v x * 2 -/ ring
  have h5 := mul_le_mul_of_nonneg_left (h4 ((4 : ℝ) • z - r) ((5 : ℝ) • g)) hz.le
  --> h5 : nu_z a * (2 * ((OB 0 0) (4 • z - r)) (5 • g)) ≤ nu_z a * (((OB 7 a) (4 • z - r)) (4 • z - r) + ((OB 8 a) (5 • g)) (5 • g))
  simp only [map_add, map_sub, map_smul, LinearMap.add_apply, LinearMap.sub_apply, LinearMap.smul_apply, smul_eq_mul] at h5 ⊢
  --> h5 : nu_z a * (2 * (5 * (4 * ((OB 0 0) z) g - ((OB 0 0) r) g))) ≤ nu_z a * (4 * (4 * ((OB 7 a) z) z - ((OB 7 a) r) z) - (4 * ((OB 7 a) z) r - ((OB 7 a) r) r) + 5 * (5 * ((OB 8 a) g) g))
  --> ⊢ 2 * lo_lam a * (((OB 5 0) z) r + ((OB 5 0) z) z) + 2 * lo_ph a * (((OB 0 0) z) r + ((OB 0 0) z) z) - 5 * nu_z a / 2 * (((OB 0 0) g) r + ((OB 0 0) g) z) - … ≤ lo_lam a * (((OB 5 0) r) r + ((OB 5 0) z) r + (((OB 5 0) r) z + ((OB 5 0) z) z)) - nu_z a * (((OB 7 a) r) r + ((OB 7 a) z) r + (((OB 7 a) r) z + ((OB 7 a) z) z)) + lo_ph a * (((OB 0 0) r) r + ((OB 0 0) z) r + (((OB 0 0) r) z + ((OB 0 0) z) z))
  simp only [OB_comm _ _ z r, OB_comm _ _ g r, OB_comm _ _ g z] at h5 ⊢
  --> h5 : … ≤ nu_z a * (… - (4 * ((OB 7 a) r) z - ((OB 7 a) r) r) + 5 * (5 * ((OB 8 a) g) g))  ⊢ (long)
  linarith
def big (z g z' g' : ℕ → TS) (y y' : TS) : ℝ :=
  10 * (OB 5 0 (∑ a ∈ range 3, lo_lam a • z a) (∑ a ∈ range 3, lo_lam a • z' a) - OB 0 0 y (∑ a ∈ range 3, lo_lam a • z' a) - OB 0 0 (∑ a ∈ range 3, lo_lam a • z a) y' + OB 6 0 y y') +
  ∑ a ∈ range 3, (lo_lam a * OB 5 0 (z a) (z' a) + 5 * nu_z a * OB 7 a (z a) (z' a) + lo_ph a * OB 0 0 (z a) (z' a) + 25 * nu_z a / 4 * (OB 8 a (g a) (g' a) - OB 0 0 (z a) (g' a) - OB 0 0 (g a) (z' a)))
theorem vN_eq (x : Space) : vN x = ∑ a ∈ range 3, -nu_z a * (1 / ‖x - nuC a‖) := by
  simp [vN, nuclei, sum_range_succ, nuC, nu_z, nu_x]; /-> ⊢ -‖x - !₂[1.172, -0.622, 0]‖⁻¹ + -‖x - !₂[9e-2, 2.278, 0]‖⁻¹ + -(4 / ‖x - !₂[-0.316, -0.414, 0]‖) = -‖x - !₂[1.172, -0.622, 0]‖⁻¹ + (-‖x - !₂[9e-2, 2.278, 0]‖⁻¹ + -(4 * ‖x - !₂[-0.316, -0.414, 0]‖⁻¹)) -/ ring
theorem all_centres (f y : TS) (z g : ℕ → TS) (h : ∀ a < 3, ∀ q, OB 0 0 (hyd a q) (f - z a) = 0) :
    2 * OB 0 0 (y - ∑ a ∈ range 3, ((5 * nu_z a / 4) • g a - lo_ph a • z a)) f - big z g z g y y ≤ form₁ vN f.1 f.1 + (∑ a ∈ range 3, lo_ph a) * OB 0 0 f f := by
  have h1 := sum_le_sum fun a (ha : a ∈ range 3) => centre a f (z a) (g a) (h a (mem_range.1 ha))
  have h2 (w : TS) : 2 * OB 0 0 y w - OB 6 0 y y ≤ OB 5 0 w w := by rw [OB0]; /-> ⊢ (2 * ∫ (x : Space), ↑y x * ↑w x) - ((OB 6 0) y) y ≤ ((OB 5 0) w) w -/ exact kin_trial (TS_tr y) (TS_tr w)
  rw [form_kin vN_weight, ((HI.sum (range 3) fun a _ => (HI7 a f f).cmul (-nu_z a)).cg (g := fun x => vN x * (f.1 x * f.1 x)) (fun x => by simp only [vN_eq, sum_mul, mul_assoc]) rfl).2, big]
  have h4 : OB 5 0 (∑ a ∈ range 3, lo_lam a • z a) f = ∑ a ∈ range 3, lo_lam a * OB 5 0 (z a) f := by simp
  generalize ∑ a ∈ range 3, lo_lam a • z a = w at *
  --> w : ↥TS;  h4 : ((OB 5 0) w) f = ∑ a ∈ range 3, lo_lam a * ((OB 5 0) (z a)) f
  --> ⊢ … - (10 * (((OB 5 0) w) w - ((OB 0 0) y) w - ((OB 0 0) w) y + ((OB 6 0) y) y) + ∑ a ∈ range 3, (lo_lam a * ((OB 5 0) (z a)) (z a) + 5 * nu_z a * ((OB 7 a) (z a)) (z a) + lo_ph a * ((OB 0 0) (z a)) (z a) + 25 * nu_z a / 4 * (((OB 8 a) (g a)) (g a) - ((OB 0 0) (z a)) (g a) - ((OB 0 0) (g a)) (z a)))) ≤ ((OB 5 0) f) f + ∑ i ∈ range 3, -nu_z i * ((OB 7 i) f) f + …
  have h3 := h2 ((1 / 10 : ℝ) • f + w)
  --> h3 : 2 * ((OB 0 0) y) ((1 / 10) • f + w) - ((OB 6 0) y) y ≤ ((OB 5 0) ((1 / 10) • f + w)) ((1 / 10) • f + w)
  have h5 : (lo_lam 0 + lo_lam 1 + lo_lam 2) * OB 5 0 f f = 9 / 10 * OB 5 0 f f := by norm_num [lo_lam]
  simp only [sum_range_succ, sum_range_zero, zero_add, map_add, map_sub, map_smul, LinearMap.add_apply, LinearMap.sub_apply, LinearMap.smul_apply, smul_eq_mul] at h1 h3 h4 ⊢
  --> h3 : 2 * (1 / 10 * ((OB 0 0) y) f + ((OB 0 0) y) w) - ((OB 6 0) y) y ≤ 1 / 10 * (1 / 10 * ((OB 5 0) f) f + ((OB 5 0) w) f) + (1 / 10 * ((OB 5 0) f) w + ((OB 5 0) w) w)
  --> h4 : ((OB 5 0) w) f = lo_lam 0 * ((OB 5 0) (z 0)) f + lo_lam 1 * ((OB 5 0) (z 1)) f + lo_lam 2 * ((OB 5 0) (z 2)) f
  --> ⊢ (long)
  linarith [OB_comm 5 0 f w, OB_comm 0 0 y w]
def zf (p a : ℕ) : TS := lo_f a (lo_cl p) • cf 1 p
def gf (p a : ℕ) : TS := cf (3 + a) p
def yf (p : ℕ) : TS := fn (bh_par p) (lo_y p)
theorem fn_add (s u v) : fn s (fun i => u i + v i) = fn s u + fn s v := by simp only [fn, add_smul, sum_add_distrib]
theorem fn_sub (s u v) : fn s (fun i => u i - v i) = fn s u - fn s v := by
  rw [eq_sub_iff_add_eq, ← fn_add]; /-> ⊢ (fn s fun i => u i - v i + v i) = fn s u -/ simp only [sub_add_cancel]
theorem fn_mul (s c u) : fn s (fun i => c * u i) = c • fn s u := by simp only [fn, mul_smul, smul_sum]
theorem fn_sum (s n) (u : ℕ → ℕ → ℝ) : fn s (fun i => ∑ a ∈ range n, u a i) = ∑ a ∈ range n, fn s (u a) := by
  simp only [fn, sum_smul]; /-> ⊢ ∑ x ∈ range (lb_n s), ∑ i ∈ range n, u i x • chi s x = ∑ a ∈ range n, ∑ i ∈ range (lb_n s), u a i • chi s i -/ exact sum_comm
theorem yf_eq (p : ℕ) : yf p = ∑ a ∈ range bh_M, lo_w p a • cf 0 a + ∑ a ∈ range 3, ((5 * nu_z a / 4) • gf p a - lo_ph a • zf p a) := by
  unfold yf lo_y
  --> ⊢ (fn (bh_par p) fun i => ∑ a ∈ range bh_M, lo_w p a * lo_et i a + ∑ a ∈ range 3, (5 * nu_z a / 4 * lb_c (3 + a) p i - lo_ph a * lo_f a (lo_cl p) * lb_c 1 p i)) = …
  simp only [fn_add, fn_sum, fn_sub, fn_mul, lo_et]
  --> ⊢ ∑ x ∈ range bh_M, lo_w p x • fn (bh_par p) (lb_c 0 x) + ∑ x ∈ range 3, ((5 * nu_z x / 4) • fn (bh_par p) (lb_c (3 + x) p) - (lo_ph x * lo_f x (lo_cl p)) • fn (bh_par p) (lb_c 1 p)) = …
  congr 1
  --> ⊢ ∑ x ∈ range bh_M, lo_w p x • fn (bh_par p) (lb_c 0 x) = ∑ a ∈ range bh_M, lo_w p a • cf 0 a
  · refine sum_congr rfl fun a _ => ?_
    --> a : ℕ;  x✝ : a ∈ range bh_M  ⊢ lo_w p a • fn (bh_par p) (lb_c 0 a) = lo_w p a • cf 0 a
    unfold lo_w cf; /-> ⊢ (if bh_par a = bh_par p then lb_c 2 p (Numerics.lb_inf 1 a) else 0) • fn (bh_par p) (lb_c 0 a) = (if bh_par a = bh_par p then lb_c 2 p (Numerics.lb_inf 1 a) else 0) • fn (bh_par a) (lb_c 0 a) -/ split_ifs with h <;> simp [h]
  --> ⊢ ∑ x ∈ range 3, ((5 * nu_z x / 4) • fn (bh_par p) (lb_c (3 + x) p) - (lo_ph x * lo_f x (lo_cl p)) • fn (bh_par p) (lb_c 1 p)) = ∑ a ∈ range 3, ((5 * nu_z a / 4) • gf p a - lo_ph a • zf p a)
  · simp only [gf, zf, cf, mul_smul]
theorem AO.ev0 {B F} (h : AO B 0 F) (p q : ℕ) (u v : ℕ → ℝ) : B (fn (bh_par p) u) (fn (bh_par q) v) =
    if bh_par q = bh_par p then ∑ j ∈ range (lb_n (bh_par p)), (∑ i ∈ range (lo_r p j), u i * F (bh_par p) j i) * v j else 0 := by
  rw [h.ev (par_lt p) (par_lt q), add_zero, Nat.mod_eq_of_lt (par_lt p)]
  --> ⊢ (if bh_par q = bh_par p then ∑ j ∈ range (lb_n (bh_par q)), (∑ i ∈ range (if j < lb_n (bh_par q) then lb_n (bh_par p) else 0), u i * F (bh_par q) j i) * v j else 0) = …
  refine ite_congr rfl (fun h => ?_) (fun _ => rfl)
  --> h : bh_par q = bh_par p
  --> ⊢ ∑ j ∈ range (lb_n (bh_par q)), (∑ i ∈ range (if j < lb_n (bh_par q) then lb_n (bh_par p) else 0), u i * F (bh_par q) j i) * v j = ∑ j ∈ range (lb_n (bh_par p)), (∑ i ∈ range (lo_r p j), u i * F (bh_par p) j i) * v j
  simp only [h, lo_r]
theorem m_eq (p q : ℕ) : lo_m (max p q) (min p q) = big (zf p) (gf p) (zf q) (gf q) (yf p) (yf q) := by
  wlog h : q ≤ p
  --> this : ∀ (p q : ℕ), q ≤ p → lo_m (max p q) (min p q) = big (zf p) (gf p) (zf q) (gf q) (yf p) (yf q)
  --> h : ¬q ≤ p
  · rw [max_comm, min_comm, this q p (by omega)]
    --> ⊢ big (zf q) (gf q) (zf p) (gf p) (yf q) (yf p) = big (zf p) (gf p) (zf q) (gf q) (yf p) (yf q)
    unfold big
    generalize ∑ a ∈ range 3, lo_lam a • zf p a = u
    --> u : ↥TS  ⊢ (long)
    simp only [OB_comm _ _ u, OB_comm _ _ (yf p), OB_comm _ _ (zf p _), OB_comm _ _ (gf p _), sum_range_succ, sum_range_zero]; ring
  --> h : q ≤ p
  rw [max_eq_left h, min_eq_right h]
  --> ⊢ lo_m p q = big (zf p) (gf p) (zf q) (gf q) (yf p) (yf q)
  have hh (p c : ℕ) : fn (bh_par p) (lo_h p c) = (10 * lo_L c) • yf p + ∑ a ∈ range 3, (25 * nu_z a / 4 * lo_f a c) • gf p a := by
    unfold lo_h; simp only [fn_add, fn_sum, fn_mul]; /-> ⊢ (10 * lo_L c) • fn (bh_par p) (lo_y p) + ∑ x ∈ range 3, (25 * nu_z x / 4 * lo_f x c) • fn (bh_par p) (lb_c (3 + x) p) = … -/ rfl
  have A (o a : ℕ) (h : o ≠ 4 := by norm_num) : AO (OB o a) 0 fun t j i => lb_ao0 o a t i j := by simpa [h] using AO_OB o a
  have h1 := (((A 5 0).smul (10 * lo_L (lo_cl p) * lo_L (lo_cl q))).add (AO.sum 3 fun a =>
    ((((A 5 0).smul (lo_lam a)).add ((A 7 a).smul (5 * nu_z a))).add ((A 0 0).smul (lo_ph a))).smul (lo_f a (lo_cl p) * lo_f a (lo_cl q)))).ev0 p q (lb_c 1 p) (lb_c 1 q)
  have h2 := (A 0 0).ev0 q p (lb_c 1 q) (lo_h p (lo_cl q))
  --> h2 : ((OB 0 0) (fn (bh_par q) (lb_c 1 q))) (fn (bh_par p) (lo_h p (lo_cl q))) = if bh_par p = bh_par q then ∑ j ∈ range (lb_n (bh_par q)), (∑ i ∈ range (lo_r q j), lb_c 1 q i * lb_ao0 0 0 (bh_par q) i j) * lo_h p (lo_cl q) j else 0
  have h3 := (A 0 0).ev0 p q (lb_c 1 p) (lo_h q (lo_cl p))
  --> h3 : ((OB 0 0) (fn (bh_par p) (lb_c 1 p))) (fn (bh_par q) (lo_h q (lo_cl p))) = if bh_par q = bh_par p then ∑ j ∈ range (lb_n (bh_par p)), (∑ i ∈ range (lo_r p j), lb_c 1 p i * lb_ao0 0 0 (bh_par p) i j) * lo_h q (lo_cl p) j else 0
  have h4 := (A 6 0).ev0 p q (lo_y p) (lo_y q)
  --> h4 : ((OB 6 0) (fn (bh_par p) (lo_y p))) (fn (bh_par q) (lo_y q)) = if bh_par q = bh_par p then ∑ j ∈ range (lb_n (bh_par p)), (∑ i ∈ range (lo_r p j), lo_y p i * lb_ao0 6 0 (bh_par p) i j) * lo_y q j else 0
  have h5 (a : ℕ) := (A 8 a).ev0 p q (lb_c (3 + a) p) (lb_c (3 + a) q)
  --> h5 : ∀ (a : ℕ), ((OB 8 a) (fn (bh_par p) (lb_c (3 + a) p))) (fn (bh_par q) (lb_c (3 + a) q)) = if bh_par q = bh_par p then ∑ j ∈ range (lb_n (bh_par p)), (∑ i ∈ range (lo_r p j), lb_c (3 + a) p i * lb_ao0 8 a (bh_par p) i j) * lb_c (3 + a) q j else 0
  have hc : bh_M ≤ p ∨ lo_cl q = 3 := by unfold lo_cl; /-> ⊢ bh_M ≤ p ∨ (if q < bh_M then 3 else Numerics.lb_inf 2 q) = 3 -/ split_ifs <;> omega
  simp only [hh, ← cf.eq_1, ← yf.eq_1, ← gf.eq_1, eq_comm (a := bh_par p)] at h1 h2 h3 h4 h5
  --> h2 : ((OB 0 0) (cf 1 q)) ((10 * lo_L (lo_cl q)) • yf p + ∑ a ∈ range 3, (25 * nu_z a / 4 * lo_f a (lo_cl q)) • gf p a) = if bh_par q = bh_par p then … else 0
  --> h3 : ((OB 0 0) (cf 1 p)) ((10 * lo_L (lo_cl p)) • yf q + ∑ a ∈ range 3, (25 * nu_z a / 4 * lo_f a (lo_cl p)) • gf q a) = …
  --> h4 : ((OB 6 0) (yf p)) (yf q) = …;  h5 : ∀ (a : ℕ), ((OB 8 a) (gf p a)) (gf q a) = …
  rw [OB_comm] at h2
  --> h2 : ((OB 0 0) …) (cf 1 q) = …
  simp only [lo_m, h, true_and, lo_hb, hc, if_true, lo_sb, lo_jy, lo_rg, lo_bb, lb_ao, lo_ao, big, zf, Nat.reduceAdd]
  have s3 {M : Type} [AddCommMonoid M] (f : ℕ → M) : ∑ a ∈ range 3, f a = f 0 + f 1 + f 2 := by simp [sum_range_succ]
  simp only [s3, map_add, map_smul, LinearMap.add_apply, LinearMap.smul_apply, smul_eq_mul] at h1 h2 h3 ⊢
  --> h2 : 10 * lo_L (lo_cl q) * ((OB 0 0) (yf p)) (cf 1 q) + (25 * nu_z 0 / 4 * lo_f 0 (lo_cl q) * ((OB 0 0) (gf p 0)) (cf 1 q) + 25 * nu_z 1 / 4 * lo_f 1 (lo_cl q) * ((OB 0 0) (gf p 1)) (cf 1 q) + 25 * nu_z 2 / 4 * lo_f 2 (lo_cl q) * ((OB 0 0) (gf p 2)) (cf 1 q)) = …
  --> h3 : 10 * lo_L (lo_cl p) * ((OB 0 0) (cf 1 p)) (yf q) + (25 * nu_z 0 / 4 * lo_f 0 (lo_cl p) * ((OB 0 0) (cf 1 p)) (gf q 0) + 25 * nu_z 1 / 4 * lo_f 1 (lo_cl p) * ((OB 0 0) (cf 1 p)) (gf q 1) + 25 * nu_z 2 / 4 * lo_f 2 (lo_cl p) * ((OB 0 0) (cf 1 p)) (gf q 2)) = …
  --> ⊢ (long)
  by_cases e : bh_par q = bh_par p
  --> e : bh_par q = bh_par p  ⊢ (long)
  · simp only [if_pos e] at h1 h2 h3 h4 h5 ⊢
    --> h2 : 10 * lo_L (lo_cl q) * ((OB 0 0) (yf p)) (cf 1 q) + (25 * nu_z 0 / 4 * lo_f 0 (lo_cl q) * ((OB 0 0) (gf p 0)) (cf 1 q) + 25 * nu_z 1 / 4 * lo_f 1 (lo_cl q) * ((OB 0 0) (gf p 1)) (cf 1 q) + 25 * nu_z 2 / 4 * lo_f 2 (lo_cl q) * ((OB 0 0) (gf p 2)) (cf 1 q)) = ∑ j ∈ range (lb_n (bh_par q)), (∑ i ∈ range (lo_r q j), lb_c 1 q i * lb_ao0 0 0 (bh_par q) i j) * lo_h p (lo_cl q) j
    --> h3 : 10 * lo_L (lo_cl p) * ((OB 0 0) (cf 1 p)) (yf q) + (25 * nu_z 0 / 4 * lo_f 0 (lo_cl p) * ((OB 0 0) (cf 1 p)) (gf q 0) + 25 * nu_z 1 / 4 * lo_f 1 (lo_cl p) * ((OB 0 0) (cf 1 p)) (gf q 1) + 25 * nu_z 2 / 4 * lo_f 2 (lo_cl p) * ((OB 0 0) (cf 1 p)) (gf q 2)) = ∑ j ∈ range (lb_n (bh_par p)), (∑ i ∈ range (lo_r p j), lb_c 1 p i * lb_ao0 0 0 (bh_par p) i j) * lo_h q (lo_cl p) j
    --> h4 : ((OB 6 0) (yf p)) (yf q) = …;  h5 : ∀ (a : ℕ), ((OB 8 a) (gf p a)) (gf q a) = …  ⊢ (long)
    rw [show lb_n (bh_par q) = lb_n (bh_par p) by rw [e]] at h2
    --> h2 : … = ∑ j ∈ range (lb_n (bh_par p)), …  ⊢ (long)
    rw [← h1, ← h2, ← h3, ← h4, ← h5, ← h5, ← h5]; simp only [lo_L, s3]; ring
  --> e : ¬bh_par q = bh_par p  ⊢ (long)
  · simp only [if_neg e] at h1 h2 h3 h4 h5 ⊢
    --> h2 : 10 * lo_L (lo_cl q) * ((OB 0 0) (yf p)) (cf 1 q) + (25 * nu_z 0 / 4 * lo_f 0 (lo_cl q) * ((OB 0 0) (gf p 0)) (cf 1 q) + 25 * nu_z 1 / 4 * lo_f 1 (lo_cl q) * ((OB 0 0) (gf p 1)) (cf 1 q) + 25 * nu_z 2 / 4 * lo_f 2 (lo_cl q) * ((OB 0 0) (gf p 2)) (cf 1 q)) = 0
    --> h3 : 10 * lo_L (lo_cl p) * ((OB 0 0) (cf 1 p)) (yf q) + (25 * nu_z 0 / 4 * lo_f 0 (lo_cl p) * ((OB 0 0) (cf 1 p)) (gf q 0) + 25 * nu_z 1 / 4 * lo_f 1 (lo_cl p) * ((OB 0 0) (cf 1 p)) (gf q 1) + 25 * nu_z 2 / 4 * lo_f 2 (lo_cl p) * ((OB 0 0) (cf 1 p)) (gf q 2)) = 0
    --> h4 : ((OB 6 0) (yf p)) (yf q) = 0;  h5 : ∀ (a : ℕ), ((OB 8 a) (gf p a)) (gf q a) = 0  ⊢ (long)
    simp only [lo_L, s3] at h1 h2 h3
    --> h2 : 10 * (lo_lam 0 * lo_f 0 (lo_cl q) + lo_lam 1 * lo_f 1 (lo_cl q) + lo_lam 2 * lo_f 2 (lo_cl q)) * ((OB 0 0) (yf p)) (cf 1 q) + … = 0
    --> h3 : 10 * (lo_lam 0 * lo_f 0 (lo_cl p) + lo_lam 1 * lo_f 1 (lo_cl p) + lo_lam 2 * lo_f 2 (lo_cl p)) * ((OB 0 0) (cf 1 p)) (yf q) + … = 0
    --> ⊢ (long)
    simp only [h4, h5]; linarith
theorem quad_bil (n : ℕ) (B : LinearMap.BilinForm ℝ TS) (u v : ℕ → TS) (x : ℕ → ℝ) :
    quad n (fun p q => B (u p) (v q)) x = B (∑ p ∈ range n, x p • u p) (∑ p ∈ range n, x p • v p) := by
  rw [map_sum B, LinearMap.sum_apply]
  --> ⊢ quad n (fun p q => (B (u p)) (v q)) x = ∑ d ∈ range n, (B (x d • u d)) (∑ p ∈ range n, x p • v p)
  simp only [quad, map_sum, map_smul, LinearMap.smul_apply, smul_eq_mul]
  --> ⊢ ∑ x_1 ∈ range n, ∑ x_2 ∈ range n, x x_1 * (B (u x_1)) (v x_2) * x x_2 = ∑ x_1 ∈ range n, ∑ x_2 ∈ range n, x x_2 * (x x_1 * (B (u x_1)) (v x_2))
  exact sum_congr rfl fun _ _ => sum_congr rfl fun _ _ => by ring
theorem sum_cut {m n : ℕ} (h : m ≤ n) (f : ℕ → ℝ) : ∑ i ∈ range n, (if i < m then f i else 0) = ∑ i ∈ range m, f i := by
  rw [← sum_filter]; congr 1; ext i; simp; omega
theorem one_aux (H : One.Facts) (f : TS) (x : ℕ → ℝ) (hx : ∀ a < bh_M, OB 0 0 (cf 0 a) f = x a)
    (h : ∀ a < 3, ∀ q, OB 0 0 (hyd a q) (f - ∑ p ∈ range bh_P, x p • zf p a) = 0) :
    1e-24 * ∑ p ∈ range bh_P, x p ^ 2 + quad bh_M bh_k x ≤ form₁ vN f.1 f.1 + (∑ a ∈ range 3, lo_ph a) * OB 0 0 f f := by
  refine le_trans ?_ (all_centres f (∑ p ∈ range bh_P, x p • yf p) _ (fun a => ∑ p ∈ range bh_P, x p • gf p a) h)
  --> ⊢ … ≤ 2 * ((OB 0 0) (∑ p ∈ range bh_P, x p • yf p - ∑ a ∈ range 3, ((5 * nu_z a / 4) • ∑ p ∈ range bh_P, x p • gf p a - lo_ph a • ∑ p ∈ range bh_P, x p • zf p a))) f - big (fun a => ∑ p ∈ range bh_P, x p • zf p a) (fun a => ∑ p ∈ range bh_P, x p • gf p a) (fun a => ∑ p ∈ range bh_P, x p • zf p a) (fun a => ∑ p ∈ range bh_P, x p • gf p a) (∑ p ∈ range bh_P, x p • yf p) (∑ p ∈ range bh_P, x p • yf p)
  have hP : bh_M ≤ bh_P := Nat.le_add_right _ _
  have h0 : 0 ≤ quad bh_P (fun p q => lo_q p q) x := H.1 x
  simp only [lo_q, quad_add, quad_sub] at h0
  --> h0 : 0 ≤ quad bh_P (fun i j => if j < bh_M then lo_w i j else 0) x + quad bh_P (fun i j => if i < bh_M then lo_w j i else 0) x - quad bh_P (fun i j => if i < bh_M ∧ j < bh_M then bh_k i j else 0) x - quad bh_P (fun i j => lo_m (max i j) (min i j)) x - quad bh_P (fun i j => if i = j then 1e-24 else 0) x
  have h1 : quad bh_P (fun p q => lo_m (max p q) (min p q)) x = big (fun a => ∑ p ∈ range bh_P, x p • zf p a) (fun a => ∑ p ∈ range bh_P, x p • gf p a)
      (fun a => ∑ p ∈ range bh_P, x p • zf p a) (fun a => ∑ p ∈ range bh_P, x p • gf p a) (∑ p ∈ range bh_P, x p • yf p) (∑ p ∈ range bh_P, x p • yf p) := by
    have : ∑ p ∈ range bh_P, x p • ∑ a ∈ range 3, lo_lam a • zf p a = ∑ a ∈ range 3, lo_lam a • ∑ p ∈ range bh_P, x p • zf p a := by
      simp only [smul_sum]; rw [sum_comm]; /-> ⊢ ∑ y ∈ range 3, ∑ x_1 ∈ range bh_P, x x_1 • lo_lam y • zf x_1 y = ∑ x_1 ∈ range 3, ∑ x_2 ∈ range bh_P, lo_lam x_1 • x x_2 • zf x_2 x_1 -/ simp only [smul_comm (x _)]
    simp only [m_eq, big, quad_add, quad_sub, quad_mul, quad_sum, quad_bil, this]
  have h2 : quad bh_P (fun p q => if q < bh_M then lo_w p q else 0) x = OB 0 0 (∑ p ∈ range bh_P, x p • ∑ a ∈ range bh_M, lo_w p a • cf 0 a) f := by
    simp only [quad, mul_ite, ite_mul, mul_zero, zero_mul, sum_cut hP, map_sum, map_smul, LinearMap.sum_apply, LinearMap.smul_apply, smul_eq_mul, mul_sum]
    --> ⊢ ∑ x_1 ∈ range bh_P, ∑ i ∈ range bh_M, x x_1 * lo_w x_1 i * x i = ∑ x_1 ∈ range bh_P, ∑ i ∈ range bh_M, x x_1 * (lo_w x_1 i * ((OB 0 0) (cf 0 i)) f)
    exact sum_congr rfl fun _ _ => sum_congr rfl fun a ha => by rw [hx a (mem_range.1 ha)]; /-> x✝¹ : ℕ;  x✝ : x✝¹ ∈ range bh_P;  a : ℕ;  ha : a ∈ range bh_M  ⊢ x x✝¹ * lo_w x✝¹ a * x a = x x✝¹ * (lo_w x✝¹ a * x a) -/ ring
  have h3 : quad bh_P (fun p q => if p < bh_M then lo_w q p else 0) x = quad bh_P (fun p q => if q < bh_M then lo_w p q else 0) x := by
    unfold quad; rw [sum_comm]; /-> ⊢ ∑ y ∈ range bh_P, ∑ x_1 ∈ range bh_P, x x_1 * … x_1 y * x y = ∑ i ∈ range bh_P, ∑ j ∈ range bh_P, x i * … i j * x j -/ exact sum_congr rfl fun _ _ => sum_congr rfl fun _ _ => by ring
  have h4 : quad bh_P (fun p q => if p < bh_M ∧ q < bh_M then bh_k p q else 0) x = quad bh_M bh_k x := by
    simp only [quad, ite_and, mul_ite, ite_mul, mul_zero, zero_mul, sum_ite_irrel, sum_const_zero, sum_cut hP]
  have h5 (c : ℝ) : quad bh_P (fun p q => if p = q then c else 0) x = c * ∑ p ∈ range bh_P, x p ^ 2 := by
    rw [mul_sum]; /-> ⊢ quad bh_P (fun p q => if p = q then c else 0) x = ∑ i ∈ range bh_P, c * x i ^ 2 -/ exact sum_congr rfl fun a ha => by simp [mem_range.1 ha]; /-> a : ℕ;  ha : a ∈ range bh_P  ⊢ x a * c * x a = c * x a ^ 2 -/ ring
  rw [h1, h3, h2, h4, h5] at h0
  have h6 : ∑ p ∈ range bh_P, x p • yf p - ∑ a ∈ range 3, ((5 * nu_z a / 4) • ∑ p ∈ range bh_P, x p • gf p a - lo_ph a • ∑ p ∈ range bh_P, x p • zf p a)
      = ∑ p ∈ range bh_P, x p • ∑ a ∈ range bh_M, lo_w p a • cf 0 a := by
    simp only [yf_eq, sum_range_succ _ 2, sum_range_succ _ 1, sum_range_one, smul_sum (s := range bh_P), ← sum_sub_distrib, ← sum_add_distrib]
    exact sum_congr rfl fun _ _ => by module
  rw [h6]; norm_num at h0 ⊢; /-> ⊢ 1 / 1000000000000000000000000 * ∑ p ∈ range bh_P, x p ^ 2 + quad bh_M bh_k x ≤ 2 * ∑ x_1 ∈ range bh_P, x x_1 * ∑ x ∈ range bh_M, lo_w x_1 x * ((OB 0 0) (cf 0 x)) f - … -/ linarith
theorem one_body (H : One.Facts) (u : Space → ℝ) (hu : Test u) :
    -(∑ a ∈ range 3, lo_ph a) * (∫ x, u x ^ 2) + quad bh_M bh_k (fun a => ∫ x, orb a x * u x) ≤ form₁ vN u u := by
  let f : TS := ⟨u, hu.trial⟩
  let c (a : ℕ) := OB 0 0 (cf 0 a) f
  let X (p : ℕ) : (Fin 152 → ℝ) →ₗ[ℝ] ℝ := if p < bh_M then c p • LinearMap.proj 0 else LinearMap.proj (Fin.ofNat 152 (p - bh_M + 1))
  let L : (Fin 152 → ℝ) →ₗ[ℝ] ((Σ a : Fin 3, hydrogenShells (lo_n a)) → ℝ) := LinearMap.pi fun q =>
    (OB 0 0 (hyd q.1 q.2)).comp ((LinearMap.proj 0 : (Fin 152 → ℝ) →ₗ[ℝ] ℝ).smulRight f - ∑ p ∈ range bh_P, (X p).smulRight (zf p q.1))
  have hc : Fintype.card (Σ a : Fin 3, hydrogenShells (lo_n a)) = 151 := by
    rw [Fintype.card_sigma]; simp only [Fintype.card_coe]; /-> ⊢ ∑ x, #(hydrogenShells (lo_n ↑x)) = 151 -/ decide +kernel
  obtain ⟨v, hv, v0⟩ := (Submodule.ne_bot_iff _).1 (LinearMap.ker_ne_bot_of_finrank_lt (f := L) (by rw [Module.finrank_pi, Module.finrank_pi, hc]; /-> ⊢ 151 < Fintype.card (Fin 152) -/ simp))
  --> v : Fin 152 → ℝ;  hv : v ∈ L.ker;  v0 : v ≠ 0
  have hX (a : ℕ) (ha : a < bh_M) : X a v = c a * v 0 := by simp [X, ha]
  have h1 := one_aux H (v 0 • f) (fun p => X p v) (fun a ha => by rw [hX a ha, map_smul, smul_eq_mul, mul_comm]) (fun a ha q => by
    --> a : ℕ;  ha : a < 3;  q : ↥(hydrogenShells (lo_n a))
    --> ⊢ ((OB 0 0) (hyd a q)) (v 0 • f - ∑ p ∈ range bh_P, (X p) v • zf p a) = 0
    have := congrFun (LinearMap.mem_ker.1 hv) ⟨⟨a, ha⟩, q⟩
    --> this : L v ⟨⟨a, ha⟩, q⟩ = 0 ⟨⟨a, ha⟩, q⟩
    simpa [L] using this)
  --> h1 : (1e-24 * ∑ p ∈ range bh_P, (X p) v ^ 2 + quad bh_M bh_k fun p => (X p) v) ≤ form₁ vN ↑(v 0 • f) ↑(v 0 • f) + (∑ a ∈ range 3, lo_ph a) * ((OB 0 0) (v 0 • f)) (v 0 • f)
  have h2 : quad bh_M bh_k (fun p => X p v) = v 0 ^ 2 * quad bh_M bh_k (fun a => ∫ x, orb a x * u x) := by
    simp only [quad, mul_sum]
    --> ⊢ ∑ x ∈ range bh_M, ∑ x_1 ∈ range bh_M, (X x) v * bh_k x x_1 * (X x_1) v = ∑ x ∈ range bh_M, ∑ i ∈ range bh_M, v 0 ^ 2 * ((∫ (x_1 : Space), orb x x_1 * u x_1) * bh_k x i * ∫ (x : Space), orb i x * u x)
    exact sum_congr rfl fun a ha => sum_congr rfl fun b hb => by rw [hX a (mem_range.1 ha), hX b (mem_range.1 hb)]; simp only [c, OB0, orb, f]; /-> a : ℕ;  ha : a ∈ range bh_M;  b : ℕ;  hb : b ∈ range bh_M  ⊢ (∫ (x : Space), ↑(cf 0 a) x * u x) * v 0 * bh_k a b * ((∫ (x : Space), ↑(cf 0 b) x * u x) * v 0) = v 0 ^ 2 * ((∫ (x : Space), ↑(cf 0 a) x * u x) * bh_k a b * ∫ (x : Space), ↑(cf 0 b) x * u x) -/ ring
  have h3 : form₁ vN (v 0 • f).1 (v 0 • f).1 = v 0 ^ 2 * form₁ vN u u := by
    have := form₁_sum_sum vN_weight (range 1) (range 1) (fun _ => v 0) (fun _ => v 0) (u := fun _ => u) (w := fun _ => u) (fun _ _ => hu.trial) (fun _ _ => hu.trial)
    --> this : (form₁ vN (fun x => ∑ i ∈ range 1, v 0 * u x) fun x => ∑ j ∈ range 1, v 0 * u x) = ∑ i ∈ range 1, ∑ j ∈ range 1, v 0 * form₁ vN u u * v 0
    simp only [sum_range_one] at this
    --> this : (form₁ vN (fun x => v 0 * u x) fun x => v 0 * u x) = v 0 * form₁ vN u u * v 0
    exact this.trans (by ring)
  have h4 : OB 0 0 (v 0 • f) (v 0 • f) = v 0 ^ 2 * ∫ x, u x ^ 2 := by
    simp only [map_smul, LinearMap.smul_apply, smul_eq_mul]; simp only [OB0, sq, f]; /-> ⊢ v 0 * (v 0 * ∫ (x : Space), u x * u x) = v 0 * v 0 * ∫ (x : Space), u x * u x -/ ring
  rw [h2, h3, h4] at h1
  --> h1 : (… + v 0 ^ 2 * quad bh_M bh_k fun a => ∫ (x : Space), orb a x * u x) ≤ v 0 ^ 2 * form₁ vN u u + (∑ a ∈ range 3, lo_ph a) * (v 0 ^ 2 * ∫ (x : Space), u x ^ 2)
  have h5 : 0 ≤ ∑ p ∈ range bh_P, X p v ^ 2 := by positivity
  by_cases t : v 0 = 0
  --> t : v 0 = 0
  · exfalso; apply v0; ext i
    --> i : Fin 152  ⊢ v i = 0 i
    by_cases i0 : i = 0
    --> i0 : i = 0
    · rw [i0, t]; /-> ⊢ 0 = 0 0 -/ rfl
    --> i0 : ¬i = 0
    have i1 : i.1 ≠ 0 := fun h => i0 (Fin.ext h)
    rw [t] at h1
    --> h1 : (… + 0 ^ 2 * …) ≤ 0 ^ 2 * form₁ vN u u + (∑ a ∈ range 3, lo_ph a) * (0 ^ 2 * ∫ (x : Space), u x ^ 2)
    have := (sum_eq_zero_iff_of_nonneg fun p _ => sq_nonneg (X p v)).1 (le_antisymm (by linarith) h5) (bh_M + i.1 - 1) (mem_range.2 (by unfold bh_P; /-> ⊢ bh_M + ↑i - 1 < bh_M + 151 -/ omega))
    --> this : (X (bh_M + ↑i - 1)) v ^ 2 = 0
    simp only [X, if_neg (show ¬ bh_M + i.1 - 1 < bh_M by omega), show bh_M + i.1 - 1 - bh_M + 1 = i.1 by omega] at this
    --> this : (LinearMap.proj (Fin.ofNat 152 ↑i)) v ^ 2 = 0
    simpa using this
  --> t : ¬v 0 = 0
  · refine le_of_mul_le_mul_left ?_ (show 0 < v 0 ^ 2 by positivity)
    --> ⊢ v 0 ^ 2 * … ≤ v 0 ^ 2 * form₁ vN u u
    linarith
end
end BH
end

-- Module Frame
section
namespace BH
open Finset QM QM.Modes Filter Topology Function
section
variable {κ ι X Y : Type*} [MeasurableSpace X] [MeasurableSpace Y] {μ : Measure X} {ν : Measure Y}
theorem fub [SFinite μ] [SFinite ν] {u : X → ℝ} {v : Y → ℝ} {F : X × Y → ℝ} (hu : MemLp u 2 μ) (hv : MemLp v 2 ν)
    (hF : MemLp F 2 (μ.prod ν)) :
    ∫ p, u p.1 * v p.2 * F p ∂μ.prod ν = ∫ y, v y * ∫ x, u x * F (x, y) ∂μ ∂ν := by
  rw [integral_prod_symm _ (Modes.integrable_mul (memLp_prod hu hv) hF)]
  --> ⊢ ∫ (y : Y), ∫ (x : X), u (x, y).1 * v (x, y).2 * F (x, y) ∂μ ∂ν = …
  congr 1; ext y
  --> y : Y  ⊢ ∫ (x : X), u (x, y).1 * v (x, y).2 * F (x, y) ∂μ = v y * ∫ (x : X), u x * F (x, y) ∂μ
  rw [← integral_const_mul]; congr 1; ext x; /-> x : X  ⊢ u (x, y).1 * v (x, y).2 * F (x, y) = v y * (u x * F (x, y)) -/ ring

theorem int_lin_sq {f g : X → ℝ} (hf : MemLp f 2 μ) (hg : MemLp g 2 μ) :
    ∫ x, (f x - g x) ^ 2 ∂μ = ∫ x, f x ^ 2 ∂μ + ∫ x, g x ^ 2 ∂μ - 2 * ∫ x, f x * g x ∂μ := by
  rw [← integral_const_mul, ← integral_add hf.integrable_sq hg.integrable_sq, ← integral_sub]
  --> ⊢ ∫ (x : X), (f x - g x) ^ 2 ∂μ = ∫ (a : X), f a ^ 2 + g a ^ 2 - 2 * (f a * g a) ∂μ
  · congr 1; ext x; /-> x : X  ⊢ (f x - g x) ^ 2 = f x ^ 2 + g x ^ 2 - 2 * (f x * g x) -/ ring
  --> ⊢ Integrable (fun a => f a ^ 2 + g a ^ 2) μ
  · exact hf.integrable_sq.add hg.integrable_sq
  --> ⊢ Integrable (fun a => 2 * (f a * g a)) μ
  · exact (Modes.integrable_mul hf hg).const_mul 2

theorem polar {e : κ → X → ℝ} (he : Parseval μ e) {f g : X → ℝ} (hf : MemLp f 2 μ) (hg : MemLp g 2 μ) :
    HasSum (fun m => (∫ x, e m x * f x ∂μ) * ∫ x, e m x * g x ∂μ) (∫ x, f x * g x ∂μ) := by
  have h := (((he.hasSum f hf).add (he.hasSum g hg)).sub (he.hasSum (fun x => f x - g x) (hf.sub hg))).div_const 2
  --> h : HasSum (fun i => ((∫ (x : X), e i x * f x ∂μ) ^ 2 + (∫ (x : X), e i x * g x ∂μ) ^ 2 - (∫ (x : X), e i x * (f x - g x) ∂μ) ^ 2) / 2) ((∫ (x : X), f x ^ 2 ∂μ + ∫ (x : X), g x ^ 2 ∂μ - ∫ (x : X), (f x - g x) ^ 2 ∂μ) / 2)
  rw [int_lin_sq hf hg] at h
  --> h : HasSum … ((… - (∫ (x : X), f x ^ 2 ∂μ + ∫ (x : X), g x ^ 2 ∂μ - 2 * ∫ (x : X), f x * g x ∂μ)) / 2)
  convert! h using 1
  --> ⊢ … = fun i => ((∫ (x : X), e i x * f x ∂μ) ^ 2 + (∫ (x : X), e i x * g x ∂μ) ^ 2 - (∫ (x : X), e i x * (f x - g x) ∂μ) ^ 2) / 2
  · ext m
    --> m : κ
    --> ⊢ … = ((∫ (x : X), e m x * f x ∂μ) ^ 2 + (∫ (x : X), e m x * g x ∂μ) ^ 2 - (∫ (x : X), e m x * (f x - g x) ∂μ) ^ 2) / 2
    simp only [mul_sub]
    --> ⊢ … = (… - (∫ (x : X), e m x * f x - e m x * g x ∂μ) ^ 2) / 2
    rw [integral_sub (Modes.integrable_mul (he.memLp m) hf) (Modes.integrable_mul (he.memLp m) hg)]
    --> ⊢ … = (… - (∫ (a : X), e m a * f a ∂μ - ∫ (a : X), e m a * g a ∂μ) ^ 2) / 2
    ring
  --> ⊢ ∫ (x : X), f x * g x ∂μ = (∫ (x : X), f x ^ 2 ∂μ + ∫ (x : X), g x ^ 2 ∂μ - (∫ (x : X), f x ^ 2 ∂μ + ∫ (x : X), g x ^ 2 ∂μ - 2 * ∫ (x : X), f x * g x ∂μ)) / 2
  · ring

theorem spect [SFinite μ] [SFinite ν] {e : κ → X → ℝ} (he : Parseval μ e) (s : Finset κ) {y : κ → Y → ℝ}
    (hy : ∀ m, MemLp (y m) 2 ν) {F : X × Y → ℝ} (hF : MemLp F 2 (μ.prod ν)) :
    ∑ m ∈ s, (2 * ∫ p, e m p.1 * y m p.2 * F p ∂μ.prod ν - ∫ z, y m z ^ 2 ∂ν) ≤ ∫ p, F p ^ 2 ∂μ.prod ν := by
  have hU := memLp_partial he hF
  --> hU : ∀ (m : κ), MemLp (fun y => ∫ (x : X), e m x * F (x, y) ∂μ) 2 ν
  calc _ ≤ ∑ m ∈ s, ∫ z, (∫ x, e m x * F (x, z) ∂μ) ^ 2 ∂ν := by
        refine sum_le_sum fun m _ => ?_
        --> m : κ;  x✝ : m ∈ s  ⊢ … - ∫ (z : Y), y m z ^ 2 ∂ν ≤ …
        rw [fub (he.memLp m) (hy m) hF]
        --> ⊢ 2 * ∫ (y_1 : Y), y m y_1 * ∫ (x : X), e m x * F (x, y_1) ∂μ ∂ν - ∫ (z : Y), y m z ^ 2 ∂ν ≤ …
        have := int_lin_sq (hy m) (hU m)
        --> this : ∫ (x : Y), (y m x - ∫ (x_1 : X), e m x_1 * F (x_1, x) ∂μ) ^ 2 ∂ν = ∫ (x : Y), y m x ^ 2 ∂ν + ∫ (x : Y), (∫ (x_1 : X), e m x_1 * F (x_1, x) ∂μ) ^ 2 ∂ν - 2 * ∫ (x : Y), y m x * ∫ (x_1 : X), e m x_1 * F (x_1, x) ∂μ ∂ν
        have h0 : 0 ≤ ∫ z, (y m z - ∫ x, e m x * F (x, z) ∂μ) ^ 2 ∂ν := integral_nonneg fun _ => sq_nonneg _
        linarith
    _ ≤ _ := by
        rw [← integral_finsetSum _ fun m _ => (hU m).integrable_sq, integral_prod_symm _ hF.integrable_sq]
        --> ⊢ ∫ (a : Y), ∑ i ∈ s, (∫ (x : X), e i x * F (x, a) ∂μ) ^ 2 ∂ν ≤ ∫ (y : Y), ∫ (x : X), F (x, y) ^ 2 ∂μ ∂ν
        refine integral_mono_ae (integrable_finsetSum _ fun m _ => (hU m).integrable_sq)
          hF.integrable_sq.integral_prod_right ?_
        --> ⊢ (fun a => ∑ i ∈ s, (∫ (x : X), e i x * F (x, a) ∂μ) ^ 2) ≤ᵐ[ν] fun y => ∫ (x : X), F (x, y) ^ 2 ∂μ
        filter_upwards [hasSum_slice he hF] with z hz
        --> z : Y;  hz : HasSum (fun m => (∫ (x : X), e m x * F (x, z) ∂μ) ^ 2) (∫ (x : X), F (x, z) ^ 2 ∂μ)
        --> ⊢ ∑ i ∈ s, (∫ (x : X), e i x * F (x, z) ∂μ) ^ 2 ≤ ∫ (x : X), F (x, z) ^ 2 ∂μ
        exact sum_le_hasSum s (fun _ _ => sq_nonneg _) hz
end

theorem exists_basis : ∃ h : ℕ → Space → ℝ, Parseval volume h := by
  have h := parseval_pi (D := 3) (μ := fun _ => volume) fun _ => parseval_oscillatorMode one_pos 0
  --> h : Parseval (Measure.pi fun x => volume) fun m x => ∏ k, oscillatorMode 1 0 (m k) (x k)
  obtain ⟨σ⟩ : Nonempty (ℕ ≃ (Fin 3 → ℕ)) := nonempty_equiv_of_countable
  exact ⟨_, parseval_comp h (EuclideanSpace.volume_preserving_symm_measurableEquiv_toLp (Fin 3)) σ⟩

theorem exists_frame {M : ℕ} {e : ℕ → Space → ℝ} (he : ∀ a, MemLp (e a) 2 volume)
    (hG : ∀ x, quad M (fun a b => ∫ y, e a y * e b y) x ≤ ∑ a ∈ range M, x a ^ 2) :
    ∃ f : ℕ → Space → ℝ, Parseval volume f ∧ ∀ a < M, f a = e a := by
  obtain ⟨h, hh⟩ := exists_basis
  --> h : ℕ → Space → ℝ;  hh : Parseval volume h
  have qe (x : ℕ → ℝ) : quad M (fun a b => (if a = b then 1 else 0) - ∫ y, e a y * e b y) x =
      ∑ a ∈ range M, x a ^ 2 - quad M (fun a b => ∫ y, e a y * e b y) x := by
    simp only [quad, mul_sub, sub_mul, sum_sub_distrib]
    --> ⊢ ∑ x_1 ∈ range M, ∑ x_2 ∈ range M, (x x_1 * if x_1 = x_2 then 1 else 0) * x x_2 - ∑ x_1 ∈ range M, ∑ x_2 ∈ range M, (x x_1 * ∫ (y : Space), e x_1 y * e x_2 y) * x x_2 = ∑ a ∈ range M, x a ^ 2 - ∑ x_1 ∈ range M, ∑ x_2 ∈ range M, (x x_1 * ∫ (y : Space), e x_1 y * e x_2 y) * x x_2
    congr 1
    --> ⊢ ∑ x_1 ∈ range M, ∑ x_2 ∈ range M, (x x_1 * if x_1 = x_2 then 1 else 0) * x x_2 = ∑ a ∈ range M, x a ^ 2
    refine sum_congr rfl fun a ha => ?_
    --> a : ℕ;  ha : a ∈ range M  ⊢ ∑ x_1 ∈ range M, (x a * if a = x_1 then 1 else 0) * x x_1 = x a ^ 2
    simp [mem_range.1 ha, sq]
  obtain ⟨L, hL⟩ := psd_factor (n := M) (A := fun a b => (if a = b then 1 else 0) - ∫ y, e a y * e b y)
    (fun x => by have := hG x; change 0 ≤ quad _ _ _; rw [qe]; linarith) (by intros; /-> a✝¹ : i✝ < M;  a✝ : j✝ < M  ⊢ (if i✝ = j✝ then 1 else 0) - ∫ (y : Space), e i✝ y * e j✝ y = (if j✝ = i✝ then 1 else 0) - ∫ (y : Space), e j✝ y * e i✝ y -/ simp only [eq_comm, mul_comm])
  --> L : ℕ → Fin M → ℝ
  --> hL : ∀ i < M, ∀ j < M, (if i = j then 1 else 0) - ∫ (y : Space), e i y * e j y = ∑ a, L i a * L j a
  have hc (c : ℕ → ℝ) : MemLp (fun x => ∑ i ∈ range M, c i * e i x) 2 volume :=
    memLp_finsetSum _ fun i _ => (he i).const_mul _
  have lin (c : ℕ → ℝ) {g : Space → ℝ} (hg : MemLp g 2 volume) :
      ∫ x, (∑ i ∈ range M, c i * e i x) * g x = ∑ i ∈ range M, c i * ∫ x, e i x * g x := by
    simp only [sum_mul, mul_assoc]
    --> ⊢ ∫ (x : Space), ∑ x_1 ∈ range M, c x_1 * (e x_1 x * g x) = ∑ i ∈ range M, c i * ∫ (x : Space), e i x * g x
    rw [integral_finsetSum _ fun i _ => (Modes.integrable_mul (he i) hg).const_mul _]
    --> ⊢ ∑ i ∈ range M, ∫ (a : Space), c i * (e i a * g a) = ∑ i ∈ range M, c i * ∫ (x : Space), e i x * g x
    simp only [integral_const_mul]
  let L' (i a : ℕ) : ℝ := if h : a < M then L i ⟨a, h⟩ else 0
  refine ⟨fun a => if a < M then e a else if a < M + M then fun x => ∑ i ∈ range M, L' i (a - M) * e i x
    else fun x => h (a - (M + M)) x - ∑ i ∈ range M, (∫ y, e i y * h (a - (M + M)) y) * e i x, ⟨fun a => ?_, fun g hg => ?_⟩,
    fun a ha => if_pos ha⟩
  --> a : ℕ
  --> ⊢ MemLp (if a < M then e a else if a < M + M then fun x => ∑ i ∈ range M, L' i (a - M) * e i x else fun x => h (a - (M + M)) x - ∑ i ∈ range M, (∫ (y : Space), e i y * h (a - (M + M)) y) * e i x) 2 volume
  · split_ifs
    --> h✝ : a < M  ⊢ MemLp (e a) 2 volume
    exacts [he a, hc _, (hh.memLp _).sub (hc _)]
  --> g : Space → ℝ;  hg : MemLp g 2 volume
  --> ⊢ HasSum (fun m => (∫ (x : Space), (if m < M then e m else if m < M + M then fun x => ∑ i ∈ range M, L' i (m - M) * e i x else fun x => h (m - (M + M)) x - ∑ i ∈ range M, (∫ (y : Space), e i y * h (m - (M + M)) y) * e i x) x * g x) ^ 2) (∫ (x : Space), g x ^ 2)
  set c : ℕ → ℝ := fun i => ∫ x, e i x * g x with hcd
  rw [← hasSum_nat_add_iff' (M + M)]
  convert! hh.hasSum (fun x => g x - ∑ i ∈ range M, c i * e i x) (hg.sub (hc c)) using 1
  --> ⊢ (fun n => (∫ (x : Space), (if n + (M + M) < M then e (n + (M + M)) else if n + (M + M) < M + M then fun x => ∑ i ∈ range M, L' i (n + (M + M) - M) * e i x else fun x => h (n + (M + M) - (M + M)) x - ∑ i ∈ range M, (∫ (y : Space), e i y * h (n + (M + M) - (M + M)) y) * e i x) x * g x) ^ 2) = fun m => (∫ (x : Space), h m x * (g x - ∑ i ∈ range M, c i * e i x)) ^ 2
  · ext n
    --> n : ℕ  ⊢ … = (∫ (x : Space), h n x * (g x - ∑ i ∈ range M, c i * e i x)) ^ 2
    rw [if_neg (by omega), if_neg (by omega), Nat.add_sub_cancel]
    --> ⊢ (∫ (x : Space), (h n x - ∑ i ∈ range M, (∫ (y : Space), e i y * h n y) * e i x) * g x) ^ 2 = …
    simp only [sub_mul, mul_sub]
    --> ⊢ (∫ (x : Space), h n x * g x - (∑ i ∈ range M, …) * g x) ^ 2 = (∫ (x : Space), h n x * g x - h n x * ∑ i ∈ range M, c i * e i x) ^ 2
    rw [integral_sub (Modes.integrable_mul (hh.memLp n) hg) (Modes.integrable_mul (hc _) hg),
      integral_sub (Modes.integrable_mul (hh.memLp n) hg) (Modes.integrable_mul (hh.memLp n) (hc _)), lin _ hg]
    --> ⊢ ((∫ (a : Space), h n a * g a) - ∑ i ∈ range M, (∫ (y : Space), e i y * h n y) * ∫ (x : Space), e i x * g x) ^ 2 = ((∫ (a : Space), h n a * g a) - ∫ (a : Space), h n a * ∑ i ∈ range M, c i * e i a) ^ 2
    simp only [mul_comm (h n _) (Finset.sum _ _)]
    --> ⊢ … = ((∫ (a : Space), h n a * g a) - ∫ (a : Space), (∑ i ∈ range M, c i * e i a) * h n a) ^ 2
    rw [lin _ (hh.memLp n)]
    --> ⊢ … = ((∫ (a : Space), h n a * g a) - ∑ i ∈ range M, c i * ∫ (x : Space), e i x * h n x) ^ 2
    simp only [mul_comm (c _)]; /-> ⊢ … = ((∫ (a : Space), h n a * g a) - ∑ x ∈ range M, (∫ (x_1 : Space), e x x_1 * h n x_1) * c x) ^ 2 -/ rfl
  --> ⊢ (∫ (x : Space), g x ^ 2) - ∑ i ∈ range (M + M), (∫ (x : Space), (if i < M then e i else if i < M + M then fun x => ∑ i_1 ∈ range M, L' i_1 (i - M) * e i_1 x else fun x => h (i - (M + M)) x - ∑ i_1 ∈ range M, (∫ (y : Space), e i_1 y * h (i - (M + M)) y) * e i_1 x) x * g x) ^ 2 = ∫ (x : Space), (g x - ∑ i ∈ range M, c i * e i x) ^ 2
  · rw [int_lin_sq hg (hc c), sum_range_add]
    rw [sum_congr rfl (g := fun a => c a ^ 2) fun a ha => by rw [if_pos (mem_range.1 ha)]]
    rw [sum_congr rfl (f := fun a => (∫ x, (ite (M + a < M) _ _ : Space → ℝ) x * g x) ^ 2) (g := fun a => (∑ i ∈ range M, L' i a * c i) ^ 2) fun a ha => by
      --> a : ℕ;  ha : a ∈ range M
      --> ⊢ (∫ (x : Space), (if M + a < M then e (M + a) else if M + a < M + M then fun x => ∑ i ∈ range M, L' i (M + a - M) * e i x else fun x => h (M + a - (M + M)) x - ∑ i ∈ range M, (∫ (y : Space), e i y * h (M + a - (M + M)) y) * e i x) x * g x) ^ 2 = (∑ i ∈ range M, L' i a * c i) ^ 2
      have := mem_range.1 ha
      --> this : a < M
      rw [if_neg (by omega), if_pos (by omega), Nat.add_sub_cancel_left, lin _ hg]]
    --> ⊢ (∫ (x : Space), g x ^ 2) - (∑ a ∈ range M, c a ^ 2 + ∑ a ∈ range M, (∑ i ∈ range M, L' i a * c i) ^ 2) = ((∫ (x : Space), g x ^ 2) + ∫ (x : Space), (∑ i ∈ range M, c i * e i x) ^ 2) - 2 * ∫ (x : Space), g x * ∑ i ∈ range M, c i * e i x
    have h1 : ∑ a ∈ range M, (∑ i ∈ range M, L' i a * c i) ^ 2 =
        ∑ a ∈ range M, c a ^ 2 - quad M (fun a b => ∫ y, e a y * e b y) c := by
      rw [← qe, quad]
      --> ⊢ … = ∑ i ∈ range M, ∑ j ∈ range M, c i * ((if i = j then 1 else 0) - ∫ (y : Space), e i y * e j y) * c j
      simp only [sq, sum_mul_sum]
      --> ⊢ ∑ x ∈ range M, ∑ i ∈ range M, ∑ j ∈ range M, L' i x * c i * (L' j x * c j) = …
      rw [sum_comm]; refine sum_congr rfl fun i hi => ?_
      --> i : ℕ;  hi : i ∈ range M  ⊢ ∑ x ∈ range M, … = …
      rw [sum_comm]; refine sum_congr rfl fun j hj => ?_
      --> j : ℕ;  hj : j ∈ range M  ⊢ ∑ x ∈ range M, L' i x * c i * (L' j x * c j) = …
      rw [hL i (mem_range.1 hi) j (mem_range.1 hj), sum_range, mul_sum, sum_mul]
      --> ⊢ ∑ i_1, L' i ↑i_1 * c i * (L' j ↑i_1 * c j) = ∑ i_1, c i * (L i i_1 * L j i_1) * c j
      refine sum_congr rfl fun a _ => ?_
      --> a : Fin M;  x✝ : a ∈ univ  ⊢ L' i ↑a * c i * (L' j ↑a * c j) = c i * (L i a * L j a) * c j
      simp [L']; /-> ⊢ L i a * c i * (L j a * c j) = c i * (L i a * L j a) * c j -/ ring
    have h2 : ∫ x, g x * ∑ i ∈ range M, c i * e i x = ∑ a ∈ range M, c a ^ 2 := by
      simp only [mul_comm (g _)]; rw [lin _ hg]; simp only [sq]; /-> ⊢ ∑ i ∈ range M, c i * ∫ (x : Space), e i x * g x = ∑ x ∈ range M, c x * c x -/ rfl
    have h3 : ∫ x, (∑ i ∈ range M, c i * e i x) ^ 2 = quad M (fun a b => ∫ y, e a y * e b y) c := by
      simp only [sq]; rw [lin _ (hc c)]
      --> ⊢ ∑ i ∈ range M, c i * ∫ (x : Space), e i x * ∑ i ∈ range M, c i * e i x = …
      refine sum_congr rfl fun i _ => ?_
      --> i : ℕ;  x✝ : i ∈ range M  ⊢ … = ∑ j ∈ range M, c i * … i j * c j
      simp only [mul_comm (e i _)]
      --> ⊢ c i * ∫ (x : Space), (∑ i ∈ range M, c i * e i x) * e i x = ∑ x ∈ range M, (c i * ∫ (y : Space), e x y * e i y) * c x
      rw [lin _ (he i), mul_sum]
      --> ⊢ ∑ i_1 ∈ range M, c i * (c i_1 * ∫ (x : Space), e i_1 x * e i x) = …
      exact sum_congr rfl fun j _ => by ring
    rw [h1, h2, h3]; /-> ⊢ (∫ (x : Space), g x ^ 2) - (∑ a ∈ range M, c a ^ 2 + (∑ a ∈ range M, c a ^ 2 - quad M (fun a b => ∫ (y : Space), e a y * e b y) c)) = (∫ (x : Space), g x ^ 2) + quad M (fun a b => ∫ (y : Space), e a y * e b y) c - 2 * ∑ a ∈ range M, c a ^ 2 -/ ring

abbrev S2 := Space × Space
noncomputable def T1 : Space × Space × S2 ≃ᵐ Config 4 :=
  ((MeasurableEquiv.piFinSuccAbove (fun _ : Fin 4 => Space) 0).trans ((MeasurableEquiv.refl _).prodCongr
    ((MeasurableEquiv.piFinSuccAbove (fun _ : Fin 3 => Space) 0).trans ((MeasurableEquiv.refl _).prodCongr
      MeasurableEquiv.finTwoArrow)))).symm
theorem T1_symm (x : Config 4) : T1.symm x = (x 0, x 1, x 2, x 3) := rfl
theorem T1_apply (p : Space × Space × S2) : T1 p = ![p.1, p.2.1, p.2.2.1, p.2.2.2] :=
  T1.symm.injective (by rw [T1.symm_apply_apply, T1_symm]; /-> ⊢ p = (![p.1, p.2.1, p.2.2.1, p.2.2.2] 0, ![p.1, p.2.1, p.2.2.1, p.2.2.2] 1, ![p.1, p.2.1, p.2.2.1, p.2.2.2] 2, ![p.1, p.2.1, p.2.2.1, p.2.2.2] 3) -/ rfl)
theorem T1_mp : MeasurePreserving T1 volume volume := by
  refine MeasurePreserving.symm _ ?_
  --> ⊢ MeasurePreserving (⇑((MeasurableEquiv.piFinSuccAbove (fun x => Space) 0).trans ((MeasurableEquiv.refl Space).prodCongr ((MeasurableEquiv.piFinSuccAbove (fun x => Space) 0).trans ((MeasurableEquiv.refl Space).prodCongr MeasurableEquiv.finTwoArrow))))) volume volume
  exact (volume_preserving_piFinSuccAbove (fun _ : Fin 4 => Space) 0).trans ((MeasurePreserving.id volume).prod
    (((MeasurePreserving.id volume).prod (volume_preserving_finTwoArrow Space)).comp
      (volume_preserving_piFinSuccAbove (fun _ : Fin 3 => Space) 0)))
noncomputable def T2 : S2 × S2 ≃ᵐ Config 4 := MeasurableEquiv.prodAssoc.trans T1
theorem T2_apply (p : S2 × S2) : T2 p = ![p.1.1, p.1.2, p.2.1, p.2.2] := T1_apply _
theorem T2_mp : MeasurePreserving T2 volume volume := volume_preserving_prodAssoc.trans T1_mp

noncomputable def coef (f : ℕ → Space → ℝ) (ψ : Config 4 → ℝ) : Ten := fun a b c d =>
  ∫ x, f a (x 0) * (f b (x 1) * (f c (x 2) * f d (x 3))) * ψ x

variable {f : ℕ → Space → ℝ} {ψ : Config 4 → ℝ}

theorem coef_anti (h : Pauli 4 ψ) : Anti (coef f ψ) := by
  refine ⟨fun a b c d => ?_, fun a b c d => ?_, fun a b c d => ?_⟩ <;> unfold coef
  --> a b c d : ℕ
  --> ⊢ ∫ (x : Config 4), f b (x 0) * (f a (x 1) * (f c (x 2) * f d (x 3))) * ψ x = -∫ (x : Config 4), f a (x 0) * (f b (x 1) * (f c (x 2) * f d (x 3))) * ψ x
  · rw [← integral_relabel (Equiv.swap 0 1), ← integral_neg]
    --> ⊢ ∫ (x : Config 4), f b ((x ∘ ⇑(Equiv.swap 0 1)) 0) * (f a ((x ∘ ⇑(Equiv.swap 0 1)) 1) * (f c ((x ∘ ⇑(Equiv.swap 0 1)) 2) * f d ((x ∘ ⇑(Equiv.swap 0 1)) 3))) * ψ (x ∘ ⇑(Equiv.swap 0 1)) = ∫ (a_1 : Config 4), -(f a (a_1 0) * (f b (a_1 1) * (f c (a_1 2) * f d (a_1 3))) * ψ a_1)
    congr 1; ext x; rw [h 0 1 (by decide) (by decide)]; simp [Equiv.swap_apply_def]; ring_nf; /-> x : Config 4  ⊢ True ∨ ψ x = 0 -/ simp
  --> a b c d : ℕ
  --> ⊢ ∫ (x : Config 4), f a (x 0) * (f c (x 1) * (f b (x 2) * f d (x 3))) * ψ x = -∫ (x : Config 4), f a (x 0) * (f b (x 1) * (f c (x 2) * f d (x 3))) * ψ x
  · rw [← integral_relabel (Equiv.swap 1 2), ← integral_neg]
    --> ⊢ ∫ (x : Config 4), f a ((x ∘ ⇑(Equiv.swap 1 2)) 0) * (f c ((x ∘ ⇑(Equiv.swap 1 2)) 1) * (f b ((x ∘ ⇑(Equiv.swap 1 2)) 2) * f d ((x ∘ ⇑(Equiv.swap 1 2)) 3))) * ψ (x ∘ ⇑(Equiv.swap 1 2)) = ∫ (a_1 : Config 4), -(f a (a_1 0) * (f b (a_1 1) * (f c (a_1 2) * f d (a_1 3))) * ψ a_1)
    congr 1; ext x; rw [h 1 2 (by decide) (by decide)]; simp [Equiv.swap_apply_def]; ring_nf; /-> x : Config 4  ⊢ (True ∨ f a (x 0) = 0) ∨ ψ x = 0 -/ simp
  --> a b c d : ℕ
  --> ⊢ ∫ (x : Config 4), f a (x 0) * (f b (x 1) * (f d (x 2) * f c (x 3))) * ψ x = -∫ (x : Config 4), f a (x 0) * (f b (x 1) * (f c (x 2) * f d (x 3))) * ψ x
  · rw [← integral_relabel (Equiv.swap 2 3), ← integral_neg]
    --> ⊢ ∫ (x : Config 4), f a ((x ∘ ⇑(Equiv.swap 2 3)) 0) * (f b ((x ∘ ⇑(Equiv.swap 2 3)) 1) * (f d ((x ∘ ⇑(Equiv.swap 2 3)) 2) * f c ((x ∘ ⇑(Equiv.swap 2 3)) 3))) * ψ (x ∘ ⇑(Equiv.swap 2 3)) = ∫ (a_1 : Config 4), -(f a (a_1 0) * (f b (a_1 1) * (f c (a_1 2) * f d (a_1 3))) * ψ a_1)
    congr 1; ext x; rw [h 2 3 (by decide) (by decide)]; simp [Equiv.swap_apply_def]; ring_nf; /-> x : Config 4  ⊢ ((True ∨ f b (x 1) = 0) ∨ f a (x 0) = 0) ∨ ψ x = 0 -/ simp

theorem box_tendsto {ι : Type} {s : ℕ → Finset ι} (h : Tendsto s atTop atTop) :
    Tendsto (fun n => range n ×ˢ s n) atTop atTop := by
  classical
  refine tendsto_atTop.2 fun t => ?_
  filter_upwards [tendsto_atTop.1 h (t.image Prod.snd), tendsto_atTop.1 tendsto_finset_range (t.image Prod.fst)]
    with n h1 h2 p hp
  exact mem_product.2 ⟨h2 (mem_image_of_mem _ hp), h1 (mem_image_of_mem _ hp)⟩

theorem coef_norm (hf : Parseval volume f) (hψ : MemLp ψ 2 volume) :
    Tendsto (fun n => ip4 n (coef f ψ) (coef f ψ)) atTop (𝓝 (∫ x, ψ x ^ 2)) := by
  have h := (parseval_comp (parseval_prod hf (parseval_prod hf (parseval_prod hf hf))) (T1_mp.symm _) (Equiv.refl _)).hasSum ψ hψ
  --> h : HasSum (fun m => (∫ (x : Config 4), f ((Equiv.refl (ℕ × ℕ × ℕ × ℕ)) m).1 (T1.symm x).1 * (f ((Equiv.refl (ℕ × ℕ × ℕ × ℕ)) m).2.1 (T1.symm x).2.1 * (f ((Equiv.refl (ℕ × ℕ × ℕ × ℕ)) m).2.2.1 (T1.symm x).2.2.1 * f ((Equiv.refl (ℕ × ℕ × ℕ × ℕ)) m).2.2.2 (T1.symm x).2.2.2)) * ψ x) ^ 2) (∫ (x : Config 4), ψ x ^ 2)
  convert! h.comp (box_tendsto (box_tendsto (box_tendsto tendsto_finset_range))) using 1
  --> ⊢ … = (fun s => ∑ b ∈ s, (fun m => (∫ (x : Config 4), f ((Equiv.refl (ℕ × ℕ × ℕ × ℕ)) m).1 (T1.symm x).1 * (f ((Equiv.refl (ℕ × ℕ × ℕ × ℕ)) m).2.1 (T1.symm x).2.1 * (f ((Equiv.refl (ℕ × ℕ × ℕ × ℕ)) m).2.2.1 (T1.symm x).2.2.1 * f ((Equiv.refl (ℕ × ℕ × ℕ × ℕ)) m).2.2.2 (T1.symm x).2.2.2)) * ψ x) ^ 2) b) ∘ fun n => range n ×ˢ range n ×ˢ range n ×ˢ range n
  ext n
  --> n : ℕ  ⊢ ip4 n (coef f ψ) (coef f ψ) = (… ∘ …) n
  simp only [ip4, ip, Function.comp, sum_product, sq]; rfl

theorem coef_rdm (hf : Parseval volume f) (hψ : MemLp ψ 2 volume) (a b : ℕ) :
    Tendsto (fun n => ∑ p ∈ range n, ∑ q ∈ range n, ∑ r ∈ range n, coef f ψ a p q r * coef f ψ b p q r) atTop
      (𝓝 (rdm₁ ψ 0 (f a) (f b))) := by
  have hF : MemLp (fun p => ψ (T1 p)) 2 ((volume : Measure Space).prod volume) := hψ.comp_measurePreserving T1_mp
  have h3 : Parseval (volume : Measure (Space × S2)) _ := parseval_prod hf (parseval_prod hf hf)
  --> h3 : Parseval volume fun m p => f m.1 p.1 * (f m.2.1 p.2.1 * f m.2.2 p.2.2)
  have hU := memLp_partial hf hF
  --> hU : ∀ (m : ℕ), MemLp (fun y => ∫ (x : Space), f m x * ψ (T1 (x, y))) 2 volume
  have e (a : ℕ) (m : ℕ × ℕ × ℕ) : coef f ψ a m.1 m.2.1 m.2.2 =
      ∫ y : Space × S2, f m.1 y.1 * (f m.2.1 y.2.1 * f m.2.2 y.2.2) * ∫ x, f a x * ψ (T1 (x, y)) := by
    rw [← fub (hf.memLp a) (h3.memLp m) hF, coef, ← T1_mp.integral_comp']
    --> ⊢ ∫ (x : Space × Space × S2), f a (T1 x 0) * (f m.1 (T1 x 1) * (f m.2.1 (T1 x 2) * f m.2.2 (T1 x 3))) * ψ (T1 x) = ∫ (p : Space × Space × S2), f a p.1 * (f m.1 p.2.1 * (f m.2.1 p.2.2.1 * f m.2.2 p.2.2.2)) * ψ (T1 p) ∂volume.prod volume
    simp only [T1_apply]; /-> ⊢ ∫ (x : Space × Space × S2), f a (![x.1, x.2.1, x.2.2.1, x.2.2.2] 0) * (f m.1 (![x.1, x.2.1, x.2.2.1, x.2.2.2] 1) * (f m.2.1 (![x.1, x.2.1, x.2.2.1, x.2.2.2] 2) * f m.2.2 (![x.1, x.2.1, x.2.2.1, x.2.2.2] 3))) * ψ ![x.1, x.2.1, x.2.2.1, x.2.2.2] = ∫ (p : Space × Space × S2), … * ψ ![p.1, p.2.1, p.2.2.1, p.2.2.2] ∂volume.prod volume -/ rfl
  convert! (polar h3 (hU a) (hU b)).comp (box_tendsto (box_tendsto tendsto_finset_range)) using 1
  --> ⊢ … = (fun s => ∑ b_1 ∈ s, (fun m => (∫ (x : Space × S2), f m.1 x.1 * (f m.2.1 x.2.1 * f m.2.2 x.2.2) * ∫ (x_1 : Space), f a x_1 * ψ (T1 (x_1, x))) * ∫ (x : Space × S2), f m.1 x.1 * (f m.2.1 x.2.1 * f m.2.2 x.2.2) * ∫ (x_1 : Space), f b x_1 * ψ (T1 (x_1, x))) b_1) ∘ fun n => range n ×ˢ range n ×ˢ range n
  · ext n
    --> n : ℕ
    --> ⊢ ∑ p ∈ range n, ∑ q ∈ range n, ∑ r ∈ range n, coef f ψ a p q r * coef f ψ b p q r = ((fun s => ∑ b_1 ∈ s, (fun m => (∫ (x : Space × S2), f m.1 x.1 * (f m.2.1 x.2.1 * f m.2.2 x.2.2) * ∫ (x_1 : Space), f a x_1 * ψ (T1 (x_1, x))) * ∫ (x : Space × S2), f m.1 x.1 * (f m.2.1 x.2.1 * f m.2.2 x.2.2) * ∫ (x_1 : Space), f b x_1 * ψ (T1 (x_1, x))) b_1) ∘ fun n => range n ×ˢ range n ×ˢ range n) n
    simp only [Function.comp, ← e]; /-> ⊢ … = ∑ x ∈ range n ×ˢ range n ×ˢ range n, coef f ψ a x.1 x.2.1 x.2.2 * coef f ψ b x.1 x.2.1 x.2.2 -/ simp only [sum_product]
  --> ⊢ 𝓝 (rdm₁ ψ 0 (f a) (f b)) = 𝓝 (∫ (x : Space × S2), (∫ (x_1 : Space), f a x_1 * ψ (T1 (x_1, x))) * ∫ (x_1 : Space), f b x_1 * ψ (T1 (x_1, x)))
  · simp only [mul_comm (∫ x, f a x * _)]
    --> ⊢ 𝓝 (rdm₁ ψ 0 (f a) (f b)) = 𝓝 (∫ (x : Space × S2), (∫ (x_1 : Space), f b x_1 * ψ (T1 (x_1, x))) * ∫ (x_1 : Space), f a x_1 * ψ (T1 (x_1, x)))
    rw [← fub (hf.memLp a) (hU b) hF, rdm₁, ← T1_mp.integral_comp']
    --> ⊢ 𝓝 (∫ (x : Space × Space × S2), f a (T1 x 0) * ψ (T1 x) * ∫ (y : Space), f b y * ψ (update (T1 x) 0 y)) = 𝓝 (∫ (p : Space × Space × S2), (f a p.1 * ∫ (x : Space), f b x * ψ (T1 (x, p.2))) * ψ (T1 p) ∂volume.prod volume)
    congr 2; ext p
    --> p : Space × Space × S2  ⊢ f a (T1 p 0) * ψ (T1 p) * ∫ (y : Space), f b y * ψ (update (T1 p) 0 y) = …
    have (y : Space) : update (T1 p) 0 y = T1 (y, p.2) := by
      simp only [T1_apply]; funext i; /-> i : Fin 4  ⊢ update ![p.1, p.2.1, p.2.2.1, p.2.2.2] 0 y i = ![y, p.2.1, p.2.2.1, p.2.2.2] i -/ fin_cases i <;> simp
    simp only [this]
    --> ⊢ f a (T1 p 0) * ψ (T1 p) * ∫ (y : Space), f b y * ψ (T1 (y, p.2)) = (f a p.1 * ∫ (y : Space), f b y * ψ (T1 (y, p.2))) * ψ (T1 p)
    rw [show T1 p 0 = p.1 by simp [T1_apply]]; /-> ⊢ f a p.1 * ψ (T1 p) * … = … -/ ring
end BH
end

-- Module Red
section
namespace BH
open Finset QM QM.Modes Filter Topology Function
section
variable {M J : ℕ} {e f : ℕ → Space → ℝ} {ψ : Config 4 → ℝ}
def gem (M : ℕ) (e : ℕ → Space → ℝ) (y : Mat) (z : S2) : ℝ := ∑ a ∈ range M, ∑ b ∈ range M, y a b * (e a z.1 * e b z.2)
noncomputable def sOf (M : ℕ) (e : ℕ → Space → ℝ) : ℝ → Mat → ℝ :=
  sExact M (fun a b => mel (fun _ => 1) (e a) (e b)) (fun a b => mel (fun x => ‖x‖ ^ 2) (e a) (e b))
    (fun k a b => mel (fun x => x k) (e a) (e b))
theorem gem_int (u v : Space → ℝ) (hu : ∀ a b, Integrable fun x => u x * (e a x * e b x))
    (hv : ∀ a b, Integrable fun x => v x * (e a x * e b x)) (y : Mat) :
    HI (fun z : S2 => u z.1 * v z.2 * gem M e y z ^ 2)
      (kr M (fun a b => mel u (e a) (e b)) (fun a b => mel v (e a) (e b)) y y) := by
  have h : ∀ a b c d, HI (fun z : S2 => y a b * y c d * ((u z.1 * (e a z.1 * e c z.1)) * (v z.2 * (e b z.2 * e d z.2))))
      (y a b * (mel u (e a) (e c) * mel v (e b) (e d)) * y c d) := fun a b c d =>
    (HI.cmul ⟨(hu a c).mul_prod (hv b d), integral_prod_mul (fun x => u x * (e a x * e c x)) (fun x => v x * (e b x * e d x))⟩
      (y a b * y c d)).cg (fun _ => rfl) (by unfold mel; /-> a b c d : ℕ  ⊢ y a b * y c d * ((∫ (x : Space), u x * (e a x * e c x) ∂volume) * ∫ (y : Space), v y * (e b y * e d y) ∂volume) = y a b * ((∫ (x : Space), u x * (e a x * e c x)) * ∫ (x : Space), v x * (e b x * e d x)) * y c d -/ ring)
  refine (HI.sum (range M) fun a _ => HI.sum (range M) fun b _ => HI.sum (range M) fun c _ =>
    HI.sum (range M) fun d _ => h a b c d).cg (fun z => ?_) rfl
  --> z : S2
  --> ⊢ ∑ i ∈ range M, ∑ i_1 ∈ range M, ∑ i_2 ∈ range M, ∑ i_3 ∈ range M, y i i_1 * y i_2 i_3 * (u z.1 * (e i z.1 * e i_2 z.1) * (v z.2 * (e i_1 z.2 * e i_3 z.2))) = u z.1 * v z.2 * gem M e y z ^ 2
  rw [show u z.1 * v z.2 * gem M e y z ^ 2 = gem M e y z * (gem M e y z * (u z.1 * v z.2)) by ring]
  --> ⊢ … = gem M e y z * (gem M e y z * (u z.1 * v z.2))
  simp only [gem, sum_mul]; simp only [mul_sum]
  --> ⊢ … = ∑ x ∈ range M, ∑ x_1 ∈ range M, ∑ x_2 ∈ range M, ∑ i ∈ range M, y x x_1 * (e x z.1 * e x_1 z.2) * (y x_2 i * (e x_2 z.1 * e i z.2) * (u z.1 * v z.2))
  exact sum_congr rfl fun a _ => sum_congr rfl fun b _ => sum_congr rfl fun c _ => sum_congr rfl fun d _ => by ring
theorem gem_s (he : ∀ a, Trial (e a)) (τ : ℝ) (y : Mat) :
    HI (fun z : S2 => (‖z.1 - z.2‖ ^ 2 + τ) * gem M e y z ^ 2) (sOf M e τ y) := by
  have h1 : ∀ a b, Integrable fun x => (1 : ℝ) * (e a x * e b x) := fun a b => by
    --> a b : ℕ  ⊢ Integrable (fun x => 1 * (e a x * e b x)) volume
    have := he a; have := he b; /-> this✝ : Trial (e a);  this : Trial (e b) -/ fun_prop
  have h2 : ∀ a b, Integrable fun x : Space => ‖x‖ ^ 2 * (e a x * e b x) := fun a b => by
    --> a b : ℕ  ⊢ Integrable (fun x => ‖x‖ ^ 2 * (e a x * e b x)) volume
    have := he a; have := he b; fun_prop
  have h3 : ∀ k a b, Integrable fun x : Space => x k * (e a x * e b x) := fun k a b => by
    --> k : Fin 3;  a b : ℕ  ⊢ Integrable (fun x => x.ofLp k * (e a x * e b x)) volume
    have := he a; have := he b; fun_prop
  refine ((((gem_int (M := M) _ _ h2 h1 y).add (gem_int (M := M) _ _ h1 h2 y)).sub
    ((HI.sum univ fun k _ => gem_int (M := M) _ _ (h3 k) (h3 k) y).cmul 2)).add ((gem_int (M := M) _ _ h1 h1 y).cmul τ)).cg (fun z => ?_) rfl
  --> z : S2
  --> ⊢ ‖z.1‖ ^ 2 * 1 * gem M e y z ^ 2 + 1 * ‖z.2‖ ^ 2 * gem M e y z ^ 2 - 2 * ∑ i, z.1.ofLp i * z.2.ofLp i * gem M e y z ^ 2 + τ * (1 * 1 * gem M e y z ^ 2) = …
  simp only [EuclideanSpace.real_norm_sq_eq, Fin.sum_univ_three, PiLp.sub_apply]; ring
theorem lor_bound (he : ∀ a, Trial (e a)) (hf : Parseval volume f) (hfe : ∀ a < M, f a = e a) (hψ : Test ψ)
    {τ : ℝ} (hτ : 0 < τ) (n : ℕ) (y : ℕ → ℕ → Mat) :
    Integrable (fun x : Config 4 => ψ x ^ 2 / (‖x 2 - x 3‖ ^ 2 + τ)) ∧
    ∑ p ∈ range n, ∑ q ∈ range n, (2 * ip M (coef f ψ p q) (y p q) - sOf M e τ (y p q)) ≤
      ∫ x : Config 4, ψ x ^ 2 / (‖x 2 - x 3‖ ^ 2 + τ) := by
  have hp : ∀ v : Space, 0 < ‖v‖ ^ 2 + τ := fun v => by positivity
  have hs : ∀ v : Space, √(‖v‖ ^ 2 + τ) ≠ 0 := fun v => (Real.sqrt_pos.2 (hp v)).ne'
  have hc : Continuous ψ := hψ.1.continuous
  have hce : ∀ a, Continuous (e a) := fun a => by have := he a; /-> a : ℕ;  this : Trial (e a)  ⊢ Continuous (e a) -/ fun_prop
  have hF : MemLp (fun x : Config 4 => ψ x / √(‖x 2 - x 3‖ ^ 2 + τ)) 2 volume :=
    Continuous.memLp_of_hasCompactSupport (hc.div (by fun_prop) fun x => hs _) (by
      --> ⊢ HasCompactSupport fun x => ψ x / √(‖x 2 - x 3‖ ^ 2 + τ)
      simp only [div_eq_mul_inv]; /-> ⊢ HasCompactSupport fun x => ψ x * (√(‖x 2 - x 3‖ ^ 2 + τ))⁻¹ -/ exact hψ.2.mul_right)
  have e1 : ∀ x : Config 4, (ψ x / √(‖x 2 - x 3‖ ^ 2 + τ)) ^ 2 = ψ x ^ 2 / (‖x 2 - x 3‖ ^ 2 + τ) := fun x => by
    --> x : Config 4  ⊢ (ψ x / √(‖x 2 - x 3‖ ^ 2 + τ)) ^ 2 = ψ x ^ 2 / (‖x 2 - x 3‖ ^ 2 + τ)
    rw [div_pow, Real.sq_sqrt (hp _).le]
  have e2 : ∀ y (z : S2), (√(‖z.1 - z.2‖ ^ 2 + τ) * gem M e y z) ^ 2 = (‖z.1 - z.2‖ ^ 2 + τ) * gem M e y z ^ 2 := fun y z => by
    --> y : Mat;  z : S2
    --> ⊢ (√(‖z.1 - z.2‖ ^ 2 + τ) * gem M e y z) ^ 2 = (‖z.1 - z.2‖ ^ 2 + τ) * gem M e y z ^ 2
    rw [mul_pow, Real.sq_sqrt (hp _).le]
  refine ⟨by simpa only [e1] using hF.integrable_sq, ?_⟩
  --> ⊢ ∑ p ∈ range n, ∑ q ∈ range n, (2 * ip M (coef f ψ p q) (y p q) - sOf M e τ (y p q)) ≤ ∫ (x : Config 4), ψ x ^ 2 / (‖x 2 - x 3‖ ^ 2 + τ)
  have hy : ∀ m : ℕ × ℕ, MemLp (fun z : S2 => √(‖z.1 - z.2‖ ^ 2 + τ) * gem M e (y m.1 m.2) z) 2 volume := fun m =>
    (memLp_two_iff_integrable_sq (Continuous.aestronglyMeasurable (by unfold gem; fun_prop))).2 (by
      --> m : ℕ × ℕ  ⊢ Integrable (fun x => (√(‖x.1 - x.2‖ ^ 2 + τ) * gem M e (y m.1 m.2) x) ^ 2) volume
      simp only [e2]; /-> ⊢ Integrable (fun x => (‖x.1 - x.2‖ ^ 2 + τ) * gem M e (y m.1 m.2) x ^ 2) volume -/ exact (gem_s he τ _).1)
  have hP := parseval_prod hf hf
  --> hP : Parseval (volume.prod volume) fun m p => f m.1 p.1 * f m.2 p.2
  have h := spect hP (range n ×ˢ range n) hy (hF.comp_measurePreserving T2_mp)
  --> h : ∑ m ∈ range n ×ˢ range n, (2 * ∫ (p : (Space × Space) × S2), f m.1 p.1.1 * f m.2 p.1.2 * (√(‖p.2.1 - p.2.2‖ ^ 2 + τ) * gem M e (y m.1 m.2) p.2) * ((fun x => ψ x / √(‖x 2 - x 3‖ ^ 2 + τ)) ∘ ⇑T2) p ∂(volume.prod volume).prod volume - ∫ (z : S2), (√(‖z.1 - z.2‖ ^ 2 + τ) * gem M e (y m.1 m.2) z) ^ 2) ≤ ∫ (p : (Space × Space) × S2), ((fun x => ψ x / √(‖x 2 - x 3‖ ^ 2 + τ)) ∘ ⇑T2) p ^ 2 ∂(volume.prod volume).prod volume
  rw [sum_product] at h
  --> h : ∑ x ∈ range n, ∑ y_1 ∈ range n, (2 * ∫ (p : (Space × Space) × S2), f (x, y_1).1 p.1.1 * f (x, y_1).2 p.1.2 * (√(‖p.2.1 - p.2.2‖ ^ 2 + τ) * gem M e (y (x, y_1).1 (x, y_1).2) p.2) * … ∂(volume.prod volume).prod volume - ∫ (z : S2), (√(‖z.1 - z.2‖ ^ 2 + τ) * gem M e (y (x, y_1).1 (x, y_1).2) z) ^ 2) ≤ …
  refine le_trans (le_of_eq ?_) (h.trans (le_of_eq ?_))
  --> ⊢ … = ∑ x ∈ range n, ∑ y_1 ∈ range n, (2 * ∫ (p : (Space × Space) × S2), f (x, y_1).1 p.1.1 * f (x, y_1).2 p.1.2 * (√(‖p.2.1 - p.2.2‖ ^ 2 + τ) * gem M e (y (x, y_1).1 (x, y_1).2) p.2) * ((fun x => ψ x / √(‖x 2 - x 3‖ ^ 2 + τ)) ∘ ⇑T2) p ∂(volume.prod volume).prod volume - ∫ (z : S2), (√(‖z.1 - z.2‖ ^ 2 + τ) * gem M e (y (x, y_1).1 (x, y_1).2) z) ^ 2)
  · refine sum_congr rfl fun p _ => sum_congr rfl fun q _ => ?_
    --> p : ℕ;  x✝¹ : p ∈ range n;  q : ℕ;  x✝ : q ∈ range n
    --> ⊢ 2 * ip M (coef f ψ p q) (y p q) - sOf M e τ (y p q) = 2 * ∫ (p_1 : (Space × Space) × S2), f (p, q).1 p_1.1.1 * f (p, q).2 p_1.1.2 * (√(‖p_1.2.1 - p_1.2.2‖ ^ 2 + τ) * gem M e (y (p, q).1 (p, q).2) p_1.2) * … p_1 ∂(volume.prod volume).prod volume - ∫ (z : S2), (√(‖z.1 - z.2‖ ^ 2 + τ) * gem M e (y (p, q).1 (p, q).2) z) ^ 2
    simp only [e2]; rw [(gem_s he τ _).2]; congr 2
    --> ⊢ ip M (coef f ψ p q) (y p q) = ∫ (p_1 : (Space × Space) × S2), f p p_1.1.1 * f q p_1.1.2 * (√(‖p_1.2.1 - p_1.2.2‖ ^ 2 + τ) * gem M e (y p q) p_1.2) * … ∂(volume.prod volume).prod volume
    have h : ∀ a b, HI (fun z : S2 × S2 => f p z.1.1 * f q z.1.2 * (f a z.2.1 * f b z.2.2) * ψ (T2 z)) (coef f ψ p q a b) := fun a b =>
      ⟨Modes.integrable_mul (memLp_prod (hP.memLp (p, q)) (hP.memLp (a, b)))
        ((hc.memLp_of_hasCompactSupport hψ.2).comp_measurePreserving T2_mp), by
        --> a b : ℕ
        --> ⊢ ∫ (x : S2 × S2), (fun z => f p z.1.1 * f q z.1.2 * (f a z.2.1 * f b z.2.2) * ψ (T2 z)) x = coef f ψ p q a b
        unfold coef; rw [← T2_mp.integral_comp']; congr 1; funext z; congr 1; /-> z : S2 × S2  ⊢ … z = f p (T2 z 0) * (f q (T2 z 1) * (f a (T2 z 2) * f b (T2 z 3))) * ψ (T2 z) -/ simp [T2_apply, mul_assoc]⟩
    refine ((HI.sum (range M) fun a _ => HI.sum (range M) fun b _ => (h a b).cmul (y p q a b)).cg (fun z => ?_) (by
      --> ⊢ ∑ i ∈ range M, ∑ i_1 ∈ range M, y p q i i_1 * coef f ψ p q i i_1 = ip M (coef f ψ p q) (y p q)
      simp only [ip, mul_comm])).2.symm
    --> z : S2 × S2
    --> ⊢ ∑ i ∈ range M, ∑ i_1 ∈ range M, y p q i i_1 * (f p z.1.1 * f q z.1.2 * (f i z.2.1 * f i_1 z.2.2) * ψ (T2 z)) = f p z.1.1 * f q z.1.2 * (√(‖z.2.1 - z.2.2‖ ^ 2 + τ) * gem M e (y p q) z.2) * … z
    have h2 : T2 z 2 = z.2.1 := by simp [T2_apply]
    have h3 : T2 z 3 = z.2.2 := by simp [T2_apply]
    simp only [comp, h2, h3]
    --> ⊢ … = … * (ψ (T2 z) / √(‖z.2.1 - z.2.2‖ ^ 2 + τ))
    trans gem M e (y p q) z.2 * (f p z.1.1 * f q z.1.2 * ψ (T2 z))
    --> ⊢ … = gem M e (y p q) z.2 * (f p z.1.1 * f q z.1.2 * ψ (T2 z))
    · simp only [gem, sum_mul]
      --> ⊢ … = ∑ x ∈ range M, ∑ i ∈ range M, y p q x i * (e x z.2.1 * e i z.2.2) * (f p z.1.1 * f q z.1.2 * ψ (T2 z))
      exact sum_congr rfl fun a ha => sum_congr rfl fun b hb => by rw [hfe a (mem_range.1 ha), hfe b (mem_range.1 hb)]; /-> a : ℕ;  ha : a ∈ range M;  b : ℕ;  hb : b ∈ range M  ⊢ y p q a b * (f p z.1.1 * f q z.1.2 * (e a z.2.1 * e b z.2.2) * ψ (T2 z)) = y p q a b * (e a z.2.1 * e b z.2.2) * (f p z.1.1 * f q z.1.2 * ψ (T2 z)) -/ ring
    --> ⊢ gem M e (y p q) z.2 * (f p z.1.1 * f q z.1.2 * ψ (T2 z)) = …
    · have := hs (z.2.1 - z.2.2); /-> this : √(‖z.2.1 - z.2.2‖ ^ 2 + τ) ≠ 0 -/ field_simp
  --> ⊢ ∫ (p : (Space × Space) × S2), ((fun x => ψ x / √(‖x 2 - x 3‖ ^ 2 + τ)) ∘ ⇑T2) p ^ 2 ∂(volume.prod volume).prod volume = …
  · simp only [comp, e1]
    --> ⊢ ∫ (p : (Space × Space) × S2), ψ (T2 p) ^ 2 / (‖T2 p 2 - T2 p 3‖ ^ 2 + τ) ∂(volume.prod volume).prod volume = …
    exact T2_mp.integral_comp' (fun x : Config 4 => ψ x ^ 2 / (‖x 2 - x 3‖ ^ 2 + τ))
theorem energy_split (hψ : Test ψ) (hP : Pauli 4 ψ) : (molecule 4 4 nuclei).energy ψ =
    4 * ((∫ x, gradSqOf 0 ψ x) / 2 + ∫ x : Config 4, vN (x 0) * ψ x ^ 2) + 6 * (∫ x : Config 4, 1 / ‖x 2 - x 3‖ * ψ x ^ 2) +
      nuclearRepulsion nuclei * ∫ x, ψ x ^ 2 := by
  have X : ∀ i j : Fin 4, Exchanges (.swap i j) ψ := fun i j => Exchanges.of_pauli hP (by simp)
  have h1 : ∀ i, (∫ x, gradSqOf i ψ x) = ∫ x, gradSqOf 0 ψ x := fun i => by simpa using (X 0 i).gradSqOf_eq 0
  have h2 : ∀ i, HI (fun x : Config 4 => vN (x i) * ψ x ^ 2) (∫ x : Config 4, vN (x 0) * ψ x ^ 2) := fun i =>
    ⟨by unfold vN; fun_prop, by simpa using (X 0 i).mean_eq fun x => vN (x 0)⟩
  set W : Fin 4 → Fin 4 → ℝ := fun i j => ∫ x : Config 4, 1 / ‖x i - x j‖ * ψ x ^ 2
  have h3 : ∀ i j, HI (fun x : Config 4 => 1 / ‖x i - x j‖ * ψ x ^ 2) (W i j) := fun i j => ⟨by fun_prop, rfl⟩
  have h4 : ∀ a b i j, W (Equiv.swap a b i) (Equiv.swap a b j) = W i j := fun a b i j =>
    (X a b).mean_eq fun x => 1 / ‖x i - x j‖
  have h5 : HI (fun x => ψ x ^ 2) _ := HI.of (by fun_prop)
  --> h5 : HI (fun x => ψ x ^ 2) (∫ (x : Config 4), ψ x ^ 2)
  have h6 := ((HI.sum univ fun i _ => (HI.sum (Iio i) fun j _ => h3 i j).add (h2 i)).add (h5.cmul (nuclearRepulsion nuclei))).cg
    (g := fun x => (molecule 4 4 nuclei).potential x * ψ x ^ 2) (fun x => by
      --> x : Fin 4 → Space
      --> ⊢ ∑ i, (∑ i_1 < i, 1 / ‖x i - x i_1‖ * ψ x ^ 2 + vN (x i) * ψ x ^ 2) + nuclearRepulsion nuclei * ψ x ^ 2 = (molecule 4 4 nuclei).potential x * ψ x ^ 2
      simp only [molecule, coulomb, vN, add_mul, sum_mul, sub_eq_add_neg]) rfl
  --> h6 : HI (fun x => (molecule 4 4 nuclei).potential x * ψ x ^ 2) (∑ i, (∑ i_1 < i, W i i_1 + ∫ (x : Config 4), vN (x 0) * ψ x ^ 2) + nuclearRepulsion nuclei * ∫ (x : Config 4), ψ x ^ 2)
  rw [QM.energy_eq (Weight.molecule _ _) hψ.trial, h6.2]
  --> ⊢ ∑ i, (∫ (x : Config 4), gradSqOf i ψ x) / (2 * (molecule 4 4 nuclei).mass i) + (∑ i, (∑ i_1 < i, W i i_1 + …) + …) = (4 * ((∫ (x : Config 4), gradSqOf 0 ψ x) / 2 + ∫ (x : Config 4), vN (x 0) * ψ x ^ 2) + 6 * ∫ (x : Config 4), 1 / ‖x 2 - x 3‖ * ψ x ^ 2) + nuclearRepulsion nuclei * ∫ (x : Config 4), ψ x ^ 2
  have a1 : W 3 2 = W 2 3 := h4 2 3 2 3
  have a2 : W 3 1 = W 3 2 := h4 1 2 3 2
  have a3 : W 3 0 = W 3 2 := h4 0 2 3 2
  have a4 : W 2 1 = W 2 3 := h4 1 3 2 3
  have a5 : W 2 0 = W 2 3 := h4 0 3 2 3
  have a6 : W 1 0 = W 2 0 := h4 1 2 2 0
  change _ = _ + 6 * W 2 3 + _
  --> ⊢ … = … + 6 * W 2 3 + …
  clear_value W
  simp only [Fin.sum_univ_four, h1 1, h1 2, h1 3, molecule, show Iio (0 : Fin 4) = ∅ by decide, show Iio (1 : Fin 4) = {0} by decide,
    show Iio (2 : Fin 4) = {0, 1} by decide, show Iio (3 : Fin 4) = {0, 1, 2} by decide]
  rw [sum_pair (by decide), sum_insert (by decide), sum_pair (by decide), sum_singleton, sum_empty]
  linarith
structure Setup (M J : ℕ) (e : ℕ → Space → ℝ) (k : Mat) (ε : ℝ) (aw τ : ℕ → ℝ) : Prop where
  tr : ∀ a, Trial (e a)
  gram : ∀ x, quad M (fun a b => ∫ y, e a y * e b y) x ≤ ∑ a ∈ range M, x a ^ 2
  big : 5 ≤ M
  ev : ∀ a < 4, ∀ x, e a (mir x) = e a x
  od : ∀ x, e 4 (mir x) = -e 4 x
  one : ∀ u, Test u → ε * (∫ x, u x ^ 2) + quad M k (fun a => ∫ x, e a x * u x) ≤ form₁ vN u u
  pos : ∀ j < J, 0 ≤ aw j ∧ 0 < τ j
  lor : ∀ r > 0, ∑ j ∈ range J, aw j / (r ^ 2 + τ j) ≤ 1 / r
variable {k : Mat} {ε E : ℝ} {aw τ : ℕ → ℝ}
theorem reduce1 (H : Setup M J e k ε aw τ) (hf : Parseval volume f) (hfe : ∀ a < M, f a = e a)
    (hF : Finite4 M J k aw (fun j => sOf M e (τ j)) (4 * ε + nuclearRepulsion nuclei - E))
    (hψ : Test ψ) (hP : Pauli 4 ψ) (h0 : coef f ψ 0 1 2 3 = 0 ∨ coef f ψ 0 1 2 4 = 0) :
    E * ∫ x, ψ x ^ 2 ≤ (molecule 4 4 nuclei).energy ψ := by
  have hL : MemLp ψ 2 volume := hψ.1.continuous.memLp_of_hasCompactSupport hψ.2
  have hA := coef_anti (f := f) hP
  --> hA : Anti (coef f ψ)
  have h1 := lift₁ (t := range M) (f := e) (M := fun a b => -k a b) (e := ε) hψ 0 vN_weight (fun a _ => by have := H.tr a; fun_prop) (fun u hu => by
    --> u : Space → ℝ;  hu : Test u
    --> ⊢ ε * ∫ (y : Space), u y ^ 2 ≤ form₁ vN u u + ∑ a ∈ range M, ∑ b ∈ range M, -k a b * ((∫ (y : Space), e a y * u y) * ∫ (y : Space), e b y * u y)
    have := H.one u hu
    --> this : ((ε * ∫ (x : Space), u x ^ 2) + quad M k fun a => ∫ (x : Space), e a x * u x) ≤ form₁ vN u u
    have e : quad M k (fun a => ∫ x, e a x * u x) = ∑ a ∈ range M, ∑ b ∈ range M, k a b * ((∫ x, e a x * u x) * ∫ x, e b x * u x) :=
      sum_congr rfl fun a _ => sum_congr rfl fun b _ => by ring
    --> ⊢ ε * ∫ (y : Space), u y ^ 2 ≤ form₁ vN u u + ∑ a ∈ range M, ∑ b ∈ range M, -k a b * ((∫ (y : Space), e✝ a y * u y) * ∫ (y : Space), e✝ b y * u y)
    simp only [neg_mul, sum_neg_distrib]; /-> ⊢ ε * ∫ (y : Space), u y ^ 2 ≤ form₁ vN u u + -∑ x ∈ range M, ∑ x_1 ∈ range M, k x x_1 * ((∫ (y : Space), e✝ x y * u y) * ∫ (y : Space), e✝ x_1 y * u y) -/ linarith)
  --> h1 : ε * ∫ (x : Config 4), ψ x ^ 2 ≤ ((∫ (x : Config 4), gradSqOf 0 ψ x) / 2 + ∫ (x : Config 4), vN (x 0) * ψ x ^ 2) + ∑ a ∈ range M, ∑ b ∈ range M, -k a b * rdm₁ ψ 0 (e a) (e b)
  simp only [neg_mul, sum_neg_distrib] at h1
  --> h1 : ε * ∫ (x : Config 4), ψ x ^ 2 ≤ … + -∑ x ∈ range M, ∑ x_1 ∈ range M, k x x_1 * rdm₁ ψ 0 (e x) (e x_1)
  have h2 : Tendsto (fun n => one4 n M k (coef f ψ)) atTop (𝓝 (∑ a ∈ range M, ∑ b ∈ range M, k a b * rdm₁ ψ 0 (e a) (e b))) := by
    refine (tendsto_finsetSum (range M) fun a ha => tendsto_finsetSum (range M) fun b hb =>
      hfe a (mem_range.1 ha) ▸ hfe b (mem_range.1 hb) ▸ (coef_rdm hf hL a b).const_mul (k a b)).congr fun n => ?_
    --> n : ℕ
    --> ⊢ ∑ c ∈ range M, ∑ c_1 ∈ range M, k c c_1 * ∑ p ∈ range n, ∑ q ∈ range n, ∑ r ∈ range n, coef f ψ c p q r * coef f ψ c_1 p q r = one4 n M k (coef f ψ)
    simp only [one4, quad, mul_sum]
    --> ⊢ ∑ x ∈ range M, ∑ x_1 ∈ range M, ∑ x_2 ∈ range n, ∑ x_3 ∈ range n, ∑ i ∈ range n, k x x_1 * (coef f ψ x x_2 x_3 i * coef f ψ x_1 x_2 x_3 i) = ∑ p ∈ range n, ∑ q ∈ range n, ∑ a ∈ range n, ∑ i ∈ range M, ∑ j ∈ range M, coef f ψ p q a i * k i j * coef f ψ p q a j
    simp only [sum_comm (s := range M) (t := range n)]
    --> ⊢ ∑ x ∈ range n, ∑ x_1 ∈ range n, ∑ y ∈ range n, ∑ x_2 ∈ range M, ∑ x_3 ∈ range M, k x_2 x_3 * (coef f ψ x_2 x x_1 y * coef f ψ x_3 x x_1 y) = …
    refine sum_congr rfl fun p _ => sum_congr rfl fun q _ => sum_congr rfl fun r _ => sum_congr rfl fun a _ => sum_congr rfl fun b _ => ?_
    --> p : ℕ;  x✝⁴ : p ∈ range n;  q : ℕ;  x✝³ : q ∈ range n;  r : ℕ;  x✝² : r ∈ range n;  a : ℕ
    --> x✝¹ : a ∈ range M;  b : ℕ;  x✝ : b ∈ range M
    --> ⊢ k a b * (coef f ψ a p q r * coef f ψ b p q r) = coef f ψ p q r a * k a b * coef f ψ p q r b
    rw [hA.s3 p q a r, hA.s2 p a q r, hA.s1 a p q r, hA.s3 p q b r, hA.s2 p b q r, hA.s1 b p q r]; /-> ⊢ k a b * (coef f ψ a p q r * coef f ψ b p q r) = - - -coef f ψ a p q r * k a b * - - -coef f ψ b p q r -/ ring
  have h3 := ge_of_tendsto (((h2.const_mul 4).add_const (6 * ∫ x : Config 4, 1 / ‖x 2 - x 3‖ * ψ x ^ 2)).add
    ((coef_norm hf hL).const_mul (4 * ε + nuclearRepulsion nuclei - E))) (b := 0) (by
    --> ⊢ ∀ᶠ (c : ℕ) in atTop, 0 ≤ (4 * one4 c M k (coef f ψ) + 6 * ∫ (x : Config 4), 1 / ‖x 2 - x 3‖ * ψ x ^ 2) + (4 * ε + nuclearRepulsion nuclei - E) * ip4 c (coef f ψ) (coef f ψ)
    filter_upwards [eventually_ge_atTop M] with n hn
    --> n : ℕ;  hn : M ≤ n  ⊢ 0 ≤ (4 * one4 n M k (coef f ψ) + …) + … * ip4 n (coef f ψ) (coef f ψ)
    obtain ⟨y, hy⟩ := hF n hn _ hA h0
    --> y : ℕ → ℕ → ℕ → Mat
    --> hy : 0 ≤ 4 * one4 n M k (coef f ψ) + 6 * ∑ p ∈ range n, ∑ q ∈ range n, ∑ j ∈ range J, aw j * (2 * ip M (coef f ψ p q) (y p q j) - (fun j => sOf M e (τ j)) j (y p q j)) + (4 * ε + nuclearRepulsion nuclei - E) * ip4 n (coef f ψ) (coef f ψ)
    refine hy.trans ?_
    --> ⊢ 4 * one4 n M k (coef f ψ) + 6 * ∑ p ∈ range n, ∑ q ∈ range n, ∑ j ∈ range J, aw j * (2 * ip M (coef f ψ p q) (y p q j) - (fun j => sOf M e (τ j)) j (y p q j)) + … ≤ (4 * one4 n M k (coef f ψ) + 6 * ∫ (x : Config 4), 1 / ‖x 2 - x 3‖ * ψ x ^ 2) + (4 * ε + nuclearRepulsion nuclei - E) * ip4 n (coef f ψ) (coef f ψ)
    gcongr _ + 6 * ?_ + _
    --> ⊢ ∑ p ∈ range n, ∑ q ∈ range n, ∑ j ∈ range J, aw j * (2 * ip M (coef f ψ p q) (y p q j) - (fun j => sOf M e (τ j)) j (y p q j)) ≤ ∫ (x : Config 4), 1 / ‖x 2 - x 3‖ * ψ x ^ 2
    have B := fun j (hj : j ∈ range J) => lor_bound H.tr hf hfe hψ (H.pos j (mem_range.1 hj)).2 n (fun p q => y p q j)
    --> B : ∀ j ∈ range J, Integrable (fun x => ψ x ^ 2 / (‖x 2 - x 3‖ ^ 2 + τ j)) volume ∧ ∑ p ∈ range n, ∑ q ∈ range n, (2 * ip M (coef f ψ p q) (y p q j) - sOf M e (τ j) (y p q j)) ≤ ∫ (x : Config 4), ψ x ^ 2 / (‖x 2 - x 3‖ ^ 2 + τ j)
    simp only [sum_comm (s := range n) (t := range J), ← mul_sum]
    --> ⊢ ∑ x ∈ range J, aw x * ∑ i ∈ range n, ∑ i_1 ∈ range n, (2 * ip M (coef f ψ i i_1) (y i i_1 x) - sOf M e (τ x) (y i i_1 x)) ≤ …
    refine (sum_le_sum fun j hj => mul_le_mul_of_nonneg_left (B j hj).2 (H.pos j (mem_range.1 hj)).1).trans ?_
    --> ⊢ ∑ i ∈ range J, aw i * ∫ (x : Config 4), ψ x ^ 2 / (‖x 2 - x 3‖ ^ 2 + τ i) ≤ …
    refine (HI.sum _ fun j hj => (HI.of (B j hj).1).cmul (aw j)).le (HI.of (by fun_prop)) ?_
    --> ⊢ ∀ᵐ (x : Config 4), ∑ i ∈ range J, aw i * (ψ x ^ 2 / (‖x 2 - x 3‖ ^ 2 + τ i)) ≤ 1 / ‖x 2 - x 3‖ * ψ x ^ 2
    filter_upwards [ae_distinct] with x hx
    --> x : Config 4;  hx : ∀ (i j : Fin 4), i ≠ j → x i ≠ x j
    refine le_trans (le_of_eq ?_) (mul_le_mul_of_nonneg_right (H.lor ‖x 2 - x 3‖ (norm_pos_iff.2 (sub_ne_zero.2 (hx 2 3 (by decide))))) (sq_nonneg _))
    --> ⊢ … = (∑ j ∈ range J, aw j / (‖x 2 - x 3‖ ^ 2 + τ j)) * ψ x ^ 2
    rw [sum_mul]; /-> ⊢ … = ∑ i ∈ range J, aw i / (‖x 2 - x 3‖ ^ 2 + τ i) * ψ x ^ 2 -/ exact sum_congr rfl fun j _ => by ring)
  --> h3 : 0 ≤ (4 * ∑ a ∈ range M, ∑ b ∈ range M, k a b * rdm₁ ψ 0 (e a) (e b) + 6 * ∫ (x : Config 4), 1 / ‖x 2 - x 3‖ * ψ x ^ 2) + (4 * ε + nuclearRepulsion nuclei - E) * ∫ (x : Config 4), ψ x ^ 2
  rw [energy_split hψ hP]; /-> ⊢ E * ∫ (x : Config 4), ψ x ^ 2 ≤ (4 * ((∫ (x : Config 4), gradSqOf 0 ψ x) / 2 + ∫ (x : Config 4), vN (x 0) * ψ x ^ 2) + 6 * ∫ (x : Config 4), 1 / ‖x 2 - x 3‖ * ψ x ^ 2) + nuclearRepulsion nuclei * ∫ (x : Config 4), ψ x ^ 2 -/ linarith
theorem int_mir (G : Config 4 → ℝ) : ∫ x : Config 4, G (fun i => mir (x i)) = ∫ x, G x := by
  simpa [mirL_apply] using (similarity mirL 0 one_pos G).1
theorem reduce (H : Setup M J e k ε aw τ)
    (hF : Finite4 M J k aw (fun j => sOf M e (τ j)) (4 * ε + nuclearRepulsion nuclei - E)) :
    AtLeast (molecule 4 4 nuclei) E := by
  intro ψ hψ hP
  --> ψ : (Fin 4 → Space) → ℝ;  hψ : Test ψ;  hP : (molecule 4 4 nuclei).Allowed ψ
  --> ⊢ E * ∫ (x : Fin 4 → Space), ψ x ^ 2 ≤ (molecule 4 4 nuclei).energy ψ
  obtain ⟨f, hf, hfe⟩ := exists_frame (fun a => (H.tr a).memLp) H.gram
  --> f : ℕ → Space → ℝ;  hf : Parseval volume f;  hfe : ∀ a < M, f a = e a
  obtain ⟨-, s1, s2⟩ := similarity mirL 0 one_pos ψ
  --> s1 : Test ψ → Test fun x => ψ fun i => 1 • mirL (x i) + 0
  --> s2 : ∀ (j : Fin 4) (x : Config 4), gradSqOf j (fun x => ψ fun i => 1 • mirL (x i) + 0) x = 1 ^ 2 * gradSqOf j ψ fun i => 1 • mirL (x i) + 0
  simp only [one_smul, add_zero, mirL_apply, one_pow, one_mul] at s1 s2
  --> s1 : Test ψ → Test fun x => ψ fun i => mir (x i)
  --> s2 : ∀ (j : Fin 4) (x : Config 4), gradSqOf j (fun x => ψ fun i => mir (x i)) x = gradSqOf j ψ fun i => mir (x i)
  set φ : Config 4 → ℝ := fun x => ψ fun i => mir (x i) with hφ
  have hT : Test φ := s1 hψ
  have hV : ∀ x : Config 4, coulomb nuclei (fun i => mir (x i)) = coulomb nuclei x := fun x => by
    --> x : Config 4  ⊢ (coulomb nuclei fun i => mir (x i)) = coulomb nuclei x
    have h : ∀ (y : Space) (a b : ℝ), ‖mir y - !₂[a, b, 0]‖ = ‖y - !₂[a, b, 0]‖ := fun y a b => by
      --> y : Space;  a b : ℝ  ⊢ ‖mir y - !₂[a, b, 0]‖ = ‖y - !₂[a, b, 0]‖
      rw [← norm_mir_sub y]; /-> ⊢ ‖mir y - !₂[a, b, 0]‖ = ‖mir y - mir !₂[a, b, 0]‖ -/ simp [mir]
    simp only [coulomb, nuclei, List.map, norm_mir_sub, h]
  have e1 : (molecule 4 4 nuclei).energy φ = (molecule 4 4 nuclei).energy ψ := by
    rw [QM.energy_eq (Weight.molecule _ _) hψ.trial, QM.energy_eq (Weight.molecule _ _) hT.trial]
    --> ⊢ ∑ i, (∫ (x : Config 4), gradSqOf i φ x) / (2 * (molecule 4 4 nuclei).mass i) + ∫ (x : Fin 4 → Space), (molecule 4 4 nuclei).potential x * φ x ^ 2 = ∑ i, (∫ (x : Config 4), gradSqOf i ψ x) / (2 * (molecule 4 4 nuclei).mass i) + ∫ (x : Fin 4 → Space), (molecule 4 4 nuclei).potential x * ψ x ^ 2
    congr 1
    --> ⊢ ∑ i, (∫ (x : Config 4), gradSqOf i φ x) / (2 * (molecule 4 4 nuclei).mass i) = ∑ i, (∫ (x : Config 4), gradSqOf i ψ x) / (2 * (molecule 4 4 nuclei).mass i)
    · simp only [s2, int_mir]
    --> ⊢ ∫ (x : Fin 4 → Space), (molecule 4 4 nuclei).potential x * φ x ^ 2 = ∫ (x : Fin 4 → Space), (molecule 4 4 nuclei).potential x * ψ x ^ 2
    · rw [← int_mir fun x => _ * ψ x ^ 2]; /-> ⊢ … = ∫ (x : Config 4), ((molecule 4 4 nuclei).potential fun i => mir (x i)) * (ψ fun i => mir (x i)) ^ 2 -/ simp only [molecule, hV, hφ]
  have e2 : ∫ x, φ x ^ 2 = ∫ x, ψ x ^ 2 := int_mir fun x => ψ x ^ 2
  have key : ∀ s : ℝ, s = 1 ∨ s = -1 → E * ∫ x, (ψ x + s * φ x) ^ 2 ≤ (molecule 4 4 nuclei).energy fun x => ψ x + s * φ x := by
    intro s hs
    --> s : ℝ;  hs : s = 1 ∨ s = -1
    refine reduce1 H hf hfe hF (by fun_prop) (fun i j h h' x => ?_) ?_
    --> i j : Fin 4;  h : i ≠ j;  h' : ↑i < 4 ↔ ↑j < 4;  x : Fin 4 → Space
    --> ⊢ ψ (x ∘ ⇑(Equiv.swap i j)) + s * φ (x ∘ ⇑(Equiv.swap i j)) = -(ψ x + s * φ x)
    · have := hP i j h h' x
      --> this : ψ (x ∘ ⇑(Equiv.swap i j)) = -ψ x
      have h2 : φ (x ∘ Equiv.swap i j) = -φ x := hP i j h h' fun i => mir (x i)
      simp only [this, h2]; /-> ⊢ -ψ x + s * -φ x = -(ψ x + s * φ x) -/ ring
    --> ⊢ coef f (fun x => ψ x + s * φ x) 0 1 2 3 = 0 ∨ coef f (fun x => ψ x + s * φ x) 0 1 2 4 = 0
    have hz : ∀ G : Config 4 → ℝ, (∀ x, G (fun i => mir (x i)) = -G x) → ∫ x, G x = 0 := fun G h => by
      --> G : Config 4 → ℝ;  h : ∀ (x : Config 4), (G fun i => mir (x i)) = -G x  ⊢ ∫ (x : Config 4), G x = 0
      have := int_mir G; simp only [h, integral_neg] at this; /-> this : -∫ (a : Config 4), G a = ∫ (a : Config 4), G a -/ linarith
    have := H.big
    --> this : 5 ≤ M
    simp only [coef, hfe 0 (by omega), hfe 1 (by omega), hfe 2 (by omega), hfe 3 (by omega), hfe 4 (by omega)]
    --> ⊢ ∫ (x : Config 4), e 0 (x 0) * (e 1 (x 1) * (e 2 (x 2) * e 3 (x 3))) * (ψ x + s * φ x) = 0 ∨ ∫ (x : Config 4), e 0 (x 0) * (e 1 (x 1) * (e 2 (x 2) * e 4 (x 3))) * (ψ x + s * φ x) = 0
    rcases hs with rfl | rfl
    --> ⊢ ∫ (x : Config 4), … * (ψ x + 1 * φ x) = 0 ∨ ∫ (x : Config 4), … * (ψ x + 1 * φ x) = 0
    · refine .inr (hz _ fun x => ?_)
      --> x : Config 4
      --> ⊢ e 0 ((fun i => mir (x i)) 0) * (e 1 ((fun i => mir (x i)) 1) * (e 2 ((fun i => mir (x i)) 2) * e 4 ((fun i => mir (x i)) 3))) * ((ψ fun i => mir (x i)) + 1 * φ fun i => mir (x i)) = -(… * (ψ x + 1 * φ x))
      simp only [H.ev 0 (by omega), H.ev 1 (by omega), H.ev 2 (by omega), H.od, hφ, mir_mir]; /-> ⊢ e 0 (x 0) * (e 1 (x 1) * (e 2 (x 2) * -e 4 (x 3))) * ((ψ fun i => mir (x i)) + 1 * ψ fun i => x i) = -(… * (ψ x + 1 * ψ fun i => mir (x i))) -/ ring
    --> ⊢ ∫ (x : Config 4), … * (ψ x + -1 * φ x) = 0 ∨ ∫ (x : Config 4), … * (ψ x + -1 * φ x) = 0
    · refine .inl (hz _ fun x => ?_)
      --> x : Config 4
      --> ⊢ e 0 ((fun i => mir (x i)) 0) * (e 1 ((fun i => mir (x i)) 1) * (e 2 ((fun i => mir (x i)) 2) * e 3 ((fun i => mir (x i)) 3))) * ((ψ fun i => mir (x i)) + -1 * φ fun i => mir (x i)) = -(… * (ψ x + -1 * φ x))
      simp only [H.ev 0 (by omega), H.ev 1 (by omega), H.ev 2 (by omega), H.ev 3 (by omega), hφ, mir_mir]; /-> ⊢ … * ((ψ fun i => mir (x i)) + -1 * ψ fun i => x i) = -(e 0 (x 0) * (e 1 (x 1) * (e 2 (x 2) * e 3 (x 3))) * (ψ x + -1 * ψ fun i => mir (x i))) -/ ring
  have ex : ∀ s : ℝ, (molecule 4 4 nuclei).energy (fun x => ψ x + s * φ x) = (molecule 4 4 nuclei).energy ψ +
      s * (form (molecule 4 4 nuclei) ψ φ + form (molecule 4 4 nuclei) φ ψ) + s ^ 2 * (molecule 4 4 nuclei).energy φ := fun s => by
    --> s : ℝ
    --> ⊢ ((molecule 4 4 nuclei).energy fun x => ψ x + s * φ x) = (molecule 4 4 nuclei).energy ψ + s * (form (molecule 4 4 nuclei) ψ φ + form (molecule 4 4 nuclei) φ ψ) + s ^ 2 * (molecule 4 4 nuclei).energy φ
    have ht : ∀ i ∈ (univ : Finset (Fin 2)), Trial (![ψ, φ] i) := fun i _ => by fin_cases i; /-> x✝ : (fun i => i) ⟨0, ⋯⟩ ∈ univ  ⊢ Trial (![ψ, φ] ((fun i => i) ⟨0, ⋯⟩)) -/ exacts [hψ.trial, hT.trial]
    have := form_sum_sum (S := molecule 4 4 nuclei) (Weight.molecule _ _) univ univ ![1, s] ![1, s] ht ht
    --> this : (form (molecule 4 4 nuclei) (fun x => ∑ i, ![1, s] i * ![ψ, φ] i x) fun x => ∑ j, ![1, s] j * ![ψ, φ] j x) = ∑ i, ∑ j, ![1, s] i * form (molecule 4 4 nuclei) (![ψ, φ] i) (![ψ, φ] j) * ![1, s] j
    simp [Fin.sum_univ_two, form_self] at this
    --> this : ((molecule 4 4 nuclei).energy fun x => ψ x + s * φ x) = (molecule 4 4 nuclei).energy ψ + form (molecule 4 4 nuclei) ψ φ * s + (s * form (molecule 4 4 nuclei) φ ψ + s * (molecule 4 4 nuclei).energy φ * s)
    rw [this]; /-> ⊢ (molecule 4 4 nuclei).energy ψ + form (molecule 4 4 nuclei) ψ φ * s + (s * form (molecule 4 4 nuclei) φ ψ + s * (molecule 4 4 nuclei).energy φ * s) = … -/ ring
  have en : (∫ x, (ψ x + 1 * φ x) ^ 2) + ∫ x, (ψ x + -1 * φ x) ^ 2 = 2 * ((∫ x, ψ x ^ 2) + ∫ x, φ x ^ 2) := by
    clear_value φ
    rw [← integral_add (by fun_prop) (by fun_prop), ← integral_add (by fun_prop) (by fun_prop), ← integral_const_mul]
    --> ⊢ ∫ (a : Fin 4 → Space), (ψ a + 1 * φ a) ^ 2 + (ψ a + -1 * φ a) ^ 2 = ∫ (a : Fin 4 → Space), 2 * (ψ a ^ 2 + φ a ^ 2)
    congr 1; funext x; /-> x : Fin 4 → Space  ⊢ (ψ x + 1 * φ x) ^ 2 + (ψ x + -1 * φ x) ^ 2 = 2 * (ψ x ^ 2 + φ x ^ 2) -/ ring
  have k1 := key 1 (.inl rfl); have k2 := key (-1) (.inr rfl)
  --> k1 : E * ∫ (x : Fin 4 → Space), (ψ x + 1 * φ x) ^ 2 ≤ (molecule 4 4 nuclei).energy fun x => ψ x + 1 * φ x
  --> k2 : E * ∫ (x : Fin 4 → Space), (ψ x + -1 * φ x) ^ 2 ≤ (molecule 4 4 nuclei).energy fun x => ψ x + -1 * φ x
  rw [ex, e1] at k1 k2; rw [e2] at en
  --> en : … = 2 * ((∫ (x : Fin 4 → Space), ψ x ^ 2) + ∫ (x : Fin 4 → Space), ψ x ^ 2)
  --> k1 : … ≤ (molecule 4 4 nuclei).energy ψ + 1 * (form (molecule 4 4 nuclei) ψ φ + form (molecule 4 4 nuclei) φ ψ) + 1 ^ 2 * (molecule 4 4 nuclei).energy ψ
  --> k2 : … ≤ (molecule 4 4 nuclei).energy ψ + -1 * (form (molecule 4 4 nuclei) ψ φ + form (molecule 4 4 nuclei) φ ψ) + (-1) ^ 2 * (molecule 4 4 nuclei).energy ψ
  have := congrArg (E * ·) en
  --> this : E * ((∫ (x : Fin 4 → Space), (ψ x + 1 * φ x) ^ 2) + ∫ (x : Fin 4 → Space), (ψ x + -1 * φ x) ^ 2) = E * (2 * ((∫ (x : Fin 4 → Space), ψ x ^ 2) + ∫ (x : Fin 4 → Space), ψ x ^ 2))
  beta_reduce at this
  linarith
end
end BH
end

-- Module Srt
section
namespace BH
open Finset QM Real
noncomputable section
abbrev Tri := ℕ → ℕ → ℕ → ℝ
def Z2 (n : ℕ) (f : Mat) : ℝ := ∑ b ∈ range n, ∑ a ∈ range b, f a b
def Z3 (n : ℕ) (f : Tri) : ℝ := ∑ c ∈ range n, Z2 c fun a b => f a b c
def Z4 (n : ℕ) (f : Ten) : ℝ := ∑ d ∈ range n, Z3 d fun a b c => f a b c d
variable {n m : ℕ}
theorem Z2_succ (f) : Z2 (n + 1) f = Z2 n f + ∑ a ∈ range n, f a n := sum_range_succ _ _
theorem Z3_succ (f) : Z3 (n + 1) f = Z3 n f + Z2 n fun a b => f a b n := sum_range_succ _ _
theorem Z4_succ (f) : Z4 (n + 1) f = Z4 n f + Z3 n fun a b c => f a b c n := sum_range_succ _ _
theorem Z1_le {f g : ℕ → ℝ} (h : ∀ a, a < n → f a ≤ g a) : ∑ a ∈ range n, f a ≤ ∑ a ∈ range n, g a :=
  sum_le_sum fun a ha => h a (mem_range.1 ha)
theorem Z2_le {f g : Mat} (h : ∀ a b, a < b → b < n → f a b ≤ g a b) : Z2 n f ≤ Z2 n g :=
  Z1_le fun b hb => Z1_le fun a ha => h a b ha hb
theorem Z3_le {f g : Tri} (h : ∀ a b c, a < b → b < c → c < n → f a b c ≤ g a b c) : Z3 n f ≤ Z3 n g :=
  Z1_le fun c hc => Z2_le fun a b ha hb => h a b c ha hb hc
theorem Z4_le {f g : Ten} (h : ∀ a b c d, a < b → b < c → c < d → d < n → f a b c d ≤ g a b c d) : Z4 n f ≤ Z4 n g :=
  Z1_le fun d hd => Z3_le fun a b c ha hb hc => h a b c d ha hb hc hd
theorem Z1_cg {f g : ℕ → ℝ} (h : ∀ a, a < n → f a = g a) : ∑ a ∈ range n, f a = ∑ a ∈ range n, g a :=
  sum_congr rfl fun a ha => h a (mem_range.1 ha)
theorem Z2_cg {f g : Mat} (h : ∀ a b, a < b → b < n → f a b = g a b) : Z2 n f = Z2 n g :=
  Z1_cg fun b hb => Z1_cg fun a ha => h a b ha hb
theorem Z3_cg {f g : Tri} (h : ∀ a b c, a < b → b < c → c < n → f a b c = g a b c) : Z3 n f = Z3 n g :=
  Z1_cg fun c hc => Z2_cg fun a b ha hb => h a b c ha hb hc
theorem Z4_cg {f g : Ten} (h : ∀ a b c d, a < b → b < c → c < d → d < n → f a b c d = g a b c d) : Z4 n f = Z4 n g :=
  Z1_cg fun d hd => Z3_cg fun a b c ha hb hc => h a b c d ha hb hc hd
@[simp] theorem Z2_zero : Z2 n (fun _ _ => 0) = 0 := by simp [Z2]
@[simp] theorem Z3_zero : Z3 n (fun _ _ _ => 0) = 0 := by simp [Z3]
@[simp] theorem Z4_zero : Z4 n (fun _ _ _ _ => 0) = 0 := by simp [Z4]
theorem Z1_z {f : ℕ → ℝ} (h : ∀ a, a < n → f a = 0) : ∑ a ∈ range n, f a = 0 := (Z1_cg h).trans sum_const_zero
theorem Z2_z {f : Mat} (h : ∀ a b, a < b → b < n → f a b = 0) : Z2 n f = 0 := (Z2_cg h).trans Z2_zero
theorem Z3_z {f : Tri} (h : ∀ a b c, a < b → b < c → c < n → f a b c = 0) : Z3 n f = 0 := (Z3_cg h).trans Z3_zero
theorem Z2_add (f g : Mat) : Z2 n (fun a b => f a b + g a b) = Z2 n f + Z2 n g := by simp only [Z2, sum_add_distrib]
theorem Z3_add (f g : Tri) : Z3 n (fun a b c => f a b c + g a b c) = Z3 n f + Z3 n g := by simp only [Z3, Z2, sum_add_distrib]
theorem Z4_add (f g : Ten) : Z4 n (fun a b c d => f a b c d + g a b c d) = Z4 n f + Z4 n g := by simp only [Z4, Z3, Z2, sum_add_distrib]
theorem Z2_sub (f g : Mat) : Z2 n (fun a b => f a b - g a b) = Z2 n f - Z2 n g := by simp only [Z2, sum_sub_distrib]
theorem Z3_sub (f g : Tri) : Z3 n (fun a b c => f a b c - g a b c) = Z3 n f - Z3 n g := by simp only [Z3, Z2, sum_sub_distrib]
theorem Z4_sub (f g : Ten) : Z4 n (fun a b c d => f a b c d - g a b c d) = Z4 n f - Z4 n g := by simp only [Z4, Z3, Z2, sum_sub_distrib]
theorem Z2_mul (x : ℝ) (f : Mat) : Z2 n (fun a b => x * f a b) = x * Z2 n f := by simp only [Z2, mul_sum]
theorem Z3_mul (x : ℝ) (f : Tri) : Z3 n (fun a b c => x * f a b c) = x * Z3 n f := by simp only [Z3, Z2, mul_sum]
theorem Z4_mul (x : ℝ) (f : Ten) : Z4 n (fun a b c d => x * f a b c d) = x * Z4 n f := by simp only [Z4, Z3, Z2, mul_sum]
theorem Z2_sum {ι} (s : Finset ι) (f : ι → Mat) : Z2 n (fun a b => ∑ i ∈ s, f i a b) = ∑ i ∈ s, Z2 n (f i) := by
  simp only [Z2, sum_comm (t := s)]
theorem Z3_sum {ι} (s : Finset ι) (f : ι → Tri) : Z3 n (fun a b c => ∑ i ∈ s, f i a b c) = ∑ i ∈ s, Z3 n (f i) := by
  simp only [Z3, Z2, sum_comm (t := s)]
theorem Z4_sum {ι} (s : Finset ι) (f : ι → Ten) : Z4 n (fun a b c d => ∑ i ∈ s, f i a b c d) = ∑ i ∈ s, Z4 n (f i) := by
  simp only [Z4, Z3, Z2, sum_comm (t := s)]
theorem Z2_comm (f : Ten) : Z2 n (fun a b => Z2 m fun c d => f a b c d) = Z2 m fun c d => Z2 n fun a b => f a b c d :=
  (Z2_sum _ _).trans (Z1_cg fun _ _ => Z2_sum _ _)
theorem Z1_cut (h : m ≤ n) {f : ℕ → ℝ} (z : ∀ a, m ≤ a → a < n → f a = 0) : ∑ a ∈ range n, f a = ∑ a ∈ range m, f a :=
  (sum_subset (range_mono h) fun a h1 h2 => z a (by simpa using h2) (mem_range.1 h1)).symm
theorem Z2_cut (h : m ≤ n) {f : Mat} (z : ∀ a b, a < b → m ≤ b → b < n → f a b = 0) : Z2 n f = Z2 m f :=
  Z1_cut h fun b h1 h2 => Z1_z fun a ha => z a b ha h1 h2
theorem Z4_cut (h : m ≤ n) {f : Ten} (z : ∀ a b c d, a < b → b < c → c < d → m ≤ d → f a b c d = 0) : Z4 n f = Z4 m f :=
  Z1_cut h fun d h1 _ => Z3_z fun a b c ha hb hc => z a b c d ha hb hc h1
theorem Z2_one {p q : ℕ} (h1 : p < q) (h2 : q < n) (f : Mat) : Z2 n (fun a b => if p = a ∧ q = b then f a b else 0) = f p q := by
  rw [Z2, sum_eq_single q] <;> simp +contextual [h1, h2, eq_comm (a := q)]
theorem sh11 (F : Mat) (z : ∀ a, F a a = 0) : ∑ a ∈ range n, ∑ b ∈ range n, F a b = Z2 n fun a b => F a b + F b a := by
  induction n with
  --> ⊢ ∑ a ∈ range 0, ∑ b ∈ range 0, F a b = Z2 0 fun a b => F a b + F b a
  | zero => simp [Z2]
  --> ih : ∑ a ∈ range n, ∑ b ∈ range n, F a b = Z2 n fun a b => F a b + F b a
  --> ⊢ ∑ a ∈ range (n + 1), ∑ b ∈ range (n + 1), F a b = Z2 (n + 1) fun a b => F a b + F b a
  | succ n ih => simp only [Z2_succ, sum_range_succ, sum_add_distrib, ih, z]; /-> ⊢ (Z2 n fun a b => F a b + F b a) + ∑ b ∈ range n, F n b + (∑ x ∈ range n, F x n + 0) = (Z2 n fun a b => F a b + F b a) + (∑ x ∈ range n, F x n + ∑ b ∈ range n, F n b) -/ ring
theorem sh12 (F : Tri) (z : ∀ a b, F a a b = 0) (z' : ∀ a b, F b a b = 0) :
    ∑ p ∈ range n, Z2 n (fun a b => F p a b) = Z3 n fun i j m => F i j m + F j i m + F m i j := by
  induction n with
  --> ⊢ (∑ p ∈ range 0, Z2 0 fun a b => F p a b) = Z3 0 fun i j m => F i j m + F j i m + F m i j
  | zero => simp [Z3]
  | succ n ih =>
    --> ih : (∑ p ∈ range n, Z2 n fun a b => F p a b) = Z3 n fun i j m => F i j m + F j i m + F m i j
    --> ⊢ (∑ p ∈ range (n + 1), Z2 (n + 1) fun a b => F p a b) = Z3 (n + 1) fun i j m => F i j m + F j i m + F m i j
    simp only [Z3_succ, Z2_succ, sum_range_succ, sum_add_distrib, ih, z', sh11 (fun a b => F a b n) (fun a => z a n), Z2_add, sum_const_zero]; /-> ⊢ ((Z3 n …) + Z2 n fun a b => F n a b) + (((Z2 n fun a b => F a b n) + Z2 n fun a b => F b a n) + 0) = (Z3 n fun i j m => F i j m + F j i m + F m i j) + (((Z2 n fun a b => F a b n) + Z2 n fun a b => F b a n) + Z2 n (F n)) -/ ring
theorem sh22 (F : Ten) (z : ∀ p q a b, p = a ∨ p = b ∨ q = a ∨ q = b → F p q a b = 0) :
    Z2 n (fun p q => Z2 n fun a b => F p q a b) = Z4 n fun i j m l => F i j m l + F i m j l + F i l j m + F j m i l + F j l i m + F m l i j := by
  induction n with
  --> ⊢ (Z2 0 fun p q => Z2 0 fun a b => F p q a b) = Z4 0 …
  | zero => simp [Z4, Z2]
  | succ n ih =>
    --> ih : (Z2 n fun p q => Z2 n fun a b => F p q a b) = Z4 n fun i j m l => F i j m l + F i m j l + F i l j m + F j m i l + F j l i m + F m l i j
    --> ⊢ (Z2 (n + 1) fun p q => Z2 (n + 1) fun a b => F p q a b) = Z4 (n + 1) …
    have h1 := sh12 (n := n) (fun p a b => F p n a b) (fun _ _ => z _ _ _ _ (by simp)) (fun _ _ => z _ _ _ _ (by simp))
    --> h1 : (∑ p ∈ range n, Z2 n fun a b => F p n a b) = Z3 n fun i j m => F i n j m + F j n i m + F m n i j
    have h2 := sh12 (n := n) (fun a p q => F p q a n) (fun _ _ => z _ _ _ _ (by simp)) (fun _ _ => z _ _ _ _ (by simp))
    --> h2 : (∑ p ∈ range n, Z2 n fun a b => F a b p n) = Z3 n fun i j m => F j m i n + F i m j n + F i j m n
    have h3 : ∀ p a, F p n a n = 0 := fun _ _ => z _ _ _ _ (by simp)
    simp only [Z4_succ, Z2_succ, sum_add_distrib, Z2_add, ih, Z2_sum, h1, h2, h3, Z3_add, sum_const_zero]; ring
theorem sh31 (F : Ten) (z : ∀ p q r a, p = a ∨ q = a ∨ r = a → F p q r a = 0) :
    Z3 n (fun p q r => ∑ a ∈ range n, F p q r a) = Z4 n fun i j m l => F i j m l + F i j l m + F i m l j + F j m l i := by
  induction n with
  --> ⊢ (Z3 0 fun p q r => ∑ a ∈ range 0, F p q r a) = Z4 0 …
  | zero => simp [Z4, Z3]
  | succ n ih =>
    --> ih : (Z3 n fun p q r => ∑ a ∈ range n, F p q r a) = Z4 n fun i j m l => F i j m l + F i j l m + F i m l j + F j m l i
    --> ⊢ (Z3 (n + 1) fun p q r => ∑ a ∈ range (n + 1), F p q r a) = Z4 (n + 1) …
    have h2 := sh12 (n := n) (fun a p q => F p q n a) (fun _ _ => z _ _ _ _ (by simp)) (fun _ _ => z _ _ _ _ (by simp))
    --> h2 : (∑ p ∈ range n, Z2 n fun a b => F a b n p) = Z3 n fun i j m => F j m n i + F i m n j + F i j n m
    have h3 : ∀ p q, F p q n n = 0 := fun _ _ => z _ _ _ _ (by simp)
    simp only [Z4_succ, Z3_succ, sum_range_succ, Z3_add, ih, h3, add_zero, Z2_sum, h2]; /-> ⊢ ((Z4 n …) + Z3 n fun a b c => F a b c n) + (((Z3 n fun a b c => F b c n a) + Z3 n fun a b c => F a c n b) + Z3 n fun a b => F a b n) = (Z4 n fun i j m l => F i j m l + F i j l m + F i m l j + F j m l i) + ((((Z3 n fun a b c => F a b c n) + Z3 n fun a b => F a b n) + Z3 n fun a b c => F a c n b) + Z3 n fun a b c => F b c n a) -/ ring
def An2 (u : Mat) : Prop := ∀ a b, u b a = -u a b
def An3 (t : Tri) : Prop := (∀ a b c, t b a c = -t a b c) ∧ ∀ a b c, t a c b = -t a b c
theorem An2.z {u} (h : An2 u) (a) : u a a = 0 := by linarith [h a a]
theorem An3.z {t} (h : An3 t) {a b c} (e : a = b ∨ a = c ∨ b = c) : t a b c = 0 := by
  rcases e with rfl | rfl | rfl
  --> ⊢ t a a c = 0
  · linarith [h.1 a a c]
  --> ⊢ t a b a = 0
  · linarith [h.1 a a b, h.2 a a b]
  --> ⊢ t a b b = 0
  · linarith [h.2 a b b]
variable {c : Ten}
theorem Anti.l (h : Anti c) (d) : An3 fun a b e => c a b e d := ⟨fun _ _ _ => h.s1 _ _ _ _, fun _ _ _ => h.s2 _ _ _ _⟩
theorem Anti.r (h : Anti c) (d) : An3 (c d) := ⟨fun _ _ _ => h.s2 _ _ _ _, fun _ _ _ => h.s3 _ _ _ _⟩
theorem Anti.z (h : Anti c) {p q a b} (e : p = q ∨ p = a ∨ p = b ∨ q = a ∨ q = b ∨ a = b) : c p q a b = 0 := by
  by_cases h1 : p = q ∨ p = a ∨ q = a
  --> h1 : p = q ∨ p = a ∨ q = a
  · exact (h.l b).z h1
  --> h1 : ¬(p = q ∨ p = a ∨ q = a)
  by_cases h2 : q = a ∨ q = b ∨ a = b
  --> h2 : q = a ∨ q = b ∨ a = b
  · exact (h.r p).z h2
  --> h2 : ¬(q = a ∨ q = b ∨ a = b)
  rw [h.s3, neg_eq_zero]; /-> ⊢ c p q b a = 0 -/ exact (h.l a).z (by omega)
theorem Anti.sw (h : Anti c) (p q a b) : c a b p q = c p q a b := by
  linarith [h.s2 a p b q, h.s1 p a b q, h.s3 p a q b, h.s2 p q a b]
theorem Anti.r3 (h : Anti c) (p q a b) : c p b q a = c p q a b := by linarith [h.s2 p q b a, h.s3 p q a b]
theorem Anti.l3 (h : Anti c) (p q a b) : c a p q b = c p q a b := by linarith [h.s1 p a q b, h.s2 p q a b]
def six (ρ : Ten) : Ten := fun i j m l => ρ i j m l - ρ i m j l + ρ i l j m + ρ j m i l - ρ j l i m + ρ m l i j
def four (ρ : Ten) : Ten := fun i j m l => ρ i j m l - ρ i j l m + ρ i m l j - ρ j m l i
def three (ρ : Tri) : Tri := fun i j m => ρ i j m - ρ j i m + ρ m i j
theorem six_sum (h : Anti c) (ρ : Ten) :
    Z2 n (fun p q => Z2 n fun a b => c p q a b * ρ p q a b) = Z4 n fun i j m l => c i j m l * six ρ i j m l := by
  rw [sh22 _ fun p q a b e => by rw [h.z (by omega), zero_mul]]
  --> ⊢ (Z4 n fun i j m l => c i j m l * ρ i j m l + c i m j l * ρ i m j l + c i l j m * ρ i l j m + c j m i l * ρ j m i l + c j l i m * ρ j l i m + c m l i j * ρ m l i j) = …
  refine Z4_cg fun i j m l _ _ _ _ => ?_
  --> i j m l : ℕ;  x✝³ : i < j;  x✝² : j < m;  x✝¹ : m < l;  x✝ : l < n  ⊢ … = c i j m l * six ρ i j m l
  rw [h.sw i j m l, h.sw i m j l, h.sw i l j m, h.s2 i j m l, h.r3 i j m l, six]; /-> ⊢ c i j m l * ρ i j m l + -c i j m l * ρ i m j l + c i j m l * ρ i l j m + c i j m l * ρ j m i l + -c i j m l * ρ j l i m + c i j m l * ρ m l i j = c i j m l * (ρ i j m l - ρ i m j l + ρ i l j m + ρ j m i l - ρ j l i m + ρ m l i j) -/ ring
theorem four_sum (h : Anti c) (ρ : Ten) :
    Z3 n (fun p q r => ∑ a ∈ range n, c p q r a * ρ p q r a) = Z4 n fun i j m l => c i j m l * four ρ i j m l := by
  rw [sh31 _ fun p q a b e => by rw [h.z (by omega), zero_mul]]
  --> ⊢ (Z4 n fun i j m l => c i j m l * ρ i j m l + c i j l m * ρ i j l m + c i m l j * ρ i m l j + c j m l i * ρ j m l i) = …
  refine Z4_cg fun i j m l _ _ _ _ => ?_
  --> i j m l : ℕ;  x✝³ : i < j;  x✝² : j < m;  x✝¹ : m < l;  x✝ : l < n  ⊢ … = c i j m l * four ρ i j m l
  rw [h.s3 i j m l, h.s3 j m i l, ← h.l3 j m i l, ← h.r3 i m l j, four]; /-> ⊢ c i j m l * ρ i j m l + -c i j m l * ρ i j l m + c i j m l * ρ i m l j + -c i j m l * ρ j m l i = c i j m l * (ρ i j m l - ρ i j l m + ρ i m l j - ρ j m l i) -/ ring
theorem three_sum {t} (h : An3 t) (ρ : Tri) :
    ∑ p ∈ range n, Z2 n (fun a b => t p a b * ρ p a b) = Z3 n fun i j m => t i j m * three ρ i j m := by
  rw [sh12 _ (fun a b => by rw [h.z (by omega), zero_mul]) (fun a b => by rw [h.z (by omega), zero_mul])]
  --> ⊢ (Z3 n fun i j m => t i j m * ρ i j m + t j i m * ρ j i m + t m i j * ρ m i j) = …
  refine Z3_cg fun i j m _ _ _ => ?_
  --> i j m : ℕ;  x✝² : i < j;  x✝¹ : j < m;  x✝ : m < n
  --> ⊢ t i j m * ρ i j m + t j i m * ρ j i m + t m i j * ρ m i j = t i j m * three ρ i j m
  rw [h.1 i j m, h.1 i m j, h.2 i j m, three]; /-> ⊢ t i j m * ρ i j m + -t i j m * ρ j i m + - -t i j m * ρ m i j = t i j m * (ρ i j m - ρ j i m + ρ m i j) -/ ring
theorem quad_ng (k : Mat) {x y : ℕ → ℝ} (h : ∀ a, x a = -y a) : quad m k x = quad m k y := by simp [quad, h]
theorem quad_z (k : Mat) {x : ℕ → ℝ} (h : ∀ a, x a = 0) : quad m k x = 0 := by simp [quad, h]
theorem cnt2 {t} (h : An3 t) (k : Mat) : ∑ p ∈ range n, ∑ q ∈ range n, quad m k (t p q) = 2 * Z2 n fun p q => quad m k (t p q) := by
  rw [sh11 _ fun a => quad_z k fun _ => h.z (by omega), ← Z2_mul]
  --> ⊢ (Z2 n fun a b => quad m k (t a b) + quad m k (t b a)) = Z2 n fun a b => 2 * quad m k (t a b)
  exact Z2_cg fun a b _ _ => by rw [quad_ng k (h.1 a b)]; /-> a b : ℕ;  x✝¹ : a < b;  x✝ : b < n  ⊢ quad m k (t a b) + quad m k (t a b) = 2 * quad m k (t a b) -/ ring
theorem cnt3 (h : Anti c) (k : Mat) : Z2 n (fun p q => ∑ r ∈ range n, quad m k (c p q r)) = 3 * Z3 n fun p q r => quad m k (c p q r) := by
  rw [Z2_sum, sh12 _ (fun _ _ => quad_z k fun _ => h.z (by omega)) (fun _ _ => quad_z k fun _ => h.z (by omega)), ← Z3_mul]
  --> ⊢ (Z3 n fun i j m_1 => quad m k (c j m_1 i) + quad m k (c i m_1 j) + quad m k (c i j m_1)) = Z3 n fun a b c_1 => 3 * quad m k (c a b c_1)
  exact Z3_cg fun a b e _ _ _ => by rw [quad_ng k (h.s2 b a e), quad_ng k (h.s1 a b e), quad_ng k (h.s2 a b e)]; /-> a b e : ℕ;  x✝² : a < b;  x✝¹ : b < e;  x✝ : e < n  ⊢ quad m k (c a b e) + quad m k (c a b e) + quad m k (c a b e) = 3 * quad m k (c a b e) -/ ring
theorem nrm3 {t} (h : An3 t) : ∑ p ∈ range n, Z2 n (fun a b => t p a b * t p a b) = 3 * Z3 n fun i j m => t i j m * t i j m := by
  rw [three_sum h, ← Z3_mul]
  --> ⊢ (Z3 n fun i j m => t i j m * three t i j m) = Z3 n fun a b c => 3 * (t a b c * t a b c)
  exact Z3_cg fun i j m _ _ _ => by rw [three, h.1 i j m, h.1 i m j, h.2 i j m]; /-> i j m : ℕ;  x✝² : i < j;  x✝¹ : j < m;  x✝ : m < n  ⊢ t i j m * (t i j m - -t i j m + - -t i j m) = 3 * (t i j m * t i j m) -/ ring
theorem nrm4 (h : Anti c) : Z2 n (fun p q => Z2 n fun a b => c p q a b * c p q a b) = 6 * Z4 n fun i j m l => c i j m l * c i j m l := by
  rw [six_sum h, ← Z4_mul]
  --> ⊢ (Z4 n fun i j m l => c i j m l * six c i j m l) = Z4 n fun a b c_1 d => 6 * (c a b c_1 d * c a b c_1 d)
  exact Z4_cg fun i j m l _ _ _ _ => by rw [six, h.sw i j m l, h.sw i m j l, h.sw i l j m, h.s2 i j m l, h.r3 i j m l]; /-> i j m l : ℕ;  x✝³ : i < j;  x✝² : j < m;  x✝¹ : m < l;  x✝ : l < n  ⊢ c i j m l * (c i j m l - -c i j m l + c i j m l + c i j m l - -c i j m l + c i j m l) = 6 * (c i j m l * c i j m l) -/ ring
theorem one4_eq (h : Anti c) (k : Mat) : one4 n m k c = 6 * Z3 n fun p q r => quad m k (c p q r) := by
  rw [one4, sh11 _ fun a => Z1_z fun _ _ => quad_z k fun _ => h.z (by omega), Z2_add, cnt3 h,
    Z2_cg fun a b _ _ => Z1_cg fun r _ => quad_ng k (h.s1 a b r), cnt3 h]; /-> ⊢ ((3 * …) + 3 * Z3 n fun p q r => quad m k (c p q r)) = 6 * Z3 n fun p q r => quad m k (c p q r) -/ ring
theorem ip_asy {u} (h : An2 u) (L : Mat) : ip n u L = Z2 n fun a b => u a b * (L a b - L b a) := by
  rw [ip, sh11 _ fun a => by rw [h.z, zero_mul]]
  --> ⊢ (Z2 n fun a b => u a b * L a b + u b a * L b a) = Z2 n fun a b => u a b * (L a b - L b a)
  exact Z2_cg fun a b _ _ => by rw [h a b]; /-> a b : ℕ;  x✝¹ : a < b;  x✝ : b < n  ⊢ u a b * L a b + -u a b * L b a = u a b * (L a b - L b a) -/ ring
theorem ip4_eq (h : Anti c) : ip4 n c c = 24 * Z4 n fun i j m l => c i j m l * c i j m l := by
  have : ip4 n c c = 4 * Z2 n (fun p q => Z2 n fun a b => c p q a b * c p q a b) := by
    rw [ip4, sh11 _ fun a => Z1_z fun _ _ => Z1_z fun _ _ => by rw [h.z (by omega), zero_mul], ← Z2_mul]
    --> ⊢ (Z2 n fun a b => ip n (c a b) (c a b) + ip n (c b a) (c b a)) = Z2 n fun a b => 4 * Z2 n fun a_1 b_1 => c a b a_1 b_1 * c a b a_1 b_1
    refine Z2_cg fun p q _ _ => ?_
    --> p q : ℕ;  x✝¹ : p < q;  x✝ : q < n
    --> ⊢ ip n (c p q) (c p q) + ip n (c q p) (c q p) = 4 * Z2 n fun a b => c p q a b * c p q a b
    rw [ip_asy (h.s3 p q), ip_asy (h.s3 q p), ← Z2_add, ← Z2_mul]
    --> ⊢ (Z2 n fun a b => c p q a b * (c p q a b - c p q b a) + c q p a b * (c q p a b - c q p b a)) = Z2 n fun a b => 4 * (c p q a b * c p q a b)
    exact Z2_cg fun a b _ _ => by rw [h.s1 p q, h.s1 p q, h.s3 p q a b]; /-> a b : ℕ;  x✝¹ : a < b;  x✝ : b < n  ⊢ c p q a b * (c p q a b - -c p q a b) + -c p q a b * (-c p q a b - - -c p q a b) = 4 * (c p q a b * c p q a b) -/ ring
  rw [this, nrm4 h]; /-> ⊢ 4 * (6 * Z4 n fun i j m l => c i j m l * c i j m l) = 24 * Z4 n fun i j m l => c i j m l * c i j m l -/ ring
def Q2 (n : ℕ) (V : Ten) (u w : Mat) : ℝ := Z2 n fun a b => u a b * Z2 n fun e f => w e f * V a b e f
end
end BH
end

-- Module Kron
def Kron.Facts : Prop :=
  (∀ «o» : ℕ, «o» < (3 : ℕ) → (((Numerics.«kr_f» «o» (1 : ℝ)) * (Numerics.«kr_f» «o» (-(1 : ℝ)))) ≤ ((0.00000022 : ℝ) ^ (2 : ℕ)))) ∧
  (Numerics.psd Numerics.«bh_M» fun «a» «b» : ℕ => (Numerics.«lb_eo» (1 : ℕ) «a» «b»)) ∧
  (Numerics.psd Numerics.«bh_M» fun «a» «b» : ℕ => (((Numerics.«kr_o» (0 : ℕ) «a» «b») - (Numerics.«lb_eo» (1 : ℕ) «a» «b»)) - ((0.00000066 : ℝ) * (Nat.cast (if («a» = «b») then (1 : ℕ) else (0 : ℕ)) : ℝ)))) ∧
  True
section
namespace BH
open Finset QM Real
open Numerics (psd bh_M bh_par lb_eo kr_o kr_i kr_p kr_f kr_off kr_st)
noncomputable section
abbrev BF := LinearMap.BilinForm ℝ Mat
def Im : Mat := fun a b => if a = b then 1 else 0
def trp (y : Mat) : Mat := fun a b => y b a
def asy : Mat →ₗ[ℝ] Mat where
  toFun y := y - trp y
  map_add' y z := by ext a b; simp [trp]; /-> a b : ℕ  ⊢ y a b + z a b - (y b a + z b a) = y a b - y b a + (z a b - z b a) -/ ring
  map_smul' t y := by ext a b; simp [trp]; /-> a b : ℕ  ⊢ t * y a b - t * y b a = t * (y a b - y b a) -/ ring
theorem asy_ap (y : Mat) (a b) : asy y a b = y a b - y b a := rfl
def krB (A B : Mat) : BF := LinearMap.mk₂ ℝ (kr bh_M A B)
  (by intros; /-> ⊢ kr bh_M A B (m₁✝ + m₂✝) n✝ = kr bh_M A B m₁✝ n✝ + kr bh_M A B m₂✝ n✝ -/ simp only [kr, Pi.add_apply, add_mul, sum_add_distrib])
  (by intros; /-> c✝ : ℝ  ⊢ kr bh_M A B (c✝ • m✝) n✝ = c✝ • kr bh_M A B m✝ n✝ -/ simp only [kr, Pi.smul_apply, smul_eq_mul, mul_sum, mul_assoc])
  (by intros; /-> ⊢ kr bh_M A B m✝ (n₁✝ + n₂✝) = kr bh_M A B m✝ n₁✝ + kr bh_M A B m✝ n₂✝ -/ simp only [kr, Pi.add_apply, mul_add, sum_add_distrib])
  (by intro c y z; /-> c : ℝ;  y z : Mat  ⊢ kr bh_M A B y (c • z) = c • kr bh_M A B y z -/ simp only [kr, Pi.smul_apply, smul_eq_mul, mul_sum, mul_left_comm c])
def IB : BF := LinearMap.mk₂ ℝ (ip bh_M)
  (by intros; /-> m₁✝ m₂✝ n✝ : Mat  ⊢ ip bh_M (m₁✝ + m₂✝) n✝ = ip bh_M m₁✝ n✝ + ip bh_M m₂✝ n✝ -/ simp only [ip, Pi.add_apply, add_mul, sum_add_distrib])
  (by intros; /-> c✝ : ℝ;  m✝ n✝ : Mat  ⊢ ip bh_M (c✝ • m✝) n✝ = c✝ • ip bh_M m✝ n✝ -/ simp only [ip, Pi.smul_apply, smul_eq_mul, mul_sum, mul_assoc])
  (by intros; /-> m✝ n₁✝ n₂✝ : Mat  ⊢ ip bh_M m✝ (n₁✝ + n₂✝) = ip bh_M m✝ n₁✝ + ip bh_M m✝ n₂✝ -/ simp only [ip, Pi.add_apply, mul_add, sum_add_distrib])
  (by intro c y z; /-> c : ℝ;  y z : Mat  ⊢ ip bh_M y (c • z) = c • ip bh_M y z -/ simp only [ip, Pi.smul_apply, smul_eq_mul, mul_sum, mul_left_comm c])
theorem IB_ap (y z) : IB y z = ∑ a ∈ range bh_M, ∑ b ∈ range bh_M, y a b * z a b := rfl
theorem IB_comm (y z) : IB y z = IB z y := by simp only [IB_ap, mul_comm]
theorem krB_ap (A B y z) : krB A B y z = kr bh_M A B y z := rfl
theorem kr_prod (M A B y z) : kr M A B y z = ∑ p ∈ range M ×ˢ range M, ∑ q ∈ range M ×ˢ range M,
    y p.1 p.2 * (A p.1 q.1 * B p.2 q.2) * z q.1 q.2 := by simp only [kr, sum_product]
theorem kr_trp (M A B y z) : kr M A B (trp y) (trp z) = kr M B A y z := by
  unfold kr trp; rw [sum_comm]; refine sum_congr rfl fun a _ => sum_congr rfl fun b _ => ?_
  --> a : ℕ;  x✝¹ : a ∈ range M;  b : ℕ;  x✝ : b ∈ range M
  --> ⊢ ∑ c ∈ range M, ∑ d ∈ range M, y a b * (A b c * B a d) * z d c = ∑ c ∈ range M, ∑ d ∈ range M, y a b * (B a c * A b d) * z c d
  rw [sum_comm]; /-> ⊢ ∑ y_1 ∈ range M, ∑ x ∈ range M, y a b * (A b x * B a y_1) * z y_1 x = … -/ simp only [mul_comm (A _ _)]
theorem kr_comm {A B : Mat} (hA : ∀ a b, A a b = A b a) (hB : ∀ a b, B a b = B b a) (M y z) :
    kr M A B y z = kr M A B z y := by
  rw [kr_prod, kr_prod, sum_comm]; refine sum_congr rfl fun a _ => sum_congr rfl fun b _ => ?_
  --> a : ℕ × ℕ;  x✝¹ : a ∈ range M ×ˢ range M;  b : ℕ × ℕ;  x✝ : b ∈ range M ×ˢ range M
  --> ⊢ y b.1 b.2 * (A b.1 a.1 * B b.2 a.2) * z a.1 a.2 = z a.1 a.2 * (A a.1 b.1 * B a.2 b.2) * y b.1 b.2
  rw [hA, hB]; /-> ⊢ y b.1 b.2 * (A a.1 b.1 * B a.2 b.2) * z a.1 a.2 = z a.1 a.2 * (A a.1 b.1 * B a.2 b.2) * y b.1 b.2 -/ ring
theorem kr_psd {M} {A B : Mat} (hA : psd M A) (hs : ∀ a b, A a b = A b a) (hB : psd M B) (y) :
    0 ≤ kr M A B y y := by
  have h : psd M fun a c => ∑ b ∈ range M, ∑ d ∈ range M, y a b * B b d * y c d := fun x => by
    --> x : ℕ → ℝ
    refine (hB fun b => ∑ a ∈ range M, x a * y a b).trans_eq ?_
    --> ⊢ ∑ i ∈ range M, ∑ j ∈ range M, (∑ a ∈ range M, x a * y a i) * B i j * ∑ a ∈ range M, x a * y a j = …
    simp only [sum_mul, mul_sum]
    --> ⊢ ∑ x_1 ∈ range M, ∑ x_2 ∈ range M, ∑ x_3 ∈ range M, ∑ i ∈ range M, x i * y i x_1 * B x_1 x_2 * (x x_3 * y x_3 x_2) = ∑ x_1 ∈ range M, ∑ x_2 ∈ range M, ∑ x_3 ∈ range M, ∑ i ∈ range M, x x_1 * (y x_1 x_3 * B x_3 i * y x_2 i) * x x_2
    simp only [← sum_product']
    --> ⊢ ∑ x_1 ∈ range M ×ˢ range M ×ˢ range M ×ˢ range M, x x_1.2.2.2 * y x_1.2.2.2 x_1.1 * B x_1.1 x_1.2.1 * (x x_1.2.2.1 * y x_1.2.2.1 x_1.2.1) = ∑ x_1 ∈ range M ×ˢ range M ×ˢ range M ×ˢ range M, x x_1.1 * (y x_1.1 x_1.2.2.1 * B x_1.2.2.1 x_1.2.2.2 * y x_1.2.1 x_1.2.2.2) * x x_1.2.1
    exact sum_nbij' (fun p => (p.2.2.2, p.2.2.1, p.1, p.2.1)) (fun p => (p.2.2.1, p.2.2.2, p.2.1, p.1))
      (by simp +contextual) (by simp +contextual) (by simp) (by simp) (by intros; /-> a✝¹ : ℕ × ℕ × ℕ × ℕ;  a✝ : a✝¹ ∈ range M ×ˢ range M ×ˢ range M ×ˢ range M  ⊢ (long) -/ ring)
  refine (psd_trace h hA fun _ _ _ _ => hs _ _).trans_eq (sum_congr rfl fun a _ => ?_)
  --> a : ℕ;  x✝ : a ∈ range M
  --> ⊢ ∑ j ∈ range M, (∑ b ∈ range M, ∑ d ∈ range M, y a b * B b d * y j d) * A a j = ∑ b ∈ range M, ∑ c ∈ range M, ∑ d ∈ range M, y a b * (A a c * B b d) * y c d
  simp only [sum_mul]; rw [sum_comm]
  --> ⊢ ∑ y_1 ∈ range M, ∑ x ∈ range M, ∑ i ∈ range M, y a y_1 * B y_1 i * y x i * A a x = …
  exact sum_congr rfl fun _ _ => sum_congr rfl fun _ _ => sum_congr rfl fun _ _ => by ring
theorem kr_sq (M A B y) : kr M A B y y ^ 2 ≤ ((∑ a ∈ range M, ∑ b ∈ range M, A a b ^ 2) *
    ∑ a ∈ range M, ∑ b ∈ range M, B a b ^ 2) * ip M y y ^ 2 := by
  have := sum_mul_sq_le_sq_mul_sq ((range M ×ˢ range M) ×ˢ (range M ×ˢ range M))
    (fun p => A p.1.1 p.2.1 * B p.1.2 p.2.2) (fun p => y p.1.1 p.1.2 * y p.2.1 p.2.2)
  --> this : (∑ i ∈ (range M ×ˢ range M) ×ˢ range M ×ˢ range M, A i.1.1 i.2.1 * B i.1.2 i.2.2 * (y i.1.1 i.1.2 * y i.2.1 i.2.2)) ^ 2 ≤ (∑ i ∈ (range M ×ˢ range M) ×ˢ range M ×ˢ range M, (A i.1.1 i.2.1 * B i.1.2 i.2.2) ^ 2) * ∑ i ∈ (range M ×ˢ range M) ×ˢ range M ×ˢ range M, (y i.1.1 i.1.2 * y i.2.1 i.2.2) ^ 2
  refine le_of_eq_of_le ?_ (this.trans_eq ?_)
  --> ⊢ kr M A B y y ^ 2 = (∑ i ∈ (range M ×ˢ range M) ×ˢ range M ×ˢ range M, A i.1.1 i.2.1 * B i.1.2 i.2.2 * (y i.1.1 i.1.2 * y i.2.1 i.2.2)) ^ 2
  · congr 1; simp only [kr, sum_product]
    --> ⊢ ∑ a ∈ range M, ∑ b ∈ range M, ∑ c ∈ range M, ∑ d ∈ range M, y a b * (A a c * B b d) * y c d = ∑ x ∈ range M, ∑ x_1 ∈ range M, ∑ x_2 ∈ range M, ∑ x_3 ∈ range M, A x x_2 * B x_1 x_3 * (y x x_1 * y x_2 x_3)
    iterate 4 refine sum_congr rfl fun _ _ => ?_
    --> x✝⁶ : x✝⁷ ∈ range M;  x✝⁴ : x✝⁵ ∈ range M;  x✝² : x✝³ ∈ range M;  x✝ : x✝¹ ∈ range M
    --> ⊢ y x✝⁷ x✝⁵ * (A x✝⁷ x✝³ * B x✝⁵ x✝¹) * y x✝³ x✝¹ = A x✝⁷ x✝³ * B x✝⁵ x✝¹ * (y x✝⁷ x✝⁵ * y x✝³ x✝¹)
    ring
  --> ⊢ (∑ i ∈ (range M ×ˢ range M) ×ˢ range M ×ˢ range M, (A i.1.1 i.2.1 * B i.1.2 i.2.2) ^ 2) * ∑ i ∈ (range M ×ˢ range M) ×ˢ range M ×ˢ range M, (y i.1.1 i.1.2 * y i.2.1 i.2.2) ^ 2 = …
  congr 1
  --> ⊢ ∑ i ∈ …, (A i.1.1 i.2.1 * B i.1.2 i.2.2) ^ 2 = … * …
  · simp only [sum_product, mul_pow]; rw [sum_mul_sum]; /-> ⊢ ∑ x ∈ range M, ∑ x_1 ∈ range M, ∑ x_2 ∈ range M, ∑ x_3 ∈ range M, A x x_2 ^ 2 * B x_1 x_3 ^ 2 = ∑ i ∈ range M, ∑ j ∈ range M, (∑ b ∈ range M, A i b ^ 2) * ∑ b ∈ range M, B j b ^ 2 -/ simp only [sum_mul_sum]
  --> ⊢ ∑ i ∈ (range M ×ˢ range M) ×ˢ range M ×ˢ range M, (y i.1.1 i.1.2 * y i.2.1 i.2.2) ^ 2 = ip M y y ^ 2
  · rw [ip, ← sum_product', sq, sum_mul_sum, ← sum_product']; /-> ⊢ … = ∑ x ∈ (range M ×ˢ range M) ×ˢ range M ×ˢ range M, y x.1.1 x.1.2 * y x.1.1 x.1.2 * (y x.2.1 x.2.2 * y x.2.1 x.2.2) -/ exact sum_congr rfl fun _ _ => by ring
theorem Im_comm (a b) : Im a b = Im b a := by simp [Im, eq_comm]
theorem Im_psd (M) : psd M Im := fun x => by
  have := quad_diagonal (n := M) (fun _ => 1) x
  --> this : quad M (fun i j => if i = j then 1 else 0) x = ∑ i ∈ range M, 1 * x i ^ 2
  exact le_of_le_of_eq (by positivity) this.symm
def LO (A L : Mat) : Mat := fun a b => ∑ c ∈ range bh_M, L a c * A b c
def OL (A L : Mat) : Mat := fun a b => ∑ c ∈ range bh_M, L c b * A a c
theorem kr_eq (A B y z) : kr bh_M A B y z = IB y (OL A (LO B z)) := by
  simp only [kr, IB_ap, OL, LO, sum_mul, mul_sum]
  --> ⊢ ∑ a ∈ range bh_M, ∑ b ∈ range bh_M, ∑ c ∈ range bh_M, ∑ d ∈ range bh_M, y a b * (A a c * B b d) * z c d = ∑ x ∈ range bh_M, ∑ x_1 ∈ range bh_M, ∑ x_2 ∈ range bh_M, ∑ i ∈ range bh_M, y x x_1 * (z x_2 i * B x_1 i * A x x_2)
  iterate 4 refine sum_congr rfl fun _ _ => ?_
  --> x✝⁷ : ℕ;  x✝⁶ : x✝⁷ ∈ range bh_M;  x✝⁵ : ℕ;  x✝⁴ : x✝⁵ ∈ range bh_M;  x✝³ : ℕ;  x✝² : x✝³ ∈ range bh_M
  --> x✝¹ : ℕ;  x✝ : x✝¹ ∈ range bh_M
  --> ⊢ y x✝⁷ x✝⁵ * (A x✝⁷ x✝³ * B x✝⁵ x✝¹) * z x✝³ x✝¹ = y x✝⁷ x✝⁵ * (z x✝³ x✝¹ * B x✝⁵ x✝¹ * A x✝⁷ x✝³)
  ring
theorem kr_AI (A y z) : kr bh_M A Im y z = IB y (OL A z) := by
  rw [kr_eq, IB_ap, IB_ap]; refine sum_congr rfl fun a _ => sum_congr rfl fun b hb => ?_
  --> a : ℕ;  x✝ : a ∈ range bh_M;  b : ℕ;  hb : b ∈ range bh_M
  --> ⊢ y a b * OL A (LO Im z) a b = y a b * OL A z a b
  simp [OL, LO, Im, mem_range.1 hb]
theorem kr_IA (A y z) : kr bh_M Im A y z = IB y (LO A z) := by
  rw [kr_eq, IB_ap, IB_ap]; refine sum_congr rfl fun a ha => sum_congr rfl fun b _ => ?_
  --> a : ℕ;  ha : a ∈ range bh_M;  b : ℕ;  x✝ : b ∈ range bh_M
  --> ⊢ y a b * OL Im (LO A z) a b = y a b * LO A z a b
  simp [OL, Im, mem_range.1 ha]
theorem kr_II (y z) : kr bh_M Im Im y z = IB y z := by
  rw [kr_IA, IB_ap, IB_ap]; refine sum_congr rfl fun a _ => sum_congr rfl fun b hb => ?_
  --> a : ℕ;  x✝ : a ∈ range bh_M;  b : ℕ;  hb : b ∈ range bh_M  ⊢ y a b * LO Im z a b = y a b * z a b
  simp [LO, Im, mem_range.1 hb]
theorem kp_comm (o a b) : bh_par a = kr_p o b ↔ bh_par b = kr_p o a := by
  have := par_lt a; have := par_lt b; unfold kr_p; /-> this✝ : bh_par a < 2;  this : bh_par b < 2  ⊢ bh_par a = (bh_par b + if o = 3 then 1 else 0) % 2 ↔ bh_par b = (bh_par a + if o = 3 then 1 else 0) % 2 -/ split_ifs <;> omega
theorem ko_comm (o a b) : kr_o o a b = kr_o o b a := by
  simp only [kr_o, kr_i, kp_comm o a b, max_comm a b, min_comm a b]
theorem ko_z {o a b} (h : bh_par b ≠ kr_p o a) : kr_o o a b = 0 := by
  rw [ko_comm]; /-> ⊢ kr_o o b a = 0 -/ simp [kr_o, kr_i, h]
theorem ki_le (o a b) : kr_i o a b ≤ 2 * kr_off := by unfold kr_i; /-> ⊢ (if bh_par a = kr_p o b then min (Numerics.kr_i0 o (max a b) (min a b)) (2 * kr_off) else kr_off) ≤ 2 * kr_off -/ split_ifs <;> omega
def S0 : BF := krB (kr_o 0) Im + krB Im (kr_o 0) - (2:ℝ) • ∑ o ∈ range 3, krB (kr_o (o+1)) (kr_o (o+1))
theorem S0_ap (y z) : S0 y z = kr bh_M (kr_o 0) Im y z + kr bh_M Im (kr_o 0) y z -
    2 * ∑ o ∈ range 3, kr bh_M (kr_o (o+1)) (kr_o (o+1)) y z := by simp [S0, krB_ap]
theorem S0_comm (y z) : S0 y z = S0 z y := by
  simp only [S0_ap, kr_comm (ko_comm _) Im_comm _ y, kr_comm Im_comm (ko_comm _) _ y, kr_comm (ko_comm _) (ko_comm _) _ y]
theorem S0_trp (y z) : S0 (trp y) (trp z) = S0 y z := by simp only [S0_ap, kr_trp]; /-> ⊢ kr bh_M Im (kr_o 0) y z + kr bh_M (kr_o 0) Im y z - 2 * ∑ x ∈ range 3, kr bh_M (kr_o (x + 1)) (kr_o (x + 1)) y z = kr bh_M (kr_o 0) Im y z + kr bh_M Im (kr_o 0) y z - 2 * ∑ x ∈ range 3, kr bh_M (kr_o (x + 1)) (kr_o (x + 1)) y z -/ ring
theorem sOf_eq (τ y) : sOf bh_M orb τ y = sExact bh_M (lb_eo 0) (lb_eo 1) (fun k => lb_eo (k.1+2)) τ y := by
  unfold sOf; congr 1
  --> ⊢ (fun a b => mel (fun x => 1) (orb a) (orb b)) = lb_eo 0
  · ext a b; rw [← eo_eq]; /-> a b : ℕ  ⊢ mel (fun x => 1) (orb a) (orb b) = ((OB 0 0) (cf 0 a)) (cf 0 b) -/ rfl
  --> ⊢ (fun a b => mel (fun x => ‖x‖ ^ 2) (orb a) (orb b)) = lb_eo 1
  · ext a b; rw [← eo_eq]; /-> a b : ℕ  ⊢ mel (fun x => ‖x‖ ^ 2) (orb a) (orb b) = ((OB 1 0) (cf 0 a)) (cf 0 b) -/ rfl
  --> ⊢ (fun k a b => mel (fun x => x.ofLp k) (orb a) (orb b)) = fun k => lb_eo (↑k + 2)
  · ext k a b; rw [← eo_eq]; /-> k : Fin 3;  a b : ℕ  ⊢ mel (fun x => x.ofLp k) (orb a) (orb b) = ((OB (↑k + 2) 0) (cf 0 a)) (cf 0 b) -/ fin_cases k <;> rfl
theorem sOf_le (B : Bas.Facts) (H : Kron.Facts) {τ : ℝ} (hτ : 0 ≤ τ) (y) :
    sOf bh_M orb τ y ≤ S0 y y + τ * IB y y := by
  obtain ⟨h1, h2, h3, -⟩ := H
  --> h1 : ∀ o < 3, kr_f o 1 * kr_f o (-1) ≤ 22e-8 ^ 2;  h2 : psd bh_M fun a b => lb_eo 1 a b
  --> h3 : psd bh_M fun a b => kr_o 0 a b - lb_eo 1 a b - 66e-8 * ↑(if a = b then 1 else 0)
  have hG : psd bh_M fun a b => Im a b - lb_eo 0 a b := psd_congr B.2.1 (by intros; /-> i✝ : ℕ;  a✝¹ : i✝ < bh_M;  j✝ : ℕ;  a✝ : j✝ < bh_M  ⊢ ↑(if i✝ = j✝ then 1 else 0) - lb_eo 0 i✝ j✝ = Im i✝ j✝ - lb_eo 0 i✝ j✝ -/ simp [Im])
  have hQ : psd bh_M fun a b => kr_o 0 a b - lb_eo 1 a b - 0.00000066 * Im a b :=
    psd_congr h3 (by intros; simp only [Im]; /-> i✝ : ℕ;  a✝¹ : i✝ < bh_M;  j✝ : ℕ;  a✝ : j✝ < bh_M  ⊢ kr_o 0 i✝ j✝ - lb_eo 1 i✝ j✝ - 66e-8 * ↑(if i✝ = j✝ then 1 else 0) = kr_o 0 i✝ j✝ - lb_eo 1 i✝ j✝ - 66e-8 * if i✝ = j✝ then 1 else 0 -/ split_ifs <;> norm_num)
  have l1 : ∀ (A A' B y : Mat), kr bh_M (fun a b => A a b - A' a b) B y y = kr bh_M A B y y - kr bh_M A' B y y := by
    intros; /-> ⊢ kr bh_M (fun a b => A✝ a b - A'✝ a b) B✝ y✝ y✝ = kr bh_M A✝ B✝ y✝ y✝ - kr bh_M A'✝ B✝ y✝ y✝ -/ simp only [kr, sub_mul, mul_sub, sum_sub_distrib]
  have l2 : ∀ (A A' B y : Mat), kr bh_M B (fun a b => A a b - A' a b) y y = kr bh_M B A y y - kr bh_M B A' y y := by
    intros; /-> ⊢ kr bh_M B✝ (fun a b => A✝ a b - A'✝ a b) y✝ y✝ = kr bh_M B✝ A✝ y✝ y✝ - kr bh_M B✝ A'✝ y✝ y✝ -/ simp only [kr, sub_mul, mul_sub, sum_sub_distrib]
  have l3 : ∀ (t : ℝ) (A B y : Mat), kr bh_M (fun a b => t * A a b) B y y = t * kr bh_M A B y y := by
    intro t A B y; /-> t : ℝ;  A B : Mat -/ simp only [kr, mul_sum, mul_assoc, mul_left_comm t]
  have hy : 0 ≤ IB y y := by rw [IB_ap]; /-> ⊢ 0 ≤ ∑ a ∈ range bh_M, ∑ b ∈ range bh_M, y a b * y a b -/ exact sum_nonneg fun _ _ => sum_nonneg fun _ _ => mul_self_nonneg _
  have q : ∀ y, kr bh_M (lb_eo 1) (lb_eo 0) y y + 0.00000066 * kr bh_M Im Im y y ≤ kr bh_M (kr_o 0) Im y y := fun y => by
    --> hy : 0 ≤ (IB y✝) y✝
    --> ⊢ kr bh_M (lb_eo 1) (lb_eo 0) y y + 66e-8 * kr bh_M Im Im y y ≤ kr bh_M (kr_o 0) Im y y
    have a := kr_psd h2 (eo_comm 1) hG y
    --> a : 0 ≤ kr bh_M (fun a b => lb_eo 1 a b) (fun a b => Im a b - lb_eo 0 a b) y y
    have b := kr_psd hQ (fun a b => by rw [ko_comm, eo_comm, Im_comm]) (Im_psd _) y
    --> b : 0 ≤ kr bh_M (fun a b => kr_o 0 a b - lb_eo 1 a b - 66e-8 * Im a b) Im y y
    rw [l2] at a; rw [l1, l1, l3] at b; /-> a : 0 ≤ kr bh_M (fun a b => lb_eo 1 a b) Im y y - kr bh_M (fun a b => lb_eo 1 a b) (lb_eo 0) y y;  b : 0 ≤ kr bh_M (kr_o 0) Im y y - kr bh_M (lb_eo 1) Im y y - 66e-8 * kr bh_M Im Im y y -/ linarith
  have q1 := q y; have q2 := q (trp y); simp only [kr_trp] at q2
  --> q1 : kr bh_M (lb_eo 1) (lb_eo 0) y y + 66e-8 * kr bh_M Im Im y y ≤ kr bh_M (kr_o 0) Im y y
  --> q2 : kr bh_M (lb_eo 0) (lb_eo 1) y y + 66e-8 * kr bh_M Im Im y y ≤ kr bh_M Im (kr_o 0) y y
  have hG0 : psd bh_M (lb_eo 0) := fun x => by
    have h := quad_bil bh_M (OB 0 0) (cf 0) (cf 0) x
    --> h : quad bh_M (fun p q => ((OB 0 0) (cf 0 p)) (cf 0 q)) x = ((OB 0 0) (∑ p ∈ range bh_M, x p • cf 0 p)) (∑ p ∈ range bh_M, x p • cf 0 p)
    simp only [eo_eq] at h
    --> h : quad bh_M (fun p q => lb_eo 0 p q) x = …
    refine le_of_le_of_eq ?_ h.symm
    --> ⊢ 0 ≤ ((OB 0 0) (∑ p ∈ range bh_M, x p • cf 0 p)) (∑ p ∈ range bh_M, x p • cf 0 p)
    exact MeasureTheory.integral_nonneg fun z => mul_nonneg zero_le_one (mul_self_nonneg _)
  have g1 := kr_psd hG0 (eo_comm 0) hG y
  --> g1 : 0 ≤ kr bh_M (lb_eo 0) (fun a b => Im a b - lb_eo 0 a b) y y
  have g2 := kr_psd hG (fun a b => by rw [eo_comm, Im_comm]) (Im_psd _) y
  --> g2 : 0 ≤ kr bh_M (fun a b => Im a b - lb_eo 0 a b) Im y y
  rw [l2] at g1; rw [l1] at g2; rw [kr_II] at g2 q1 q2
  --> q1 : kr bh_M (lb_eo 1) (lb_eo 0) y y + 66e-8 * (IB y) y ≤ kr bh_M (kr_o 0) Im y y
  --> q2 : kr bh_M (lb_eo 0) (lb_eo 1) y y + 66e-8 * (IB y) y ≤ kr bh_M Im (kr_o 0) y y
  --> g1 : 0 ≤ kr bh_M (lb_eo 0) Im y y - kr bh_M (lb_eo 0) (lb_eo 0) y y
  --> g2 : 0 ≤ (IB y) y - kr bh_M (lb_eo 0) Im y y
  have x : ∀ o < 3, kr bh_M (kr_o (o+1)) (kr_o (o+1)) y y - kr bh_M (lb_eo (o+2)) (lb_eo (o+2)) y y ≤ 0.00000022 * IB y y := fun o ho => by
    --> o : ℕ;  ho : o < 3
    --> ⊢ kr bh_M (kr_o (o + 1)) (kr_o (o + 1)) y y - kr bh_M (lb_eo (o + 2)) (lb_eo (o + 2)) y y ≤ 22e-8 * (IB y) y
    have f : ∀ s t : ℝ, kr_f o s * kr_f o t ≤ 0.00000022 ^ 2 → kr bh_M (fun a b => kr_o (o+1) a b + s * lb_eo (o+2) a b)
        (fun a b => kr_o (o+1) a b + t * lb_eo (o+2) a b) y y ≤ 0.00000022 * IB y y := fun s t h => by
      --> s t : ℝ;  h : kr_f o s * kr_f o t ≤ 22e-8 ^ 2
      --> ⊢ kr bh_M (fun a b => kr_o (o + 1) a b + s * lb_eo (o + 2) a b) (fun a b => kr_o (o + 1) a b + t * lb_eo (o + 2) a b) y y ≤ 22e-8 * (IB y) y
      refine le_of_sq_le_sq ((kr_sq _ _ _ _).trans ?_) (by positivity)
      --> ⊢ ((∑ a ∈ range bh_M, ∑ b ∈ range bh_M, (kr_o (o + 1) a b + s * lb_eo (o + 2) a b) ^ 2) * ∑ a ∈ range bh_M, ∑ b ∈ range bh_M, (kr_o (o + 1) a b + t * lb_eo (o + 2) a b) ^ 2) * ip bh_M y y ^ 2 ≤ (22e-8 * (IB y) y) ^ 2
      rw [mul_pow]; /-> ⊢ … ≤ 22e-8 ^ 2 * (IB y) y ^ 2 -/ exact mul_le_mul_of_nonneg_right h (sq_nonneg _)
    have := h1 o ho
    --> this : kr_f o 1 * kr_f o (-1) ≤ 22e-8 ^ 2
    have a := f 1 (-1) (by linarith); have b := f (-1) 1 (by linarith)
    --> a : kr bh_M (fun a b => kr_o (o + 1) a b + 1 * lb_eo (o + 2) a b) (fun a b => kr_o (o + 1) a b + -1 * lb_eo (o + 2) a b) y y ≤ 22e-8 * (IB y) y
    --> b : kr bh_M (fun a b => kr_o (o + 1) a b + -1 * lb_eo (o + 2) a b) (fun a b => kr_o (o + 1) a b + 1 * lb_eo (o + 2) a b) y y ≤ 22e-8 * (IB y) y
    refine le_of_eq_of_le ?_ (le_of_le_of_eq (mul_le_mul_of_nonneg_left (add_le_add a b) (by norm_num : (0:ℝ) ≤ 1/2)) (by ring))
    --> ⊢ … = 1 / 2 * (kr bh_M (fun a b => kr_o (o + 1) a b + 1 * lb_eo (o + 2) a b) (fun a b => kr_o (o + 1) a b + -1 * lb_eo (o + 2) a b) y y + kr bh_M (fun a b => kr_o (o + 1) a b + -1 * lb_eo (o + 2) a b) (fun a b => kr_o (o + 1) a b + 1 * lb_eo (o + 2) a b) y y)
    simp only [kr, ← sum_add_distrib, ← sum_sub_distrib, mul_sum]
    iterate 4 refine sum_congr rfl fun _ _ => ?_
    --> x✝⁶ : x✝⁷ ∈ range bh_M;  x✝⁴ : x✝⁵ ∈ range bh_M;  x✝² : x✝³ ∈ range bh_M;  x✝ : x✝¹ ∈ range bh_M
    --> ⊢ y x✝⁷ x✝⁵ * (kr_o (o + 1) x✝⁷ x✝³ * kr_o (o + 1) x✝⁵ x✝¹) * y x✝³ x✝¹ - y x✝⁷ x✝⁵ * (lb_eo (o + 2) x✝⁷ x✝³ * lb_eo (o + 2) x✝⁵ x✝¹) * y x✝³ x✝¹ = 1 / 2 * (y x✝⁷ x✝⁵ * ((kr_o (o + 1) x✝⁷ x✝³ + 1 * lb_eo (o + 2) x✝⁷ x✝³) * (kr_o (o + 1) x✝⁵ x✝¹ + -1 * lb_eo (o + 2) x✝⁵ x✝¹)) * y x✝³ x✝¹ + y x✝⁷ x✝⁵ * ((kr_o (o + 1) x✝⁷ x✝³ + -1 * lb_eo (o + 2) x✝⁷ x✝³) * (kr_o (o + 1) x✝⁵ x✝¹ + 1 * lb_eo (o + 2) x✝⁵ x✝¹)) * y x✝³ x✝¹)
    ring
  have x0 := x 0 (by omega); have x1 := x 1 (by omega); have x2 := x 2 (by omega)
  --> x0 : kr bh_M (kr_o (0 + 1)) (kr_o (0 + 1)) y y - kr bh_M (lb_eo (0 + 2)) (lb_eo (0 + 2)) y y ≤ 22e-8 * (IB y) y
  --> x1 : kr bh_M (kr_o (1 + 1)) (kr_o (1 + 1)) y y - kr bh_M (lb_eo (1 + 2)) (lb_eo (1 + 2)) y y ≤ 22e-8 * (IB y) y
  --> x2 : kr bh_M (kr_o (2 + 1)) (kr_o (2 + 1)) y y - kr bh_M (lb_eo (2 + 2)) (lb_eo (2 + 2)) y y ≤ 22e-8 * (IB y) y
  have g := mul_le_mul_of_nonneg_left (show kr bh_M (lb_eo 0) (lb_eo 0) y y ≤ IB y y by linarith) hτ
  --> g : τ * kr bh_M (lb_eo 0) (lb_eo 0) y y ≤ τ * (IB y) y
  rw [sOf_eq, sExact, S0_ap]
  --> ⊢ kr bh_M (lb_eo 1) (lb_eo 0) y y + kr bh_M (lb_eo 0) (lb_eo 1) y y - 2 * ∑ k, kr bh_M (lb_eo (↑k + 2)) (lb_eo (↑k + 2)) y y + τ * kr bh_M (lb_eo 0) (lb_eo 0) y y ≤ kr bh_M (kr_o 0) Im y y + kr bh_M Im (kr_o 0) y y - 2 * ∑ o ∈ range 3, kr bh_M (kr_o (o + 1)) (kr_o (o + 1)) y y + τ * (IB y) y
  simp only [Fin.sum_univ_three, sum_range_succ, sum_range_zero, Fin.val_zero, Fin.val_one, Fin.val_two]
  --> ⊢ … - 2 * (kr bh_M (lb_eo (0 + 2)) (lb_eo (0 + 2)) y y + kr bh_M (lb_eo (1 + 2)) (lb_eo (1 + 2)) y y + kr bh_M (lb_eo (2 + 2)) (lb_eo (2 + 2)) y y) + τ * kr bh_M (lb_eo 0) (lb_eo 0) y y ≤ … - 2 * (0 + kr bh_M (kr_o (0 + 1)) (kr_o (0 + 1)) y y + kr bh_M (kr_o (1 + 1)) (kr_o (1 + 1)) y y + kr bh_M (kr_o (2 + 1)) (kr_o (2 + 1)) y y) + τ * (IB y) y
  linarith
def SB : BF := (1/2:ℝ) • S0.compl₁₂ asy asy
theorem SB_ap (y z) : SB y z = 1/2 * S0 (asy y) (asy z) := rfl
theorem SB_comm (y z) : SB y z = SB z y := by rw [SB_ap, SB_ap, S0_comm]
theorem SB_pos (B : Bas.Facts) (H : Kron.Facts) (y) : 0 ≤ SB y y := by
  have h := sOf_le B H le_rfl (asy y)
  --> h : sOf bh_M orb 0 (asy y) ≤ (S0 (asy y)) (asy y) + 0 * (IB (asy y)) (asy y)
  have g := (gem_s (M := bh_M) (e := orb) (fun a => TS_tr _) 0 (asy y)).2
  --> g : ∫ (x : S2), (fun z => (‖z.1 - z.2‖ ^ 2 + 0) * gem bh_M orb (asy y) z ^ 2) x = sOf bh_M orb 0 (asy y)
  have : 0 ≤ sOf bh_M orb 0 (asy y) := g ▸ MeasureTheory.integral_nonneg fun z => by positivity
  rw [SB_ap]; /-> ⊢ 0 ≤ 1 / 2 * (S0 (asy y)) (asy y) -/ linarith
def TT (L : Mat) : Mat := OL (kr_o 0) L + LO (kr_o 0) L - (2:ℝ) • ∑ o ∈ range 3, OL (kr_o (o+1)) (LO (kr_o (o+1)) L)
theorem TT_ap (L a b) : TT L a b = OL (kr_o 0) L a b + LO (kr_o 0) L a b - 2 * ∑ o ∈ range 3, OL (kr_o (o+1)) (LO (kr_o (o+1)) L) a b := by
  simp [TT]
theorem SB_T (y z) : SB y z = IB (asy y) (TT z) := by
  have h : S0 (asy y) (trp z) = -S0 (asy y) z := by
    rw [← S0_trp, show trp (asy y) = -asy y by ext a b; simp [trp, asy_ap], map_neg]; /-> ⊢ (-S0 (asy y)) (trp (trp z)) = -(S0 (asy y)) z -/ rfl
  have : SB y z = S0 (asy y) z := by
    rw [SB_ap, show asy z = z - trp z from rfl, map_sub, h]; /-> ⊢ 1 / 2 * ((S0 (asy y)) z - -(S0 (asy y)) z) = (S0 (asy y)) z -/ ring
  rw [this, S0_ap, kr_AI, kr_IA]; /-> ⊢ (IB (asy y)) (OL (kr_o 0) z) + (IB (asy y)) (LO (kr_o 0) z) - 2 * ∑ o ∈ range 3, kr bh_M (kr_o (o + 1)) (kr_o (o + 1)) (asy y) z = (IB (asy y)) (TT z) -/ simp [TT, kr_eq]
end
end BH
end

-- Module Unt
def Unt.Facts : Prop :=
  (∀ «a» : ℕ, «a» < Numerics.«bh_M» → ((Numerics.«tw_idx» (Numerics.«bh_par» «a») (Numerics.«tw_cnt» (Numerics.«bh_par» «a») «a»)) = «a»)) ∧
  (∀ «w» : ℕ, «w» < Numerics.«tw_NW» → (∀ «a» : ℕ, «a» < (Numerics.«tw_m1» «w») → ((Numerics.«tw_rw» ((Numerics.«tw_inf» «w» (3 : ℕ)) + «a»)) = «w»))) ∧
  True
section
namespace BH
open Finset QM Real
open Numerics (psd bh_M bh_Mr bh_par bh_zig kr_o kr_p kr_i kr_off kr_st tw_NW tw_inf tw_idx tw_of tw_rw tw_m1 tw_m2 tw_p tw_cnt tw_z tw_cd tw_L tw_op tw_st tw_i0 tw_ln tw_ab tw_ra tw_rd tw_l0 tw_li tw_lo tw_sb tw_ss tw_t0 tw_t tw_ib)
noncomputable section
theorem Mr_le : bh_Mr ≤ bh_M := by decide
theorem m2_le (w) : tw_m2 w ≤ bh_M := min_le_right _ _
theorem m1_le (w) : tw_m1 w ≤ tw_m2 w := by unfold tw_m1; /-> ⊢ (if w < tw_NW then min (tw_inf w 0) (tw_m2 w) else 0) ≤ tw_m2 w -/ split_ifs <;> omega
theorem twp_lt (w) : tw_p w < 2 := by unfold tw_p; /-> ⊢ tw_inf w 2 % 2 < 2 -/ omega
theorem cnt_succ (q n) : tw_cnt q (n+1) = tw_cnt q n + if bh_par n = q then 1 else 0 := sum_range_succ _ _
theorem cnt_mono (q) {m n} (h : m ≤ n) : tw_cnt q m ≤ tw_cnt q n := sum_le_sum_of_subset (range_mono h)
theorem psum (H : Unt.Facts) (q lo : ℕ) (F : ℕ → ℕ → ℝ) {n} (h : n ≤ bh_M) :
    ∑ i ∈ range (tw_cnt q n - tw_cnt q lo), F (tw_cnt q lo + i) (tw_idx q (tw_cnt q lo + i)) =
    ∑ c ∈ range n, if lo ≤ c ∧ bh_par c = q then F (tw_cnt q c) c else 0 := by
  induction n with
  --> h : 0 ≤ bh_M  ⊢ ∑ i ∈ range (tw_cnt q 0 - tw_cnt q lo), … = ∑ c ∈ range 0, …
  | zero => simp [show tw_cnt q 0 = 0 from rfl]
  | succ n ih =>
    --> ih : n ≤ bh_M → ∑ i ∈ range (tw_cnt q n - tw_cnt q lo), F (tw_cnt q lo + i) (tw_idx q (tw_cnt q lo + i)) = ∑ c ∈ range n, if lo ≤ c ∧ bh_par c = q then F (tw_cnt q c) c else 0
    --> h : n + 1 ≤ bh_M  ⊢ ∑ i ∈ range (tw_cnt q (n + 1) - tw_cnt q lo), … = ∑ c ∈ range (n + 1), …
    rw [sum_range_succ, ← ih (by omega)]
    --> ⊢ … = ∑ i ∈ range (tw_cnt q n - tw_cnt q lo), F (tw_cnt q lo + i) (tw_idx q (tw_cnt q lo + i)) + if lo ≤ n ∧ bh_par n = q then F (tw_cnt q n) n else 0
    by_cases h1 : lo ≤ n
    --> h1 : lo ≤ n
    · have := cnt_mono q h1
      --> this : tw_cnt q lo ≤ tw_cnt q n
      rw [cnt_succ]
      --> ⊢ ∑ i ∈ range ((tw_cnt q n + if bh_par n = q then 1 else 0) - tw_cnt q lo), … = …
      by_cases h2 : bh_par n = q
      --> h2 : bh_par n = q
      · have e := H.1 n h; rw [h2] at e
        --> e : tw_idx q (tw_cnt q n) = n
        rw [if_pos h2, if_pos ⟨h1, h2⟩, show tw_cnt q n + 1 - tw_cnt q lo = tw_cnt q n - tw_cnt q lo + 1 by omega,
          sum_range_succ, Nat.add_sub_cancel' this, e]
      --> h2 : ¬bh_par n = q
      · simp [h2]
    --> h1 : ¬lo ≤ n
    · rw [Nat.sub_eq_zero_of_le (cnt_mono q (by omega)), Nat.sub_eq_zero_of_le (cnt_mono q (by omega))]; /-> ⊢ ∑ i ∈ range 0, … = ∑ i ∈ range 0, … + … -/ simp [h1]
theorem psum0 (H : Unt.Facts) (q : ℕ) (f : ℕ → ℝ) {n N} (h : n ≤ bh_M) (hN : n ≤ N) (hf : ∀ c, ¬(c < n ∧ bh_par c = q) → f c = 0) :
    ∑ i ∈ range (tw_cnt q n), f (tw_idx q i) = ∑ c ∈ range N, f c := by
  have := psum H q 0 (fun _ => f) h
  --> this : ∑ i ∈ range (tw_cnt q n - tw_cnt q 0), f (tw_idx q (tw_cnt q 0 + i)) = ∑ c ∈ range n, if 0 ≤ c ∧ bh_par c = q then f c else 0
  simp only [show tw_cnt q 0 = 0 from rfl, Nat.sub_zero, zero_add] at this
  --> this : ∑ x ∈ range (tw_cnt q n), f (tw_idx q x) = ∑ c ∈ range n, if 0 ≤ c ∧ bh_par c = q then f c else 0
  rw [this, Z1_cut hN fun a _ _ => hf a (by omega)]
  --> ⊢ (∑ c ∈ range n, if 0 ≤ c ∧ bh_par c = q then f c else 0) = ∑ a ∈ range n, f a
  refine sum_congr rfl fun c _ => ?_
  --> c : ℕ;  x✝ : c ∈ range n  ⊢ (if 0 ≤ c ∧ bh_par c = q then f c else 0) = f c
  split_ifs with h; rfl; /-> h : ¬(0 ≤ c ∧ bh_par c = q)  ⊢ 0 = f c -/ exact (hf c (by omega)).symm
theorem zig0 : bh_zig 0 = 0 := by simp [bh_zig]
theorem L_z {w a b} (h : ¬(a < b ∧ a < tw_m1 w ∧ bh_Mr ≤ b ∧ b < tw_m2 w ∧ (bh_par a + bh_par b) % 2 = tw_p w)) : tw_L w a b = 0 := by
  unfold tw_L tw_cd; /-> ⊢ bh_zig (if a < b ∧ a < tw_m1 w ∧ bh_Mr ≤ b ∧ b < tw_m2 w ∧ (bh_par a + bh_par b) % 2 = tw_p w then tw_z (tw_of (tw_inf w 3 + a) + tw_cnt (bh_par b) b) else 0) = 0 -/ rw [if_neg (by omega), zig0]
theorem dot_eq (o b n : ℕ) (z k : ℕ → ℕ) :
    (((∑ i ∈ range n, (z i + 1) / 2 * tw_op o b (2 * k i + z i % 2) : ℕ) : ℝ) - ((kr_off * ∑ i ∈ range n, (z i + 1) / 2 : ℕ) : ℝ)) * tw_st o
    = ∑ i ∈ range n, bh_zig (z i) * kr_o o b (tw_idx (kr_p o b) (k i)) := by
  rw [mul_sum, Nat.cast_sum, Nat.cast_sum, ← sum_sub_distrib, sum_mul]
  --> ⊢ ∑ i ∈ range n, (↑((z i + 1) / 2 * tw_op o b (2 * k i + z i % 2)) - ↑(kr_off * ((z i + 1) / 2))) * tw_st o = …
  refine sum_congr rfl fun i _ => ?_
  --> i : ℕ;  x✝ : i ∈ range n
  --> ⊢ (↑((z i + 1) / 2 * tw_op o b (2 * k i + z i % 2)) - ↑(kr_off * ((z i + 1) / 2))) * tw_st o = bh_zig (z i) * kr_o o b (tw_idx (kr_p o b) (k i))
  unfold tw_op bh_zig kr_o tw_st
  --> ⊢ (↑((z i + 1) / 2 * if (2 * k i + z i % 2) % 2 = 0 then kr_i o b (tw_idx (kr_p o b) ((2 * k i + z i % 2) / 2)) else 2 * kr_off - kr_i o b (tw_idx (kr_p o b) ((2 * k i + z i % 2) / 2))) - ↑(kr_off * ((z i + 1) / 2))) * kr_st o = (if z i % 2 = 0 then ↑(z i / 2) else -↑((z i + 1) / 2)) * ((↑(kr_i o b (tw_idx (kr_p o b) (k i))) - ↑kr_off) * kr_st o)
  rw [show (2 * k i + z i % 2) / 2 = k i by omega, show (2 * k i + z i % 2) % 2 = z i % 2 by omega]
  --> ⊢ (↑((z i + 1) / 2 * if z i % 2 = 0 then kr_i o b (tw_idx (kr_p o b) (k i)) else 2 * kr_off - kr_i o b (tw_idx (kr_p o b) (k i))) - ↑(kr_off * ((z i + 1) / 2))) * kr_st o = …
  split_ifs with h
  --> h : z i % 2 = 0
  --> ⊢ (↑((z i + 1) / 2 * kr_i o b (tw_idx (kr_p o b) (k i))) - ↑(kr_off * ((z i + 1) / 2))) * kr_st o = ↑(z i / 2) * …
  · rw [show (z i + 1) / 2 = z i / 2 by omega]; simp only [Nat.cast_mul]; /-> ⊢ (↑(z i / 2) * … - ↑kr_off * ↑(z i / 2)) * kr_st o = ↑(z i / 2) * ((↑(kr_i o b (tw_idx (kr_p o b) (k i))) - ↑kr_off) * kr_st o) -/ ring
  --> h : ¬z i % 2 = 0
  --> ⊢ (↑((z i + 1) / 2 * (2 * kr_off - kr_i o b (tw_idx (kr_p o b) (k i)))) - ↑(kr_off * ((z i + 1) / 2))) * kr_st o = -↑((z i + 1) / 2) * …
  · simp only [Nat.cast_mul, Nat.cast_sub (ki_le _ _ _)]; push_cast; /-> ⊢ (↑((z i + 1) / 2) * (2 * ↑kr_off - …) - ↑kr_off * ↑((z i + 1) / 2)) * kr_st o = -↑((z i + 1) / 2) * ((↑(kr_i o b (tw_idx (kr_p o b) (k i))) - ↑kr_off) * kr_st o) -/ ring
def Par (p : ℕ) (L : Mat) : Prop := ∀ a b, (bh_par a + bh_par b) % 2 ≠ p → L a b = 0
theorem L_par (w) : Par (tw_p w) (tw_L w) := fun a b h => L_z (by omega)
theorem kp_eq (o) : ∃ e, (o = 0 → e = 0) ∧ ∀ b, kr_p o b = (bh_par b + e) % 2 := ⟨if o = 3 then 1 else 0, by rintro rfl; rfl, fun _ => rfl⟩
theorem LO_par {p L} (h : Par p L) {o a b} (k : (bh_par a + kr_p o b) % 2 ≠ p) : LO (kr_o o) L a b = 0 :=
  sum_eq_zero fun c _ => by
    --> ⊢ L a c * kr_o o b c = 0
    by_cases e : bh_par c = kr_p o b
    --> e : bh_par c = kr_p o b
    · rw [h a c (by omega), zero_mul]
    --> e : ¬bh_par c = kr_p o b
    · rw [ko_z e, mul_zero]
theorem TT_par {p L} (h : Par p L) : Par p (TT L) := fun a b k => by
  --> ⊢ TT L a b = 0
  obtain ⟨e, e0, he⟩ := kp_eq 0
  --> e : ℕ;  e0 : 0 = 0 → e = 0;  he : ∀ (b : ℕ), kr_p 0 b = (bh_par b + e) % 2
  have e1 : OL (kr_o 0) L a b = 0 := sum_eq_zero fun c _ => by
    --> c : ℕ;  x✝ : c ∈ range bh_M  ⊢ L c b * kr_o 0 a c = 0
    by_cases e : bh_par c = kr_p 0 a
    --> e0 : 0 = 0 → e✝ = 0;  he : ∀ (b : ℕ), kr_p 0 b = (bh_par b + e✝) % 2;  e : bh_par c = kr_p 0 a
    · rw [h c b (by have := he a; omega), zero_mul]
    --> e0 : 0 = 0 → e✝ = 0;  he : ∀ (b : ℕ), kr_p 0 b = (bh_par b + e✝) % 2;  e : ¬bh_par c = kr_p 0 a
    · rw [ko_z e, mul_zero]
  have e2 (o) : OL (kr_o o) (LO (kr_o o) L) a b = 0 := sum_eq_zero fun c _ => by
    --> o c : ℕ;  x✝ : c ∈ range bh_M  ⊢ LO (kr_o o) L c b * kr_o o a c = 0
    obtain ⟨e, -, he⟩ := kp_eq o
    --> e0 : 0 = 0 → e✝ = 0;  he✝ : ∀ (b : ℕ), kr_p 0 b = (bh_par b + e✝) % 2
    --> he : ∀ (b : ℕ), kr_p o b = (bh_par b + e) % 2
    by_cases e : bh_par c = kr_p o a
    --> e0 : 0 = 0 → e✝¹ = 0;  he✝ : ∀ (b : ℕ), kr_p 0 b = (bh_par b + e✝¹) % 2
    --> he : ∀ (b : ℕ), kr_p o b = (bh_par b + e✝) % 2;  e : bh_par c = kr_p o a
    · rw [LO_par h (by have := he a; have := he b; omega), zero_mul]
    --> e0 : 0 = 0 → e✝¹ = 0;  he✝ : ∀ (b : ℕ), kr_p 0 b = (bh_par b + e✝¹) % 2
    --> he : ∀ (b : ℕ), kr_p o b = (bh_par b + e✝) % 2;  e : ¬bh_par c = kr_p o a
    · rw [ko_z e, mul_zero]
  rw [TT_ap, e1, LO_par h (by have := he b; omega)]; /-> ⊢ 0 + 0 - 2 * ∑ o ∈ range 3, OL (kr_o (o + 1)) (LO (kr_o (o + 1)) L) a b = 0 -/ simp [e2]
theorem LO_z {w a} (h : tw_m1 w ≤ a) (A b) : LO A (tw_L w) a b = 0 := sum_eq_zero fun c _ => by rw [L_z (by omega), zero_mul]
theorem OL_z {w b} (h : tw_m2 w ≤ b ∨ b < bh_Mr) (A a) : OL A (tw_L w) a b = 0 := sum_eq_zero fun c _ => by rw [L_z (by omega), zero_mul]
theorem twlo_eq (H : Unt.Facts) {w a} (h : a < tw_m1 w) (o b) : tw_lo w o a b = LO (kr_o o) (tw_L w) a b := by
  have hw : w < tw_NW := by by_contra k; unfold tw_m1 at h; rw [if_neg k] at h; /-> h : a < 0;  k : ¬w < tw_NW  ⊢ False -/ omega
  have r := H.2.1 w hw a h
  --> r : tw_rw (tw_inf w 3 + a) = w
  have : tw_lo w o a b = tw_l0 w o a b := by unfold tw_lo tw_li; /-> ⊢ (if b < bh_Mr then tw_l0 (tw_rw (tw_inf w 3 + a)) o (tw_inf w 3 + a - tw_inf (tw_rw (tw_inf w 3 + a)) 3) b else tw_l0 w o a b) = tw_l0 w o a b -/ rw [r, Nat.add_sub_cancel_left, ite_self]
  rw [this]; unfold tw_l0
  --> ⊢ (if (bh_par a + kr_p o b) % 2 = tw_p w then (↑(tw_rd o b (tw_of (tw_inf w 3 + a) + tw_i0 w a) (tw_i0 w a) (tw_ln w a)) - ↑(kr_off * tw_ra (tw_inf w 3 + a))) * tw_st o else 0) = LO (kr_o o) (tw_L w) a b
  split_ifs with k
  swap; /-> k : ¬(bh_par a + kr_p o b) % 2 = tw_p w  ⊢ 0 = LO (kr_o o) (tw_L w) a b -/ exact (LO_par (L_par w) k).symm
  --> k : (bh_par a + kr_p o b) % 2 = tw_p w  ⊢ … = LO (kr_o o) (tw_L w) a b
  have q : (tw_p w + bh_par a) % 2 = kr_p o b := by obtain ⟨e, -, he⟩ := kp_eq o; have := he b; /-> e : ℕ;  he : ∀ (b : ℕ), kr_p o b = (bh_par b + e) % 2;  this : kr_p o b = (bh_par b + e) % 2 -/ omega
  unfold tw_rd tw_ra tw_ab; dsimp only; rw [r, Nat.add_sub_cancel_left]
  --> ⊢ (↑(∑ i ∈ range (tw_ln w a), (tw_z (tw_of (tw_inf w 3 + a) + tw_i0 w a + i) + 1) / 2 * tw_op o b (2 * (tw_i0 w a + i) + tw_z (tw_of (tw_inf w 3 + a) + tw_i0 w a + i) % 2)) - ↑(kr_off * ∑ i ∈ range (tw_ln w a), (tw_z (tw_of (tw_inf w 3 + a) + tw_i0 w a + i) + 1) / 2)) * tw_st o = LO (kr_o o) (tw_L w) a b
  refine (dot_eq o b _ _ _).trans ?_
  --> ⊢ ∑ i ∈ range (tw_ln w a), bh_zig (tw_z …) * kr_o o b (tw_idx (kr_p o b) (tw_i0 w a + i)) = LO (kr_o o) (tw_L w) a b
  unfold tw_ln tw_i0; rw [q]; simp only [add_assoc]
  --> ⊢ ∑ x ∈ range (tw_cnt (kr_p o b) (tw_m2 w) - tw_cnt (kr_p o b) (max (a + 1) bh_Mr)), bh_zig (tw_z (tw_of (tw_inf w 3 + a) + (tw_cnt (kr_p o b) (max (a + 1) bh_Mr) + x))) * kr_o o b (tw_idx (kr_p o b) (tw_cnt (kr_p o b) (max (a + 1) bh_Mr) + x)) = LO (kr_o o) (tw_L w) a b
  refine (psum H _ _ (fun i c => bh_zig (tw_z (tw_of (tw_inf w 3 + a) + i)) * kr_o o b c) (m2_le w)).trans ?_
  --> ⊢ (∑ c ∈ range (tw_m2 w), if max (a + 1) bh_Mr ≤ c ∧ bh_par c = kr_p o b then bh_zig (tw_z (tw_of (tw_inf w 3 + a) + tw_cnt (kr_p o b) c)) * kr_o o b c else 0) = LO (kr_o o) (tw_L w) a b
  unfold LO; rw [Z1_cut (m2_le w) fun c _ _ => by rw [L_z (by omega), zero_mul]]
  --> ⊢ … = ∑ a_1 ∈ range (tw_m2 w), tw_L w a a_1 * kr_o o b a_1
  refine sum_congr rfl fun c hc => ?_
  --> c : ℕ;  hc : c ∈ range (tw_m2 w)  ⊢ (if … then … else 0) = tw_L w a c * kr_o o b c
  have := mem_range.1 hc; have := par_lt c
  --> this✝ : c < tw_m2 w;  this : bh_par c < 2
  split_ifs with e
  --> e : max (a + 1) bh_Mr ≤ c ∧ bh_par c = kr_p o b
  --> ⊢ bh_zig (tw_z (tw_of (tw_inf w 3 + a) + tw_cnt (kr_p o b) c)) * kr_o o b c = tw_L w a c * kr_o o b c
  · unfold tw_L tw_cd; /-> ⊢ … = bh_zig (if a < c ∧ a < tw_m1 w ∧ bh_Mr ≤ c ∧ c < tw_m2 w ∧ (bh_par a + bh_par c) % 2 = tw_p w then tw_z (tw_of (tw_inf w 3 + a) + tw_cnt (bh_par c) c) else 0) * kr_o o b c -/ rw [if_pos (by omega), e.2]
  --> e : ¬(max (a + 1) bh_Mr ≤ c ∧ bh_par c = kr_p o b)  ⊢ 0 = tw_L w a c * kr_o o b c
  · rw [L_z (by omega), zero_mul]
theorem twxl_eq (H : Unt.Facts) {w o a b} (k : (bh_par a + kr_p o b) % 2 = tw_p w) :
    ∑ i ∈ range (tw_cnt ((tw_p w + bh_par b) % 2) (min (tw_m1 w) b)), bh_zig (tw_cd w (tw_idx ((tw_p w + bh_par b) % 2) i) b) * kr_o o a (tw_idx (kr_p o a) i)
    = OL (kr_o o) (tw_L w) a b := by
  have q : (tw_p w + bh_par b) % 2 = kr_p o a := by obtain ⟨e, -, he⟩ := kp_eq o; have := he b; have := he a; /-> e : ℕ;  he : ∀ (b : ℕ), kr_p o b = (bh_par b + e) % 2;  this✝ : kr_p o b = (bh_par b + e) % 2;  this : kr_p o a = (bh_par a + e) % 2 -/ omega
  have := m1_le w; have := m2_le w
  --> this✝ : tw_m1 w ≤ tw_m2 w;  this : tw_m2 w ≤ bh_M
  rw [q]
  --> ⊢ ∑ i ∈ range (tw_cnt (kr_p o a) (min (tw_m1 w) b)), bh_zig (tw_cd w (tw_idx (kr_p o a) i) b) * kr_o o a (tw_idx (kr_p o a) i) = OL (kr_o o) (tw_L w) a b
  exact psum0 H _ (fun c => tw_L w c b * kr_o o a c) (by omega) (by omega) fun c h => by
    --> c : ℕ;  h : ¬(c < min (tw_m1 w) b ∧ bh_par c = kr_p o a)  ⊢ tw_L w c b * kr_o o a c = 0
    have := par_lt c; /-> this : bh_par c < 2 -/ rw [L_z (by omega), zero_mul]
def sbT (L : Mat) (o a b : ℕ) : ℝ := if o = 0 then L a b * OL (kr_o o) L a b + (L a b - 2 * L b a) * LO (kr_o o) L a b
  else LO (kr_o o) L a b * (OL (kr_o o) L a b - LO (kr_o o) L b a)
theorem twsb_eq (H : Unt.Facts) (w o) : tw_sb w o = ∑ a ∈ range bh_M, ∑ b ∈ range bh_M, sbT (tw_L w) o a b := by
  have l1 := m1_le w; have l2 := m2_le w
  --> l1 : tw_m1 w ≤ tw_m2 w;  l2 : tw_m2 w ≤ bh_M
  rw [Z1_cut (l1.trans l2) fun a h _ => sum_eq_zero fun b _ => by
    --> a : ℕ;  h : tw_m1 w ≤ a;  x✝¹ : a < bh_M;  b : ℕ;  x✝ : b ∈ range bh_M  ⊢ sbT (tw_L w) o a b = 0
    unfold sbT; rw [LO_z h, L_z (a := a) (by omega)]; /-> ⊢ (if o = 0 then 0 * OL (kr_o o) (tw_L w) a b + (0 - 2 * tw_L w b a) * 0 else 0 * (OL (kr_o o) (tw_L w) a b - LO (kr_o o) (tw_L w) b a)) = 0 -/ simp]
  --> ⊢ tw_sb w o = ∑ a ∈ range (tw_m1 w), ∑ x ∈ range bh_M, sbT (tw_L w) o a x
  unfold tw_sb; dsimp only
  refine sum_congr rfl fun a ha => ?_
  --> a : ℕ;  ha : a ∈ range (tw_m1 w)  ⊢ (long)
  rw [mem_range] at ha
  --> ha : a < tw_m1 w  ⊢ (long)
  rw [Z1_cut l2 fun b h _ => by
    --> b : ℕ;  h : tw_m2 w ≤ b;  x✝ : b < bh_M  ⊢ sbT (tw_L w) o a b = 0
    unfold sbT; rw [OL_z (.inl h), LO_z (a := b) (by omega), L_z (by omega), L_z (by omega)]; /-> ⊢ (if o = 0 then 0 * 0 + (0 - 2 * 0) * LO (kr_o o) (tw_L w) a b else LO (kr_o o) (tw_L w) a b * (0 - 0)) = 0 -/ simp]
  refine sum_congr rfl fun b _ => ?_
  --> b : ℕ;  x✝ : b ∈ range (tw_m2 w)  ⊢ (long)
  by_cases k : (bh_par a + kr_p o b) % 2 = tw_p w
  --> k : (bh_par a + kr_p o b) % 2 = tw_p w  ⊢ (long)
  · rw [if_pos k, dot_eq o a _ _ (fun i => i), twxl_eq H k, twlo_eq H ha]; unfold sbT
    split_ifs with h1 h2 h3
    --> h1 : o = 0;  h2 : a < b
    --> ⊢ tw_L w a b * OL (kr_o o) (tw_L w) a b + (tw_L w a b - 2 * tw_L w b a) * LO (kr_o o) (tw_L w) a b = tw_L w a b * OL (kr_o o) (tw_L w) a b + (tw_L w a b - 2 * tw_L w b a) * LO (kr_o o) (tw_L w) a b
    · rfl
    --> h1 : o = 0;  h2 : ¬a < b
    --> ⊢ 0 + (tw_L w a b - 2 * tw_L w b a) * LO (kr_o o) (tw_L w) a b = tw_L w a b * OL (kr_o o) (tw_L w) a b + (tw_L w a b - 2 * tw_L w b a) * LO (kr_o o) (tw_L w) a b
    · rw [L_z (a := a) (by omega)]; /-> ⊢ 0 + (0 - 2 * tw_L w b a) * LO (kr_o o) (tw_L w) a b = 0 * OL (kr_o o) (tw_L w) a b + (0 - 2 * tw_L w b a) * LO (kr_o o) (tw_L w) a b -/ ring
    --> h1 : ¬o = 0;  h3 : b < tw_m1 w
    --> ⊢ LO (kr_o o) (tw_L w) a b * (OL (kr_o o) (tw_L w) a b - tw_lo w o b a) = LO (kr_o o) (tw_L w) a b * (OL (kr_o o) (tw_L w) a b - LO (kr_o o) (tw_L w) b a)
    · rw [twlo_eq H h3]
    --> h1 : ¬o = 0;  h3 : ¬b < tw_m1 w
    --> ⊢ LO (kr_o o) (tw_L w) a b * (OL (kr_o o) (tw_L w) a b - 0) = LO (kr_o o) (tw_L w) a b * (OL (kr_o o) (tw_L w) a b - LO (kr_o o) (tw_L w) b a)
    · rw [LO_z (a := b) (by omega)]
  --> k : ¬(bh_par a + kr_p o b) % 2 = tw_p w  ⊢ (long)
  · rw [if_neg k]; unfold sbT; rw [LO_par (L_par w) k]
    --> ⊢ 0 = if o = 0 then tw_L w a b * OL (kr_o o) (tw_L w) a b + (tw_L w a b - 2 * tw_L w b a) * 0 else 0 * (OL (kr_o o) (tw_L w) a b - LO (kr_o o) (tw_L w) b a)
    split_ifs with h
    --> h : o = 0  ⊢ 0 = tw_L w a b * OL (kr_o o) (tw_L w) a b + (tw_L w a b - 2 * tw_L w b a) * 0
    · obtain ⟨e, e0, he⟩ := kp_eq o; have := he b
      --> e : ℕ;  e0 : o = 0 → e = 0;  he : ∀ (b : ℕ), kr_p o b = (bh_par b + e) % 2
      --> this : kr_p o b = (bh_par b + e) % 2
      rw [L_z (by omega)]; /-> ⊢ 0 = 0 * OL (kr_o o) (tw_L w) a b + (0 - 2 * tw_L w b a) * 0 -/ ring
    --> h : ¬o = 0  ⊢ 0 = 0 * (OL (kr_o o) (tw_L w) a b - LO (kr_o o) (tw_L w) b a)
    · ring
theorem IB_OL (o y z) : IB y (OL (kr_o o) z) = IB (OL (kr_o o) y) z := by
  simp only [IB_ap, OL, mul_sum, sum_mul]
  --> ⊢ ∑ x ∈ range bh_M, ∑ b ∈ range bh_M, ∑ i ∈ range bh_M, y x b * (z i b * kr_o o x i) = ∑ x ∈ range bh_M, ∑ b ∈ range bh_M, ∑ i ∈ range bh_M, y i b * kr_o o x i * z x b
  rw [sum_comm]; conv_rhs => rw [sum_comm]
  --> ⊢ ∑ y_1 ∈ range bh_M, ∑ x ∈ range bh_M, ∑ i ∈ range bh_M, y x y_1 * (z i y_1 * kr_o o x i) = ∑ y_1 ∈ range bh_M, ∑ x ∈ range bh_M, ∑ i ∈ range bh_M, y i y_1 * kr_o o x i * z x y_1
  refine sum_congr rfl fun b _ => ?_
  --> b : ℕ;  x✝ : b ∈ range bh_M
  --> ⊢ ∑ x ∈ range bh_M, ∑ i ∈ range bh_M, y x b * (z i b * kr_o o x i) = ∑ x ∈ range bh_M, ∑ i ∈ range bh_M, y i b * kr_o o x i * z x b
  rw [sum_comm]
  --> ⊢ ∑ y_1 ∈ range bh_M, ∑ x ∈ range bh_M, y x b * (z y_1 b * kr_o o x y_1) = …
  exact sum_congr rfl fun a _ => sum_congr rfl fun c _ => by rw [ko_comm]; /-> a : ℕ;  x✝¹ : a ∈ range bh_M;  c : ℕ;  x✝ : c ∈ range bh_M  ⊢ y c b * (z a b * kr_o o a c) = y c b * kr_o o a c * z a b -/ ring
theorem IB_tr (y z) : IB (trp y) z = IB y (trp z) := by rw [IB_ap, IB_ap, sum_comm]; /-> ⊢ ∑ y_1 ∈ range bh_M, ∑ x ∈ range bh_M, trp y x y_1 * z x y_1 = ∑ a ∈ range bh_M, ∑ b ∈ range bh_M, y a b * trp z a b -/ rfl
theorem twss_eq (H : Unt.Facts) (w) : tw_ss w = SB (tw_L w) (tw_L w) := by
  unfold tw_ss; simp only [twsb_eq H]
  --> ⊢ ∑ a ∈ range bh_M, ∑ b ∈ range bh_M, sbT (tw_L w) 0 a b - 2 * ∑ x ∈ range 3, ∑ a ∈ range bh_M, ∑ b ∈ range bh_M, sbT (tw_L w) (x + 1) a b = (SB (tw_L w)) (tw_L w)
  generalize tw_L w = L
  --> L : ℕ → ℕ → ℝ
  --> ⊢ ∑ a ∈ range bh_M, ∑ b ∈ range bh_M, sbT L 0 a b - 2 * ∑ x ∈ range 3, ∑ a ∈ range bh_M, ∑ b ∈ range bh_M, sbT L (x + 1) a b = (SB L) L
  have t (A) : OL A (trp L) = trp (LO A L) := rfl
  have a : asy L = L - trp L := rfl
  rw [SB_T, TT, map_sub, map_smul, map_sum, map_add, smul_eq_mul, a]
  --> ⊢ … = (IB (L - trp L)) (OL (kr_o 0) L) + (IB (L - trp L)) (LO (kr_o 0) L) - 2 * ∑ x ∈ range 3, (IB (L - trp L)) (OL (kr_o (x + 1)) (LO (kr_o (x + 1)) L))
  simp only [map_sub, LinearMap.sub_apply]
  --> ⊢ … = (IB L) (OL (kr_o 0) L) - (IB (trp L)) (OL (kr_o 0) L) + ((IB L) (LO (kr_o 0) L) - (IB (trp L)) (LO (kr_o 0) L)) - 2 * ∑ x ∈ range 3, ((IB L) … - (IB (trp L)) (OL (kr_o (x + 1)) (LO (kr_o (x + 1)) L)))
  congr 1
  --> ⊢ ∑ a ∈ range bh_M, ∑ b ∈ range bh_M, sbT L 0 a b = (IB L) (OL (kr_o 0) L) - (IB (trp L)) (OL (kr_o 0) L) + ((IB L) (LO (kr_o 0) L) - (IB (trp L)) (LO (kr_o 0) L))
  · rw [IB_OL 0 (trp L), t, IB_tr, IB_comm (LO _ _)]
    --> ⊢ … = (IB L) (OL (kr_o 0) L) - (IB (trp L)) (LO (kr_o 0) L) + …
    simp only [IB_ap, ← sum_sub_distrib, ← sum_add_distrib, sbT, trp, if_true]
    --> ⊢ ∑ x ∈ range bh_M, ∑ b ∈ range bh_M, (L x b * OL (kr_o 0) L x b + (L x b - 2 * L b x) * LO (kr_o 0) L x b) = ∑ x ∈ range bh_M, ∑ x_1 ∈ range bh_M, (L x x_1 * OL (kr_o 0) L x x_1 - L x_1 x * LO (kr_o 0) L x x_1 + (L x x_1 * LO (kr_o 0) L x x_1 - L x_1 x * LO (kr_o 0) L x x_1))
    exact sum_congr rfl fun _ _ => sum_congr rfl fun _ _ => by ring
  --> ⊢ 2 * ∑ x ∈ range 3, ∑ a ∈ range bh_M, ∑ b ∈ range bh_M, sbT L (x + 1) a b = 2 * ∑ x ∈ range 3, ((IB L) (OL (kr_o (x + 1)) (LO (kr_o (x + 1)) L)) - (IB (trp L)) (OL (kr_o (x + 1)) (LO (kr_o (x + 1)) L)))
  · congr 1; refine sum_congr rfl fun o _ => ?_
    --> o : ℕ;  x✝ : o ∈ range 3
    --> ⊢ ∑ a ∈ range bh_M, ∑ b ∈ range bh_M, sbT L (o + 1) a b = (IB L) (OL (kr_o (o + 1)) (LO (kr_o (o + 1)) L)) - (IB (trp L)) (OL (kr_o (o + 1)) (LO (kr_o (o + 1)) L))
    rw [IB_OL, IB_OL, t]
    --> ⊢ … = (IB (OL (kr_o (o + 1)) L)) (LO (kr_o (o + 1)) L) - (IB (trp (LO (kr_o (o + 1)) L))) (LO (kr_o (o + 1)) L)
    simp only [IB_ap, ← sum_sub_distrib, sbT, trp, Nat.succ_ne_zero, if_false]
    --> ⊢ ∑ x ∈ range bh_M, ∑ b ∈ range bh_M, LO (kr_o (o + 1)) L x b * (OL (kr_o (o + 1)) L x b - LO (kr_o (o + 1)) L b x) = ∑ x ∈ range bh_M, ∑ x_1 ∈ range bh_M, (OL (kr_o (o + 1)) L x x_1 * LO (kr_o (o + 1)) L x x_1 - LO (kr_o (o + 1)) L x_1 x * LO (kr_o (o + 1)) L x x_1)
    exact sum_congr rfl fun _ _ => sum_congr rfl fun _ _ => by ring
theorem twt0_eq (H : Unt.Facts) (w a) {b} (hb : b < bh_Mr) : tw_t0 w a b = TT (tw_L w) a b := by
  have l1 := (m1_le w).trans (m2_le w)
  --> l1 : tw_m1 w ≤ bh_M
  rw [TT_ap, OL_z (.inr hb), zero_add]; unfold tw_t0
  --> ⊢ (if a < tw_m1 w then tw_lo w 0 a b else 0) - 2 * ∑ o ∈ range 3, ∑ i ∈ range (tw_cnt (kr_p (o + 1) a) (tw_m1 w)), tw_lo w (o + 1) (tw_idx (kr_p (o + 1) a) i) b * kr_o (o + 1) a (tw_idx (kr_p (o + 1) a) i) = LO (kr_o 0) (tw_L w) a b - 2 * ∑ o ∈ range 3, OL (kr_o (o + 1)) (LO (kr_o (o + 1)) (tw_L w)) a b
  congr 1
  --> ⊢ (if a < tw_m1 w then tw_lo w 0 a b else 0) = LO (kr_o 0) (tw_L w) a b
  · split_ifs with h; exact twlo_eq H h _ _; /-> h : ¬a < tw_m1 w  ⊢ 0 = LO (kr_o 0) (tw_L w) a b -/ exact (LO_z (by omega) _ _).symm
  --> ⊢ 2 * ∑ o ∈ range 3, ∑ i ∈ range (tw_cnt (kr_p (o + 1) a) (tw_m1 w)), tw_lo w (o + 1) (tw_idx (kr_p (o + 1) a) i) b * kr_o (o + 1) a (tw_idx (kr_p (o + 1) a) i) = 2 * ∑ o ∈ range 3, OL (kr_o (o + 1)) (LO (kr_o (o + 1)) (tw_L w)) a b
  · congr 1; refine sum_congr rfl fun o _ => ?_
    --> o : ℕ;  x✝ : o ∈ range 3
    --> ⊢ ∑ i ∈ range (tw_cnt (kr_p (o + 1) a) (tw_m1 w)), tw_lo w (o + 1) (tw_idx (kr_p (o + 1) a) i) b * kr_o (o + 1) a (tw_idx (kr_p (o + 1) a) i) = OL (kr_o (o + 1)) (LO (kr_o (o + 1)) (tw_L w)) a b
    have := psum H (kr_p (o+1) a) 0 (fun _ c => tw_lo w (o+1) c b * kr_o (o+1) a c) l1
    --> this : ∑ i ∈ range (tw_cnt (kr_p (o + 1) a) (tw_m1 w) - tw_cnt (kr_p (o + 1) a) 0), tw_lo w (o + 1) (tw_idx (kr_p (o + 1) a) (tw_cnt (kr_p (o + 1) a) 0 + i)) b * kr_o (o + 1) a (tw_idx (kr_p (o + 1) a) (tw_cnt (kr_p (o + 1) a) 0 + i)) = ∑ c ∈ range (tw_m1 w), if 0 ≤ c ∧ bh_par c = kr_p (o + 1) a then tw_lo w (o + 1) c b * kr_o (o + 1) a c else 0
    simp only [show ∀ q, tw_cnt q 0 = 0 from fun _ => rfl, Nat.sub_zero, zero_add] at this
    --> this : ∑ x ∈ range (tw_cnt (kr_p (o + 1) a) (tw_m1 w)), tw_lo w (o + 1) (tw_idx (kr_p (o + 1) a) x) b * kr_o (o + 1) a (tw_idx (kr_p (o + 1) a) x) = …
    rw [this]; unfold OL; rw [Z1_cut l1 fun c h _ => by rw [LO_z h, zero_mul]]
    --> ⊢ (∑ c ∈ range (tw_m1 w), if 0 ≤ c ∧ bh_par c = kr_p (o + 1) a then tw_lo w (o + 1) c b * kr_o (o + 1) a c else 0) = ∑ a_1 ∈ range (tw_m1 w), LO (kr_o (o + 1)) (tw_L w) a_1 b * kr_o (o + 1) a a_1
    refine sum_congr rfl fun c hc => ?_
    --> c : ℕ;  hc : c ∈ range (tw_m1 w)
    --> ⊢ (if 0 ≤ c ∧ bh_par c = kr_p (o + 1) a then … else 0) = LO (kr_o (o + 1)) (tw_L w) c b * kr_o (o + 1) a c
    split_ifs with h
    --> h : 0 ≤ c ∧ bh_par c = kr_p (o + 1) a
    --> ⊢ tw_lo w (o + 1) c b * kr_o (o + 1) a c = LO (kr_o (o + 1)) (tw_L w) c b * kr_o (o + 1) a c
    · rw [twlo_eq H (mem_range.1 hc)]
    --> h : ¬(0 ≤ c ∧ bh_par c = kr_p (o + 1) a)  ⊢ 0 = LO (kr_o (o + 1)) (tw_L w) c b * kr_o (o + 1) a c
    · rw [ko_z (by omega), mul_zero]
theorem twib_eq (H : Unt.Facts) (w x) : tw_ib w x = IB (tw_L w) (tw_L x) := by
  have l1 := m1_le w; have l2 := m2_le w
  --> l1 : tw_m1 w ≤ tw_m2 w;  l2 : tw_m2 w ≤ bh_M
  rw [IB_ap, sum_comm, Z1_cut l2 fun b _ _ => sum_eq_zero fun a _ => by rw [L_z (by omega), zero_mul]]
  --> ⊢ tw_ib w x = ∑ a ∈ range (tw_m2 w), ∑ x_1 ∈ range bh_M, tw_L w x_1 a * tw_L x x_1 a
  exact sum_congr rfl fun b _ => psum0 H _ (fun c => tw_L w c b * tw_L x c b) (by omega) (by omega) fun c h => by
    --> b : ℕ;  x✝ : b ∈ range (tw_m2 w);  c : ℕ
    --> h : ¬(c < min (tw_m1 w) b ∧ bh_par c = (tw_p w + bh_par b) % 2)  ⊢ tw_L w c b * tw_L x c b = 0
    have := par_lt c; rw [L_z (by omega), zero_mul]
end
end BH
end

-- Module Lor
def Lor.Facts : Prop :=
  (∀ «j» : ℕ, «j» < (8 : ℕ) → (((0 : ℝ) < (Numerics.«lz_a» «j»)) ∧ (((0 : ℝ) < (Numerics.«lz_b» «j»)) ∧ ((0 : ℝ) < (Numerics.«lz_c» (2 : ℕ) «j»))))) ∧
  True
section
namespace BH
open Finset QM Real
open Numerics (lz_c lz_a lz_b lz_t)
theorem lor_pos (H : Lor.Facts) (j) (hj : j < 8) : 0 ≤ lz_a j ∧ 0 < lz_t j :=
  ⟨(H.1 j hj).1.le, pow_pos (H.1 j hj).2.2 2⟩
theorem lor_le (H : Lor.Facts) (r : ℝ) (hr : r > 0) : ∑ j ∈ range 8, lz_a j / (r ^ 2 + lz_t j) ≤ 1 / r := by
  have hs : ∀ j ∈ range 8, 0 < lz_c 2 j := fun j hj => (H.1 j (mem_range.1 hj)).2.2
  let D := fun j => r ^ 2 + lz_c 2 j ^ 2
  let u := fun j => (lz_c 0 j * r + lz_c 1 j * lz_c 2 j) / D j
  let v := fun j => (lz_c 1 j * r - lz_c 0 j * lz_c 2 j) / D j
  let g := fun j l => r / D j * ((lz_c 0 j * lz_c 1 l - lz_c 1 j * lz_c 0 l) / (lz_c 2 j + lz_c 2 l)) +
    lz_c 2 j / D j * ((lz_c 0 j * lz_c 0 l + lz_c 1 j * lz_c 1 l) / (lz_c 2 j + lz_c 2 l))
  have h1 : (∑ j ∈ range 8, u j) ^ 2 + (∑ j ∈ range 8, v j) ^ 2 = 2 * ∑ j ∈ range 8, ∑ l ∈ range 8, g j l := by
    rw [two_mul]; nth_rewrite 2 [sum_comm]
    --> ⊢ … = ∑ j ∈ range 8, ∑ l ∈ range 8, g j l + ∑ y ∈ range 8, ∑ x ∈ range 8, g x y
    simp only [sq, sum_mul_sum, ← sum_add_distrib]
    --> ⊢ ∑ x ∈ range 8, ∑ x_1 ∈ range 8, (u x * u x_1 + v x * v x_1) = ∑ x ∈ range 8, ∑ x_1 ∈ range 8, (g x x_1 + g x_1 x)
    refine sum_congr rfl fun j hj => sum_congr rfl fun l hl => ?_
    --> j : ℕ;  hj : j ∈ range 8;  l : ℕ;  hl : l ∈ range 8  ⊢ u j * u l + v j * v l = g j l + g l j
    have := hs j hj; have := hs l hl
    --> this✝ : 0 < lz_c 2 j;  this : 0 < lz_c 2 l
    simp only [u, v, g, D]; field_simp; ring
  have h2 : ∑ j ∈ range 8, lz_a j / (r ^ 2 + lz_t j) * r ≤ ∑ j ∈ range 8, -2 * (u j + ∑ l ∈ range 8, g j l) := by
    refine sum_le_sum fun j hj => ?_
    --> j : ℕ;  hj : j ∈ range 8  ⊢ lz_a j / (r ^ 2 + lz_t j) * r ≤ -2 * (u j + ∑ l ∈ range 8, g j l)
    have h : 0 ≤ lz_b j / D j := div_nonneg (H.1 j (mem_range.1 hj)).2.1.le (by positivity)
    refine (le_add_of_nonneg_right h).trans_eq ?_
    --> ⊢ lz_a j / (r ^ 2 + lz_t j) * r + lz_b j / D j = -2 * (u j + ∑ l ∈ range 8, g j l)
    simp only [g, sum_add_distrib, ← mul_sum, lz_a, lz_b, lz_t, u, D]; ring
  rw [← sum_mul, ← mul_sum, sum_add_distrib] at h2
  --> h2 : (∑ i ∈ range 8, lz_a i / (r ^ 2 + lz_t i)) * r ≤ -2 * (∑ x ∈ range 8, u x + ∑ x ∈ range 8, ∑ l ∈ range 8, g x l)
  rw [le_div_iff₀ hr]
  --> ⊢ (∑ j ∈ range 8, lz_a j / (r ^ 2 + lz_t j)) * r ≤ 1
  nlinarith [sq_nonneg (1 + ∑ j ∈ range 8, u j), sq_nonneg (∑ j ∈ range 8, v j)]
end BH
end

-- Module Two
def Two.Facts : Prop :=
  (Numerics.psd Numerics.«tw_NV» fun «u» «x» : ℕ => ((if («u» = «x») then (Numerics.«tw_s» «u») else (0 : ℝ)) - (Numerics.«tw_g1» (max «u» «x») (min «u» «x»)))) ∧
  (Numerics.psd Numerics.«tw_NV» fun «u» «x» : ℕ => ((Nat.cast (if («u» = «x») then (1 : ℕ) else (0 : ℕ)) : ℝ) - (Numerics.«tw_g0» (max «u» «x») (min «u» «x»)))) ∧
  (∀ «g» : ℕ, «g» < (4500 : ℕ) → (((Numerics.«tw_nb» «g») = (0 : ℕ)) ∨ (Numerics.psd (Numerics.«tw_nb» «g») fun «m» «n» : ℕ => ((if («m» = «n») then (Numerics.«tw_al» (Numerics.«tw_un» «g» «m») (8 : ℕ)) else (0 : ℝ)) - (∑ «j» ∈ Finset.range (8 : ℕ), ((Numerics.«lz_a» «j») * ((Numerics.«tw_al» (Numerics.«tw_un» «g» «m») «j») * (Numerics.«tw_al» (Numerics.«tw_un» «g» «n») «j»)))))))) ∧
  True
section
namespace BH
open Finset QM Real
open Numerics (psd bh_M bh_Mr bh_par kr_o kr_p tw_m1 tw_m2 tw_p tw_L tw_ss tw_t0 tw_t tw_ib lz_a lz_t tw_NV tw_vp tw_s tw_al tw_vb tw_v tw_vl tw_v0 tw_vs tw_g1 tw_g0 tw_d tw_iv tw_nb tw_un tw_dj tw_r tw_be tw_vt tw_R tw_sc tw_ga tw_vw tw_vr)
noncomputable section
theorem v_z {u a b} (h : ¬(a < b ∧ b < bh_Mr ∧ (bh_par a + bh_par b) % 2 = tw_vp u)) : tw_v u a b = 0 := by
  unfold tw_v tw_vb; /-> ⊢ (if a < b ∧ b < bh_Mr ∧ (bh_par a + bh_par b) % 2 = tw_vp u then Numerics.bh_zig (∑ k ∈ range 4, Numerics.tw_vd k u b (Numerics.tw_cnt (bh_par a) a) * 256 ^ k) / 67108864 else 0) = 0 -/ exact if_neg (by tauto)
theorem v_par (u) : Par (tw_vp u) (tw_v u) := fun _ _ h => v_z (by tauto)
theorem vl_eq (u o a b) : tw_vl u o b a = LO (kr_o o) (tw_v u) a b := by
  unfold tw_vl; split_ifs with k
  --> k : (bh_par a + kr_p o b) % 2 = tw_vp u
  --> ⊢ ∑ c ∈ range bh_Mr, tw_v u a c * kr_o o b c = LO (kr_o o) (tw_v u) a b
  · exact (Z1_cut Mr_le fun c _ _ => by rw [v_z (by omega), zero_mul]).symm
  --> k : ¬(bh_par a + kr_p o b) % 2 = tw_vp u  ⊢ 0 = LO (kr_o o) (tw_v u) a b
  · exact (LO_par (v_par u) k).symm
theorem v0_eq (u a b) : tw_v0 u a b = TT (tw_v u) a b := by
  rw [TT_ap]; unfold tw_v0; simp only [vl_eq]
  --> ⊢ ∑ c ∈ range bh_Mr, tw_v u c b * kr_o 0 a c + LO (kr_o 0) (tw_v u) a b - 2 * ∑ x ∈ range 3, ∑ x_1 ∈ range bh_Mr, LO (kr_o (x + 1)) (tw_v u) x_1 b * kr_o (x + 1) a x_1 = OL (kr_o 0) (tw_v u) a b + LO (kr_o 0) (tw_v u) a b - 2 * ∑ o ∈ range 3, OL (kr_o (o + 1)) (LO (kr_o (o + 1)) (tw_v u)) a b
  have h1 : OL (kr_o 0) (tw_v u) a b = ∑ c ∈ range bh_Mr, tw_v u c b * kr_o 0 a c :=
    Z1_cut Mr_le fun c _ _ => by rw [v_z (by omega), zero_mul]
  have h2 : ∀ A B, OL A (LO B (tw_v u)) a b = ∑ c ∈ range bh_Mr, LO B (tw_v u) c b * A a c := fun A B =>
    Z1_cut Mr_le fun c _ _ => mul_eq_zero_of_left (sum_eq_zero fun d _ => by rw [v_z (by omega), zero_mul]) _
  simp only [h1, h2]
theorem guard_eq {p L} (h : Par p L) {a b} (k : a < b) :
    (if a < b ∧ (bh_par a + bh_par b) % 2 = p then L a b - L b a else 0) = asy L a b := by
  rw [asy_ap]; split_ifs with j; /-> j : a < b ∧ (bh_par a + bh_par b) % 2 = p  ⊢ L a b - L b a = L a b - L b a -/ rfl
  --> j : ¬(a < b ∧ (bh_par a + bh_par b) % 2 = p)  ⊢ 0 = L a b - L b a
  rw [h a b (by omega), h b a (by omega), sub_zero]
theorem asy_par {p L} (h : Par p L) : Par p (asy L) := fun a b k => by rw [asy_ap, h a b k, h b a (by omega), sub_zero]
theorem IB_up {y : Mat} (h : ∀ a b, b ≤ a → y a b = 0) (z) : IB y z = Z2 bh_M fun a b => y a b * z a b := by
  rw [IB_ap, sum_comm]
  --> ⊢ ∑ y_1 ∈ range bh_M, ∑ x ∈ range bh_M, y x y_1 * z x y_1 = Z2 bh_M fun a b => y a b * z a b
  exact sum_congr rfl fun b hb => Z1_cut (mem_range.1 hb).le fun a k _ => by rw [h a b k, zero_mul]
theorem IB_v (u z) : IB (tw_v u) z = Z2 bh_Mr fun a b => tw_v u a b * z a b := by
  rw [IB_up fun a b _ => v_z (by omega)]
  --> ⊢ (Z2 bh_M fun a b => tw_v u a b * z a b) = Z2 bh_Mr fun a b => tw_v u a b * z a b
  exact Z2_cut Mr_le fun a b _ _ _ => by rw [v_z (by omega), zero_mul]
theorem IB_asy (y z) : IB (asy y) z = IB y (asy z) := by
  show IB (y - trp y) z = IB y (z - trp z)
  rw [map_sub, LinearMap.sub_apply, map_sub, IB_tr]
theorem IB_par {p q y z} (h : Par p y) (k : Par q z) (n : p ≠ q) : IB y z = 0 := by
  rw [IB_ap]; refine sum_eq_zero fun a _ => sum_eq_zero fun b _ => ?_
  --> a : ℕ;  x✝¹ : a ∈ range bh_M;  b : ℕ;  x✝ : b ∈ range bh_M  ⊢ y a b * z a b = 0
  by_cases e : (bh_par a + bh_par b) % 2 = p
  --> e : (bh_par a + bh_par b) % 2 = p
  · rw [k a b (by omega), mul_zero]
  --> e : ¬(bh_par a + bh_par b) % 2 = p
  · rw [h a b e, zero_mul]
theorem dot_v {q z} (h : Par q z) (u) (f : Mat) (e : ∀ a b, a < b → b < bh_Mr → f b a = z a b) :
    (if tw_vp u = q then ∑ b ∈ range bh_Mr, ∑ a ∈ range b, tw_vb u b a * f b a else 0) = IB (tw_v u) z := by
  split_ifs with k
  --> k : tw_vp u = q  ⊢ ∑ b ∈ range bh_Mr, ∑ a ∈ range b, tw_vb u b a * f b a = (IB (tw_v u)) z
  · rw [IB_v]; /-> ⊢ ∑ b ∈ range bh_Mr, ∑ a ∈ range b, tw_vb u b a * f b a = Z2 bh_Mr fun a b => tw_v u a b * z a b -/ exact sum_congr rfl fun b hb => sum_congr rfl fun a ha => congrArg _ (e a b (mem_range.1 ha) (mem_range.1 hb))
  --> k : ¬tw_vp u = q  ⊢ 0 = (IB (tw_v u)) z
  · exact (IB_par (v_par u) h k).symm
theorem g1_eq {u x} (h : x ≤ u) : tw_g1 u x = SB (tw_v u) (tw_v x) := by
  unfold tw_g1; simp only [h, true_and]; rw [SB_T, IB_asy]
  --> ⊢ (if tw_vp u = tw_vp x then ∑ b ∈ range bh_Mr, ∑ a ∈ range b, tw_vb u b a * tw_vs x b a else 0) = (IB (tw_v u)) (asy (TT (tw_v x)))
  refine dot_v (asy_par (TT_par (v_par x))) u (tw_vs x) fun a b k _ => ?_
  --> a b : ℕ;  k : a < b;  x✝ : b < bh_Mr  ⊢ tw_vs x b a = asy (TT (tw_v x)) a b
  unfold tw_vs; rw [v0_eq, v0_eq]; /-> ⊢ (if a < b ∧ (bh_par a + bh_par b) % 2 = tw_vp x then TT (tw_v x) a b - TT (tw_v x) b a else 0) = asy (TT (tw_v x)) a b -/ exact guard_eq (TT_par (v_par x)) k
theorem g0_eq {u x} (h : x ≤ u) : tw_g0 u x = IB (tw_v u) (tw_v x) := by
  unfold tw_g0; simp only [h, true_and]
  --> ⊢ (if tw_vp u = tw_vp x then ∑ b ∈ range bh_Mr, ∑ a ∈ range b, tw_vb u b a * tw_vb x b a else 0) = (IB (tw_v u)) (tw_v x)
  exact dot_v (v_par x) u (tw_vb x) fun a b k _ => rfl
theorem twd_eq (H : Unt.Facts) (w u) : tw_d w u = SB (tw_v u) (tw_L w) := by
  unfold tw_d; rw [SB_T, IB_asy]
  --> ⊢ (if tw_vp u = tw_p w then ∑ b ∈ range bh_Mr, ∑ a ∈ range b, tw_vb u b a * tw_t w b a else 0) = (IB (tw_v u)) (asy (TT (tw_L w)))
  refine dot_v (asy_par (TT_par (L_par w))) u (tw_t w) fun a b k l => ?_
  --> a b : ℕ;  k : a < b;  l : b < bh_Mr  ⊢ tw_t w b a = asy (TT (tw_L w)) a b
  unfold tw_t; rw [twt0_eq H w a l, twt0_eq H w b (k.trans l)]; /-> ⊢ (if a < b ∧ (bh_par a + bh_par b) % 2 = tw_p w then TT (tw_L w) a b - TT (tw_L w) b a else 0) = asy (TT (tw_L w)) a b -/ exact guard_eq (TT_par (L_par w)) k
theorem maxmin {g B : Mat} (h : ∀ {u x}, x ≤ u → g u x = B u x) (s : ∀ u x, B u x = B x u) (u x) : g (max u x) (min u x) = B u x := by
  rcases le_total u x with k | k
  --> k : u ≤ x
  · rw [max_eq_right k, min_eq_left k, h k, s]
  --> k : x ≤ u
  · rw [max_eq_left k, min_eq_right k, h k]
def cmb (n : ℕ) (x : ℕ → ℝ) (v : ℕ → Mat) : Mat := ∑ i ∈ range n, x i • v i
theorem cmb_ap (n x v a b) : cmb n x v a b = ∑ i ∈ range n, x i * v i a b := by simp [cmb, Finset.sum_apply]
theorem cmb_r (B : BF) (y n x v) : B y (cmb n x v) = ∑ i ∈ range n, x i * B y (v i) := by
  simp only [cmb, map_sum, map_smul, smul_eq_mul]
theorem cmb_l (B : BF) (y n x v) : B (cmb n x v) y = ∑ i ∈ range n, x i * B (v i) y := cmb_r B.flip y n x v
theorem cmb_q (B : BF) (n x v) : B (cmb n x v) (cmb n x v) = quad n (fun i j => B (v i) (v j)) x := by
  rw [cmb_l]; simp only [cmb_r, quad, mul_sum]; /-> ⊢ ∑ x_1 ∈ range n, ∑ i ∈ range n, x x_1 * (x i * (B (v x_1)) (v i)) = ∑ x_1 ∈ range n, ∑ x_2 ∈ range n, x x_1 * (B (v x_1)) (v x_2) * x x_2 -/ exact sum_congr rfl fun _ _ => sum_congr rfl fun _ _ => by ring
theorem cmb_le (B : BF) {n v} {d : ℕ → ℝ} (h : psd n fun i j => (if i = j then d i else 0) - B (v i) (v j)) (x) :
    B (cmb n x v) (cmb n x v) ≤ ∑ i ∈ range n, d i * x i ^ 2 := by
  have : 0 ≤ quad n _ x := h x
  --> this : 0 ≤ quad n (fun i j => (if i = j then d i else 0) - (B (v i)) (v j)) x
  rw [quad_sub, quad_diagonal] at this; rw [cmb_q]; /-> this : 0 ≤ ∑ i ∈ range n, d i * x i ^ 2 - quad n (fun i j => (B (v i)) (v j)) x  ⊢ quad n (fun i j => (B (v i)) (v j)) x ≤ ∑ i ∈ range n, d i * x i ^ 2 -/ linarith
theorem cmb_w (B : BF) (n J) (c : ℕ → ℝ) (x : Mat) (v) : ∑ j ∈ range J, c j * B (cmb n (x j) v) (cmb n (x j) v) =
    ∑ m ∈ range n, ∑ k ∈ range n, (∑ j ∈ range J, c j * (x j m * x j k)) * B (v m) (v k) := by
  simp only [cmb_q, quad, mul_sum, sum_mul]; rw [sum_comm]; refine sum_congr rfl fun _ _ => ?_
  --> x✝ : x✝¹ ∈ range n
  --> ⊢ ∑ x_1 ∈ range J, ∑ i ∈ range n, c x_1 * (x x_1 x✝¹ * (B (v x✝¹)) (v i) * x x_1 i) = ∑ x_1 ∈ range n, ∑ i ∈ range J, c i * (x i x✝¹ * x i x_1) * (B (v x✝¹)) (v x_1)
  rw [sum_comm]; /-> ⊢ ∑ y ∈ range n, ∑ x_1 ∈ range J, c x_1 * (x x_1 x✝¹ * (B (v x✝¹)) (v y) * x x_1 y) = … -/ exact sum_congr rfl fun _ _ => sum_congr rfl fun _ _ => by ring
def Lj (g j : ℕ) : Mat := cmb (tw_nb g) (fun m => tw_al (tw_un g m) j) fun m => tw_L (tw_un g m)
structure TF : Prop where
  b : Bas.Facts
  k : Kron.Facts
  u : Unt.Facts
  l : Lor.Facts
  t : Two.Facts
theorem two_j (H : TF) {u : Mat} (hu : An2 u) (t : ℝ) (g j) : ∃ y, j < 8 →
    2 * (2 * t * (lz_a j * IB u (Lj g j)) - t ^ 2 * (lz_a j * SB (Lj g j) (Lj g j)) - t ^ 2 * (lz_a j * lz_t j * IB (Lj g j) (Lj g j))
      + ∑ m ∈ range tw_NV, tw_iv j m * (IB u (tw_v m) - t * tw_dj g j m) ^ 2) ≤ lz_a j * (2 * ip bh_M u y - sOf bh_M orb (lz_t j) y) := by
  obtain ⟨x, hx⟩ : ∃ x : ℕ → ℝ, ∀ m, x m = (IB u (tw_v m) - t * tw_dj g j m) / (tw_s m + lz_t j) := ⟨_, fun _ => rfl⟩
  obtain ⟨X, hX⟩ : ∃ X, X = cmb tw_NV x tw_v := ⟨_, rfl⟩
  obtain ⟨Y, hY⟩ : ∃ Y, Y = t • Lj g j + X := ⟨_, rfl⟩
  refine ⟨asy Y, fun hj => ?_⟩
  --> hj : j < 8  ⊢ … ≤ lz_a j * (2 * ip bh_M u (asy Y) - sOf bh_M orb (lz_t j) (asy Y))
  obtain ⟨ha, ht⟩ := lor_pos H.l j hj
  --> ha : 0 ≤ lz_a j;  ht : 0 < lz_t j
  have up : ∀ a b, b ≤ a → Y a b = 0 := fun a b k => by
    --> a b : ℕ;  k : b ≤ a  ⊢ Y a b = 0
    rw [hY, hX]; simp only [Pi.add_apply, Pi.smul_apply, Lj, cmb_ap]
    --> ⊢ t • ∑ i ∈ range (tw_nb g), tw_al (tw_un g i) j * tw_L (tw_un g i) a b + ∑ i ∈ range tw_NV, x i * tw_v i a b = 0
    rw [sum_eq_zero fun m _ => by rw [L_z (by omega), mul_zero], sum_eq_zero fun m _ => by rw [v_z (by omega), mul_zero]]; /-> ⊢ t • 0 + 0 = 0 -/ simp
  have e1 : ip bh_M u (asy Y) = 2 * IB u Y := by
    have : asy u = (2:ℝ) • u := by ext a b; rw [asy_ap, hu a b]; simp; /-> a b : ℕ  ⊢ u a b + u a b = 2 * u a b -/ ring
    rw [ip, ← IB_ap, ← IB_asy, this, map_smul]; /-> ⊢ (2 • IB u) Y = 2 * (IB u) Y -/ rfl
  have e2 : IB (asy Y) (asy Y) = 2 * IB Y Y := by
    rw [IB_asy, IB_up up, IB_up up, ← Z2_mul]
    --> ⊢ (Z2 bh_M fun a b => Y a b * asy (asy Y) a b) = Z2 bh_M fun a b => 2 * (Y a b * Y a b)
    exact Z2_cg fun a b k _ => by simp only [asy_ap, up b a k.le]; /-> a b : ℕ;  k : a < b;  x✝ : b < bh_M  ⊢ Y a b * (Y a b - 0 - (0 - Y a b)) = 2 * (Y a b * Y a b) -/ ring
  have e3 := sOf_le H.b H.k ht.le (asy Y)
  --> e3 : sOf bh_M orb (lz_t j) (asy Y) ≤ (S0 (asy Y)) (asy Y) + lz_t j * (IB (asy Y)) (asy Y)
  have e4 := SB_ap Y Y
  --> e4 : (SB Y) Y = 1 / 2 * (S0 (asy Y)) (asy Y)
  have p1 : SB X X ≤ ∑ i ∈ range tw_NV, tw_s i * x i ^ 2 := by
    rw [hX]; /-> ⊢ (SB (cmb tw_NV x tw_v)) (cmb tw_NV x tw_v) ≤ ∑ i ∈ range tw_NV, tw_s i * x i ^ 2 -/ exact cmb_le SB (psd_congr H.t.1 fun i _ k _ => by rw [maxmin (B := fun u x => SB (tw_v u) (tw_v x)) g1_eq fun _ _ => SB_comm _ _]) x
  have p0 : IB X X ≤ ∑ i ∈ range tw_NV, 1 * x i ^ 2 := by
    rw [hX]; /-> ⊢ (IB (cmb tw_NV x tw_v)) (cmb tw_NV x tw_v) ≤ ∑ i ∈ range tw_NV, 1 * x i ^ 2 -/ exact cmb_le IB (d := fun _ => 1) (psd_congr H.t.2.1 fun i _ k _ => by rw [maxmin (B := fun u x => IB (tw_v u) (tw_v x)) g0_eq fun _ _ => IB_comm _ _]; simp) x
  have q0 : IB X (Lj g j) = 0 := by
    rw [hX, cmb_l]; refine sum_eq_zero fun m _ => mul_eq_zero_of_right _ ?_
    --> m : ℕ;  x✝ : m ∈ range tw_NV  ⊢ (IB (tw_v m)) (Lj g j) = 0
    rw [Lj, cmb_r]; refine sum_eq_zero fun k _ => mul_eq_zero_of_right _ ?_
    --> k : ℕ;  x✝ : k ∈ range (tw_nb g)  ⊢ (IB (tw_v m)) (tw_L (tw_un g k)) = 0
    rw [IB_v]; /-> ⊢ (Z2 bh_Mr fun a b => tw_v m a b * tw_L (tw_un g k) a b) = 0 -/ exact Z2_z fun a b _ _ => by rw [L_z (by omega), mul_zero]
  have q1 : SB X (Lj g j) = ∑ i ∈ range tw_NV, x i * tw_dj g j i := by
    rw [hX, cmb_l]; /-> ⊢ ∑ i ∈ range tw_NV, x i * (SB (tw_v i)) (Lj g j) = ∑ i ∈ range tw_NV, x i * tw_dj g j i -/ simp only [Lj, cmb_r, tw_dj, twd_eq H.u]
  have q2 : IB u X = ∑ i ∈ range tw_NV, x i * IB u (tw_v i) := by rw [hX, cmb_r]
  have q3 : ∑ m ∈ range tw_NV, tw_iv j m * (IB u (tw_v m) - t * tw_dj g j m) ^ 2 =
      lz_a j * (2 * IB u X - 2 * t * SB X (Lj g j) - ∑ i ∈ range tw_NV, tw_s i * x i ^ 2 - lz_t j * ∑ i ∈ range tw_NV, 1 * x i ^ 2) := by
    rw [q1, q2]; simp only [mul_sum, ← sum_sub_distrib]; refine sum_congr rfl fun m _ => ?_
    --> m : ℕ;  x✝ : m ∈ range tw_NV
    --> ⊢ … = lz_a j * (2 * (x m * (IB u) (tw_v m)) - 2 * t * (x m * tw_dj g j m) - tw_s m * x m ^ 2 - lz_t j * (1 * x m ^ 2))
    rw [hx, tw_iv]; by_cases z : tw_s m + lz_t j = 0
    --> z : tw_s m + lz_t j = 0
    --> ⊢ lz_a j / (tw_s m + lz_t j) * … = lz_a j * (2 * (((IB u) (tw_v m) - t * tw_dj g j m) / (tw_s m + lz_t j) * (IB u) (tw_v m)) - 2 * t * (((IB u) (tw_v m) - t * tw_dj g j m) / (tw_s m + lz_t j) * tw_dj g j m) - tw_s m * (((IB u) (tw_v m) - t * tw_dj g j m) / (tw_s m + lz_t j)) ^ 2 - lz_t j * (1 * (((IB u) (tw_v m) - t * tw_dj g j m) / (tw_s m + lz_t j)) ^ 2))
    · simp [z]
    --> z : ¬tw_s m + lz_t j = 0
    --> ⊢ lz_a j / (tw_s m + lz_t j) * … = lz_a j * (2 * (((IB u) (tw_v m) - t * tw_dj g j m) / (tw_s m + lz_t j) * (IB u) (tw_v m)) - 2 * t * (((IB u) (tw_v m) - t * tw_dj g j m) / (tw_s m + lz_t j) * tw_dj g j m) - tw_s m * (((IB u) (tw_v m) - t * tw_dj g j m) / (tw_s m + lz_t j)) ^ 2 - lz_t j * (1 * (((IB u) (tw_v m) - t * tw_dj g j m) / (tw_s m + lz_t j)) ^ 2))
    · field_simp; /-> ⊢ lz_a j * (tw_s m + lz_t j) * … = lz_a j * ((IB u) (tw_v m) - t * tw_dj g j m) ^ 2 * ((tw_s m + lz_t j) * 2 - tw_s m - lz_t j) -/ ring
  have r1 : IB u Y = t * IB u (Lj g j) + IB u X := by rw [hY, map_add, map_smul]; /-> ⊢ t • (IB u) (Lj g j) + (IB u) X = t * (IB u) (Lj g j) + (IB u) X -/ rfl
  have r2 : ∀ B : BF, B Y Y = t ^ 2 * B (Lj g j) (Lj g j) + t * B (Lj g j) X + t * B X (Lj g j) + B X X := fun B => by
    --> B : BF  ⊢ (B Y) Y = t ^ 2 * (B (Lj g j)) (Lj g j) + t * (B (Lj g j)) X + t * (B X) (Lj g j) + (B X) X
    rw [hY]; simp only [map_add, map_smul, LinearMap.add_apply, LinearMap.smul_apply, smul_eq_mul]; /-> ⊢ t * (t * (B (Lj g j)) (Lj g j) + (B X) (Lj g j)) + (t * (B (Lj g j)) X + (B X) X) = … -/ ring
  rw [r2 SB, SB_comm _ X] at e4
  --> e4 : t ^ 2 * (SB (Lj g j)) (Lj g j) + t * (SB X) (Lj g j) + t * (SB X) (Lj g j) + (SB X) X = 1 / 2 * (S0 (asy Y)) (asy Y)
  rw [e2, r2 IB, IB_comm _ X, q0] at e3
  --> e3 : sOf bh_M orb (lz_t j) (asy Y) ≤ (S0 (asy Y)) (asy Y) + lz_t j * (2 * (t ^ 2 * (IB (Lj g j)) (Lj g j) + t * 0 + t * 0 + (IB X) X))
  rw [q3, e1, r1]
  --> ⊢ 2 * (… + lz_a j * (2 * (IB u) X - 2 * t * (SB X) (Lj g j) - ∑ i ∈ range tw_NV, tw_s i * x i ^ 2 - lz_t j * ∑ i ∈ range tw_NV, 1 * x i ^ 2)) ≤ lz_a j * (2 * (2 * (t * (IB u) (Lj g j) + (IB u) X)) - sOf bh_M orb (lz_t j) (asy Y))
  have f1 := mul_le_mul_of_nonneg_left e3 ha
  --> f1 : lz_a j * sOf bh_M orb (lz_t j) (asy Y) ≤ lz_a j * ((S0 (asy Y)) (asy Y) + lz_t j * (2 * (t ^ 2 * (IB (Lj g j)) (Lj g j) + t * 0 + t * 0 + (IB X) X)))
  have f2 := mul_le_mul_of_nonneg_left p1 ha
  --> f2 : lz_a j * (SB X) X ≤ lz_a j * ∑ i ∈ range tw_NV, tw_s i * x i ^ 2
  have f3 := mul_le_mul_of_nonneg_left p0 (mul_nonneg ha ht.le)
  --> f3 : lz_a j * lz_t j * (IB X) X ≤ lz_a j * lz_t j * ∑ i ∈ range tw_NV, 1 * x i ^ 2
  have f4 := congrArg (lz_a j * ·) e4
  --> f4 : lz_a j * (t ^ 2 * (SB (Lj g j)) (Lj g j) + t * (SB X) (Lj g j) + t * (SB X) (Lj g j) + (SB X) X) = lz_a j * (1 / 2 * (S0 (asy Y)) (asy Y))
  beta_reduce at f4
  linarith
theorem R_eq (g) : tw_R g = cmb (tw_nb g) (fun m => tw_be (tw_un g m)) (fun m => tw_L (tw_un g m)) - cmb tw_NV (tw_r g) tw_v := by
  ext a b; simp only [Pi.sub_apply, cmb_ap, tw_R, tw_vt]; split_ifs with k
  --> a b : ℕ;  k : b < bh_Mr
  --> ⊢ -∑ u ∈ range tw_NV, tw_r g u * tw_v u a b = ∑ m ∈ range (tw_nb g), tw_be (tw_un g m) * tw_L (tw_un g m) a b - ∑ u ∈ range tw_NV, tw_r g u * tw_v u a b
  · rw [sum_eq_zero (s := range (tw_nb g)) fun m _ => by rw [L_z (by omega), mul_zero], zero_sub]
  --> a b : ℕ;  k : ¬b < bh_Mr
  --> ⊢ ∑ m ∈ range (tw_nb g), tw_be (tw_un g m) * tw_L (tw_un g m) a b = ∑ m ∈ range (tw_nb g), tw_be (tw_un g m) * tw_L (tw_un g m) a b - ∑ u ∈ range tw_NV, tw_r g u * tw_v u a b
  · rw [sum_eq_zero (s := range tw_NV) fun m _ => by rw [v_z (by omega), mul_zero], sub_zero]
theorem R_z {g a b} (h : ∀ m < tw_nb g, ¬(a < b ∧ (bh_par a + bh_par b) % 2 = tw_p (tw_un g m) ∧ (b < bh_Mr ∨ a < tw_m1 (tw_un g m) ∧ b < tw_m2 (tw_un g m)))) : tw_R g a b = 0 := by
  unfold tw_R; split_ifs with k
  --> k : b < bh_Mr  ⊢ -∑ u ∈ range tw_NV, tw_r g u * tw_vt a b u = 0
  · rw [neg_eq_zero]; refine sum_eq_zero fun u _ => ?_
    --> u : ℕ;  x✝ : u ∈ range tw_NV
    by_cases e : a < b ∧ b < bh_Mr ∧ (bh_par a + bh_par b) % 2 = tw_vp u
    --> e : a < b ∧ b < bh_Mr ∧ (bh_par a + bh_par b) % 2 = tw_vp u
    · refine mul_eq_zero_of_left (sum_eq_zero fun j _ => mul_eq_zero_of_right _ (sum_eq_zero fun m hm => mul_eq_zero_of_right _ ?_)) _
      --> j : ℕ;  x✝ : j ∈ range 8;  m : ℕ;  hm : m ∈ range (tw_nb g)  ⊢ tw_d (tw_un g m) u = 0
      have := h m (mem_range.1 hm)
      --> this : ¬(a < b ∧ (bh_par a + bh_par b) % 2 = tw_p (tw_un g m) ∧ (b < bh_Mr ∨ a < tw_m1 (tw_un g m) ∧ b < tw_m2 (tw_un g m)))
      unfold tw_d; /-> ⊢ (if tw_vp u = tw_p (tw_un g m) then ∑ b ∈ range bh_Mr, ∑ a ∈ range b, tw_vb u b a * tw_t (tw_un g m) b a else 0) = 0 -/ exact if_neg (by omega)
    --> e : ¬(a < b ∧ b < bh_Mr ∧ (bh_par a + bh_par b) % 2 = tw_vp u)
    · exact mul_eq_zero_of_right _ (v_z e)
  --> k : ¬b < bh_Mr  ⊢ ∑ m ∈ range (tw_nb g), tw_be (tw_un g m) * tw_L (tw_un g m) a b = 0
  · exact sum_eq_zero fun m hm => by have := h m (mem_range.1 hm); /-> m : ℕ;  hm : m ∈ range (tw_nb g);  this : ¬(a < b ∧ (bh_par a + bh_par b) % 2 = tw_p (tw_un g m) ∧ (b < bh_Mr ∨ a < tw_m1 (tw_un g m) ∧ b < tw_m2 (tw_un g m))) -/ rw [L_z (by omega), mul_zero]
theorem vr_z {a b c d} (h : (bh_par a + bh_par b) % 2 ≠ (bh_par c + bh_par d) % 2) : tw_vr a b c d = 0 := by
  unfold tw_vr; /-> ⊢ (if a < b ∧ c < d ∧ (bh_par a + bh_par b) % 2 = (bh_par c + bh_par d) % 2 then ∑ u ∈ range tw_NV, tw_vw a b u * tw_vt c d u else 0) = 0 -/ exact if_neg (by tauto)
theorem vr_eq (a b c d) : tw_vr a b c d = ∑ m ∈ range tw_NV, (∑ j ∈ range 8, tw_iv j m) * tw_v m a b * tw_v m c d := by
  unfold tw_vr tw_vw tw_vt; split_ifs with k; /-> k : a < b ∧ c < d ∧ (bh_par a + bh_par b) % 2 = (bh_par c + bh_par d) % 2  ⊢ ∑ u ∈ range tw_NV, (∑ j ∈ range 8, tw_iv j u) * tw_v u a b * tw_v u c d = ∑ u ∈ range tw_NV, (∑ j ∈ range 8, tw_iv j u) * tw_v u a b * tw_v u c d -/ rfl
  --> k : ¬(a < b ∧ c < d ∧ (bh_par a + bh_par b) % 2 = (bh_par c + bh_par d) % 2)
  --> ⊢ 0 = ∑ u ∈ range tw_NV, (∑ j ∈ range 8, tw_iv j u) * tw_v u a b * tw_v u c d
  refine (sum_eq_zero fun u _ => ?_).symm
  --> u : ℕ;  x✝ : u ∈ range tw_NV  ⊢ (∑ j ∈ range 8, tw_iv j u) * tw_v u a b * tw_v u c d = 0
  by_cases e : a < b ∧ b < bh_Mr ∧ (bh_par a + bh_par b) % 2 = tw_vp u
  --> e : a < b ∧ b < bh_Mr ∧ (bh_par a + bh_par b) % 2 = tw_vp u
  · rw [v_z (a := c) (by omega), mul_zero]
  --> e : ¬(a < b ∧ b < bh_Mr ∧ (bh_par a + bh_par b) % 2 = tw_vp u)
  · rw [v_z e]; /-> ⊢ (∑ j ∈ range 8, tw_iv j u) * 0 * tw_v u c d = 0 -/ ring
theorem two_body (H : TF) {u : Mat} (hu : An2 u) (t : ℝ) (g) : ∃ y : ℕ → Mat,
    2 * (Q2 bh_Mr tw_vr u u + 2 * t * Z2 bh_M (fun a b => tw_R g a b * u a b) - t ^ 2 * tw_ga g) ≤
      ∑ j ∈ range 8, lz_a j * (2 * ip bh_M u (y j) - sOf bh_M orb (lz_t j) (y j)) := by
  choose y hy using two_j H hu t g
  --> y : ℕ → Mat
  --> hy : ∀ j < 8, 2 * (2 * t * (lz_a j * (IB u) (Lj g j)) - t ^ 2 * (lz_a j * (SB (Lj g j)) (Lj g j)) - t ^ 2 * (lz_a j * lz_t j * (IB (Lj g j)) (Lj g j)) + ∑ m ∈ range tw_NV, tw_iv j m * ((IB u) (tw_v m) - t * tw_dj g j m) ^ 2) ≤ lz_a j * (2 * ip bh_M u (y j) - sOf bh_M orb (lz_t j) (y j))
  refine ⟨y, le_trans ?_ (sum_le_sum fun j hj => hy j (mem_range.1 hj))⟩
  --> ⊢ … ≤ ∑ i ∈ range 8, 2 * (2 * t * (lz_a i * (IB u) (Lj g i)) - t ^ 2 * (lz_a i * (SB (Lj g i)) (Lj g i)) - t ^ 2 * (lz_a i * lz_t i * (IB (Lj g i)) (Lj g i)) + ∑ m ∈ range tw_NV, tw_iv i m * ((IB u) (tw_v m) - t * tw_dj g i m) ^ 2)
  rw [← mul_sum, sum_add_distrib, sum_sub_distrib, sum_sub_distrib, ← mul_sum, ← mul_sum, ← mul_sum]
  --> ⊢ … ≤ 2 * (2 * t * ∑ i ∈ range 8, lz_a i * (IB u) (Lj g i) - t ^ 2 * ∑ i ∈ range 8, lz_a i * (SB (Lj g i)) (Lj g i) - t ^ 2 * ∑ i ∈ range 8, lz_a i * lz_t i * (IB (Lj g i)) (Lj g i) + ∑ x ∈ range 8, ∑ m ∈ range tw_NV, tw_iv x m * ((IB u) (tw_v m) - t * tw_dj g x m) ^ 2)
  have e1 : Q2 bh_Mr tw_vr u u = ∑ j ∈ range 8, ∑ m ∈ range tw_NV, tw_iv j m * IB u (tw_v m) ^ 2 := by
    rw [sum_comm]; simp only [← sum_mul, Q2, vr_eq]
    --> ⊢ (Z2 bh_Mr fun a b => u a b * Z2 bh_Mr fun e f => u e f * ∑ m ∈ range tw_NV, (∑ j ∈ range 8, tw_iv j m) * tw_v m a b * tw_v m e f) = ∑ x ∈ range tw_NV, (∑ i ∈ range 8, tw_iv i x) * (IB u) (tw_v x) ^ 2
    generalize hw : (fun m => ∑ j ∈ range 8, tw_iv j m) = w
    --> w : ℕ → ℝ;  hw : (fun m => ∑ j ∈ range 8, tw_iv j m) = w
    simp only [fun m => congrFun hw m]
    --> ⊢ (Z2 bh_Mr fun a b => u a b * Z2 bh_Mr fun e f => u e f * ∑ x ∈ range tw_NV, w x * tw_v x a b * tw_v x e f) = ∑ x ∈ range tw_NV, w x * (IB u) (tw_v x) ^ 2
    simp only [mul_sum, Z2_sum]; refine sum_congr rfl fun m _ => ?_
    --> m : ℕ;  x✝ : m ∈ range tw_NV
    --> ⊢ (Z2 bh_Mr fun a b => u a b * Z2 bh_Mr fun a_1 b_1 => u a_1 b_1 * (w m * tw_v m a b * tw_v m a_1 b_1)) = w m * (IB u) (tw_v m) ^ 2
    rw [IB_comm, IB_v, sq, ← mul_assoc, ← Z2_mul (_ * _)]
    --> ⊢ … = Z2 bh_Mr fun a b => (w m * Z2 bh_Mr fun a b => tw_v m a b * u a b) * (tw_v m a b * u a b)
    refine Z2_cg fun a b _ _ => ?_
    --> a b : ℕ;  x✝¹ : a < b;  x✝ : b < bh_Mr
    --> ⊢ (u a b * Z2 bh_Mr fun a_1 b_1 => u a_1 b_1 * (w m * tw_v m a b * tw_v m a_1 b_1)) = (w m * Z2 bh_Mr fun a b => tw_v m a b * u a b) * (tw_v m a b * u a b)
    rw [mul_right_comm (w m), ← Z2_mul, ← Z2_mul]; /-> ⊢ (Z2 bh_Mr fun a_1 b_1 => u a b * (u a_1 b_1 * (w m * tw_v m a b * tw_v m a_1 b_1))) = Z2 bh_Mr fun a_1 b_1 => w m * (tw_v m a b * u a b) * (tw_v m a_1 b_1 * u a_1 b_1) -/ exact Z2_cg fun _ _ _ _ => by ring
  have e2 : Z2 bh_M (fun a b => tw_R g a b * u a b) = ∑ j ∈ range 8, lz_a j * IB u (Lj g j) - ∑ j ∈ range 8, ∑ m ∈ range tw_NV, tw_iv j m * tw_dj g j m * IB u (tw_v m) := by
    rw [← IB_up fun a b _ => R_z fun _ _ => by omega, IB_comm, R_eq, map_sub]
    --> ⊢ (IB u) (cmb (tw_nb g) (fun m => tw_be (tw_un g m)) fun m => tw_L (tw_un g m)) - (IB u) (cmb tw_NV (tw_r g) tw_v) = …
    simp only [Lj, cmb_r, tw_be, tw_r, sum_mul, mul_sum, mul_assoc]
    --> ⊢ ∑ x ∈ range (tw_nb g), ∑ x_1 ∈ range 8, lz_a x_1 * (tw_al (tw_un g x) x_1 * (IB u) (tw_L (tw_un g x))) - ∑ i ∈ range tw_NV, ∑ x ∈ range 8, tw_iv x i * (tw_dj g x i * (IB u) (tw_v i)) = ∑ x ∈ range 8, ∑ i ∈ range (tw_nb g), lz_a x * (tw_al (tw_un g i) x * (IB u) (tw_L (tw_un g i))) - ∑ x ∈ range 8, ∑ x_1 ∈ range tw_NV, tw_iv x x_1 * (tw_dj g x x_1 * (IB u) (tw_v x_1))
    rw [sum_comm, sum_comm (s := range tw_NV)]
  have e3 : ∑ j ∈ range 8, ∑ m ∈ range tw_NV, tw_iv j m * (IB u (tw_v m) - t * tw_dj g j m) ^ 2 =
      ∑ j ∈ range 8, ∑ m ∈ range tw_NV, tw_iv j m * IB u (tw_v m) ^ 2 - 2 * t * ∑ j ∈ range 8, ∑ m ∈ range tw_NV, tw_iv j m * tw_dj g j m * IB u (tw_v m)
        + t ^ 2 * ∑ j ∈ range 8, ∑ m ∈ range tw_NV, tw_iv j m * tw_dj g j m ^ 2 := by
    simp only [mul_sum, ← sum_sub_distrib, ← sum_add_distrib]; /-> ⊢ … = ∑ x ∈ range 8, ∑ x_1 ∈ range tw_NV, (tw_iv x x_1 * (IB u) (tw_v x_1) ^ 2 - 2 * t * (tw_iv x x_1 * tw_dj g x x_1 * (IB u) (tw_v x_1)) + t ^ 2 * (tw_iv x x_1 * tw_dj g x x_1 ^ 2)) -/ exact sum_congr rfl fun _ _ => sum_congr rfl fun _ _ => by ring
  have e4 : ∑ j ∈ range 8, lz_a j * SB (Lj g j) (Lj g j) ≤ ∑ m ∈ range (tw_nb g), tw_al (tw_un g m) 8 * tw_sc (tw_un g m) := by
    unfold Lj; rw [cmb_w SB _ _ lz_a fun j m => tw_al (tw_un g m) j]
    --> ⊢ ∑ m ∈ range (tw_nb g), ∑ k ∈ range (tw_nb g), (∑ j ∈ range 8, lz_a j * (tw_al (tw_un g m) j * tw_al (tw_un g k) j)) * (SB (tw_L (tw_un g m))) (tw_L (tw_un g k)) ≤ …
    have hg : tw_nb g = 0 ∨ g < 4500 := by unfold tw_nb; /-> ⊢ (if g < 4500 then Numerics.tw_sp g 0 else 0) = 0 ∨ g < 4500 -/ split_ifs <;> omega
    rcases hg.elim Or.inl (H.t.2.2.1 g) with z | z
    --> z : tw_nb g = 0
    · simp [z]
    --> z : psd (tw_nb g) fun m n => (if m = n then tw_al (tw_un g m) 8 else 0) - ∑ j ∈ range 8, lz_a j * (tw_al (tw_un g m) j * tw_al (tw_un g n) j)
    have := psd_trace z (B := fun m k => SB (tw_L (tw_un g m)) (tw_L (tw_un g k)))
      (fun x => (SB_pos H.b H.k _).trans_eq (cmb_q SB _ x _)) fun _ _ _ _ => SB_comm _ _
    --> this : 0 ≤ ∑ i ∈ range (tw_nb g), ∑ j ∈ range (tw_nb g), ((if i = j then tw_al (tw_un g i) 8 else 0) - ∑ j_1 ∈ range 8, lz_a j_1 * (tw_al (tw_un g i) j_1 * tw_al (tw_un g j) j_1)) * (SB (tw_L (tw_un g i))) (tw_L (tw_un g j))
    simp only [sub_mul, sum_sub_distrib, ite_mul, zero_mul, sum_ite_eq, sub_nonneg] at this
    --> this : ∑ x ∈ range (tw_nb g), ∑ x_1 ∈ range (tw_nb g), (∑ j ∈ range 8, lz_a j * (tw_al (tw_un g x) j * tw_al (tw_un g x_1) j)) * (SB (tw_L (tw_un g x))) (tw_L (tw_un g x_1)) ≤ ∑ x ∈ range (tw_nb g), if x ∈ range (tw_nb g) then tw_al (tw_un g x) 8 * (SB (tw_L (tw_un g x))) (tw_L (tw_un g x)) else 0
    exact this.trans_eq (sum_congr rfl fun m hm => by rw [if_pos hm, tw_sc, twss_eq H.u])
  have e5 := cmb_w IB (tw_nb g) 8 (fun j => lz_a j * lz_t j) (fun j m => tw_al (tw_un g m) j) fun m => tw_L (tw_un g m)
  --> e5 : ∑ j ∈ range 8, lz_a j * lz_t j * (IB (cmb (tw_nb g) (fun m => tw_al (tw_un g m) j) fun m => tw_L (tw_un g m))) (cmb (tw_nb g) (fun m => tw_al (tw_un g m) j) fun m => tw_L (tw_un g m)) = ∑ m ∈ range (tw_nb g), ∑ k ∈ range (tw_nb g), (∑ j ∈ range 8, lz_a j * lz_t j * (tw_al (tw_un g m) j * tw_al (tw_un g k) j)) * (IB (tw_L (tw_un g m))) (tw_L (tw_un g k))
  have e6 := mul_le_mul_of_nonneg_left e4 (sq_nonneg t)
  --> e6 : t ^ 2 * ∑ j ∈ range 8, lz_a j * (SB (Lj g j)) (Lj g j) ≤ t ^ 2 * ∑ m ∈ range (tw_nb g), tw_al (tw_un g m) 8 * tw_sc (tw_un g m)
  rw [e1, e2, e3]; unfold tw_ga; simp only [twib_eq H.u]; rw [← e5]
  unfold Lj at e6 ⊢; /-> e6 : t ^ 2 * ∑ j ∈ range 8, lz_a j * (SB (cmb (tw_nb g) (fun m => tw_al (tw_un g m) j) fun m => tw_L (tw_un g m))) (cmb (tw_nb g) (fun m => tw_al (tw_un g m) j) fun m => tw_L (tw_un g m)) ≤ …  ⊢ (long) -/ linarith
end
end BH
end

-- Module Sec
section
namespace BH
open Finset QM Real
open Numerics (psd)
noncomputable section
section
variable (A : ℕ) (V : Ten) (g : Mat) (e : ℝ) (n : ℕ)
def F1 (w : ℕ → ℝ) : ℝ := quad A g w + e * ∑ a ∈ range n, w a * w a
def F2 (u : Mat) : ℝ := Q2 A V u u + ∑ x ∈ range n, quad A g (u x) + e * Z2 n fun a b => u a b * u a b
def F3 (t : Tri) : ℝ := ∑ p ∈ range n, Q2 A V (t p) (t p) + Z2 n (fun x y => quad A g (t x y)) + e * Z3 n fun a b c => t a b c * t a b c
def F4 (c : Ten) : ℝ := Z2 n (fun p q => Q2 A V (c p q) (c p q)) + Z3 n (fun x y z => quad A g (c x y z)) + e * Z4 n fun i j m l => c i j m l * c i j m l
def pH : Ten := fun a b c d => ((if a = c then g b d else 0) - (if a = d then g b c else 0)) - ((if b = c then g a d else 0) - (if b = d then g a c else 0))
def HK (x : ℝ) : Ten := fun a b c d => V a b c d + x * pH g a b c d + (if a = c ∧ b = d then e else 0)
end
variable {A n : ℕ} {V : Ten} {g : Mat} {e : ℝ}
theorem Q2_ng {u w : Mat} (h : ∀ a b, u a b = -w a b) : Q2 A V u u = Q2 A V w w := by
  simp [Q2, Z2, h]
theorem F2_succ {u} (h : An2 u) : F2 A V g e (n + 1) u = F2 A V g e n u + F1 A g e n (u n) := by
  have : ∀ a, u a n * u a n = u n a * u n a := fun a => by rw [h n a]; /-> a : ℕ  ⊢ -u n a * -u n a = u n a * u n a -/ ring
  simp only [F2, F1, Z2_succ, sum_range_succ, this]; /-> ⊢ Q2 A V u u + (∑ x ∈ range n, quad A g (u x) + quad A g (u n)) + e * ((Z2 n fun a b => u a b * u a b) + ∑ x ∈ range n, u n x * u n x) = (Q2 A V u u + ∑ x ∈ range n, quad A g (u x) + e * Z2 n fun a b => u a b * u a b) + (quad A g (u n) + e * ∑ x ∈ range n, u n x * u n x) -/ ring
theorem F3_succ {t} (h : An3 t) : F3 A V g e (n + 1) t = F3 A V g e n t + F2 A V g e n (t n) := by
  have h1 : ∀ a b, t a b n * t a b n = t n a b * t n a b := fun a b => by rw [h.1 a n b, h.2 a b n]; /-> a b : ℕ  ⊢ t a b n * t a b n = - -t a b n * - -t a b n -/ ring
  have h2 : ∀ a, quad A g (t a n) = quad A g (t n a) := fun a => quad_ng _ fun b => h.1 _ _ _
  simp only [F2, F3, Z2_succ, Z3_succ, sum_range_succ]
  rw [Z2_cg fun a b _ _ => h1 a b, Z1_cg fun a _ => h2 a]; ring
theorem F4_succ {c} (h : Anti c) : F4 A V g e (n + 1) c = F4 A V g e n c + F3 A V g e n (c n) := by
  have h1 : ∀ a b d, c a b d n * c a b d n = c n a b d * c n a b d := fun a b d => by rw [h.l3 a b n d, h.s3 a b d n]; /-> a b d : ℕ  ⊢ c a b d n * c a b d n = -c a b d n * -c a b d n -/ ring
  have h2 : ∀ a b, quad A g (c a b n) = quad A g (c n a b) := fun a b => by congr 1; ext d; /-> a b d : ℕ  ⊢ c a b n d = c n a b d -/ exact (h.l3 _ _ _ _).symm
  have h3 : ∀ a, Q2 A V (c a n) (c a n) = Q2 A V (c n a) (c n a) := fun a => Q2_ng fun _ _ => h.s1 _ _ _ _
  simp only [F4, F3, Z2_succ, Z3_succ, Z4_succ]
  rw [Z3_cg fun a b d _ _ _ => h1 a b d, Z2_cg fun a b _ _ => h2 a b, Z1_cg fun a _ => h3 a]; ring
theorem F2_pos (he : 0 ≤ e) (h1 : ∀ w, 0 ≤ F1 A g e A w) (h2 : ∀ u, An2 u → 0 ≤ F2 A V g e A u) (hn : A ≤ n) :
    ∀ u, An2 u → 0 ≤ F2 A V g e n u := by
  have k : ∀ n, A ≤ n → ∀ w, 0 ≤ F1 A g e n w := fun n hn w => (h1 w).trans (by
    --> hn✝ : A ≤ n✝;  w : ℕ → ℝ  ⊢ F1 A g e A w ≤ F1 A g e n w
    unfold F1; gcongr; /-> ⊢ ∀ i ∈ range n, i ∉ range A → 0 ≤ w i * w i -/ exact fun _ _ _ => mul_self_nonneg _)
  induction n, hn using Nat.le_induction with
  --> ⊢ ∀ (u : Mat), An2 u → 0 ≤ F2 A V g e A u
  | base => exact h2
  --> ih : ∀ (u : Mat), An2 u → 0 ≤ F2 A V g e n u  ⊢ ∀ (u : Mat), An2 u → 0 ≤ F2 A V g e (n + 1) u
  | succ n hn ih => intro u hu; rw [F2_succ hu]; /-> u : Mat;  hu : An2 u  ⊢ 0 ≤ F2 A V g e n u + F1 A g e n (u n) -/ exact add_nonneg (ih u hu) (k n hn _)
theorem F4_pos {c} (h : Anti c) (he : 0 ≤ e) (h1 : ∀ w, 0 ≤ F1 A g e A w) (h2 : ∀ u, An2 u → 0 ≤ F2 A V g e A u)
    (h3 : ∀ t, An3 t → 0 ≤ F3 A V g e A t) (h4 : 0 ≤ F4 A V g e A c) (hn : A ≤ n) : 0 ≤ F4 A V g e n c := by
  have k : ∀ n, A ≤ n → ∀ t, An3 t → 0 ≤ F3 A V g e n t := by
    intro n hn
    --> hn✝ : A ≤ n✝
    induction n, hn using Nat.le_induction with
    --> hn : A ≤ n✝  ⊢ ∀ (t : Tri), An3 t → 0 ≤ F3 A V g e A t
    | base => exact h3
    --> hn✝ : A ≤ n✝¹;  ih : ∀ (t : Tri), An3 t → 0 ≤ F3 A V g e n t
    --> ⊢ ∀ (t : Tri), An3 t → 0 ≤ F3 A V g e (n + 1) t
    | succ n hn ih => intro u hu; rw [F3_succ hu]; /-> u : Tri;  hu : An3 u  ⊢ 0 ≤ F3 A V g e n u + F2 A V g e n (u n) -/ exact add_nonneg (ih u hu) (F2_pos he h1 h2 hn _ fun _ _ => hu.2 _ _ _)
  induction n, hn using Nat.le_induction with
  --> ⊢ 0 ≤ F4 A V g e A c
  | base => exact h4
  --> ih : 0 ≤ F4 A V g e n c  ⊢ 0 ≤ F4 A V g e (n + 1) c
  | succ n hn ih => rw [F4_succ h]; /-> ⊢ 0 ≤ F4 A V g e n c + F3 A V g e n (c n) -/ exact add_nonneg ih (k n hn _ (h.r n))
theorem Q2_add (W : Ten) (u w) : Q2 A (fun a b c d => V a b c d + W a b c d) u w = Q2 A V u w + Q2 A W u w := by
  simp only [Q2, mul_add, Z2_add]
theorem Q2_mul (x : ℝ) (u w) : Q2 A (fun a b c d => x * V a b c d) u w = x * Q2 A V u w := by
  simp only [Q2, mul_left_comm _ x, Z2_mul]
theorem Q2_pH {u} (h : An2 u) : Q2 A (pH g) u u = ∑ x ∈ range A, quad A g (u x) := by
  have : ∑ x ∈ range A, quad A g (u x) = ip A u fun a b => ip A u fun c d => if a = c then g b d else 0 := by
    refine Z1_cg fun a ha => Z1_cg fun b _ => ?_
    --> a : ℕ;  ha : a < A;  b : ℕ;  x✝ : b < A
    --> ⊢ ∑ j ∈ range A, u a b * g b j * u a j = u a b * (fun a b => ip A u fun c d => if a = c then g b d else 0) a b
    simp only [ip]; rw [sum_comm, mul_sum]
    --> ⊢ … = ∑ i ∈ range A, u a b * ∑ x ∈ range A, u x i * if a = x then g b i else 0
    refine Z1_cg fun d _ => ?_
    --> d : ℕ;  x✝ : d < A
    --> ⊢ u a b * g b d * u a d = u a b * ∑ x ∈ range A, u x d * if a = x then g b d else 0
    simp [ha]; /-> ⊢ u a b * g b d * u a d = u a b * (u a d * g b d) -/ ring
  rw [this]; /-> ⊢ Q2 A (pH g) u u = ip A u fun a b => ip A u fun c d => if a = c then g b d else 0 -/ simp only [ip_asy h, Q2, pH, ← Z2_sub, ← mul_sub]
theorem Q2_HK {u} (h : An2 u) (x) : Q2 A (HK V g e x) u u = Q2 A V u u + x * ∑ p ∈ range A, quad A g (u p) + e * Z2 A fun a b => u a b * u a b := by
  unfold HK; rw [Q2_add, Q2_add, Q2_mul, Q2_pH h, ← Z2_mul]; congr 1
  --> ⊢ Q2 A (fun a b c d => if a = c ∧ b = d then e else 0) u u = Z2 A fun a b => e * (u a b * u a b)
  refine Z2_cg fun a b h1 h2 => ?_
  --> a b : ℕ;  h1 : a < b;  h2 : b < A
  --> ⊢ (u a b * Z2 A fun e_1 f => u e_1 f * … a b e_1 f) = e * (u a b * u a b)
  simp only [mul_ite, mul_zero]; rw [Z2_one h1 h2]; /-> ⊢ u a b * (u a b * e) = e * (u a b * u a b) -/ ring
theorem F4_pair {c} (h : Anti c) : F4 A V g e n c = Z2 n fun p q => Q2 A V (c p q) (c p q) + 1 / 3 * ∑ r ∈ range n, quad A g (c p q r) + e / 6 * Z2 n fun a b => c p q a b * c p q a b := by
  simp only [Z2_add, Z2_mul]; rw [cnt3 h, nrm4 h, F4]; /-> ⊢ (((Z2 n fun p q => Q2 A V (c p q) (c p q)) + Z3 n fun x y z => quad A g (c x y z)) + e * Z4 n fun i j m l => c i j m l * c i j m l) = (Z2 n fun a b => Q2 A V (c a b) (c a b)) + 1 / 3 * (3 * Z3 n fun p q r => quad A g (c p q r)) + e / 6 * (6 * Z4 n fun i j m l => c i j m l * c i j m l) -/ ring
theorem enum_psd {α} {N} (s : Finset α) (r : α → ℕ) (q : ℕ → α) (h : ∀ a ∈ s, r a < N ∧ q (r a) = a) (K : α → α → ℝ)
    (hp : psd N fun I J => K (q I) (q J)) (x : α → ℝ) : 0 ≤ ∑ a ∈ s, x a * ∑ b ∈ s, x b * K a b := by
  refine (psd_reindex hp s r (fun a ha => (h a ha).1) x).trans_eq (sum_congr rfl fun a ha => ?_)
  --> a : α;  ha : a ∈ s  ⊢ ∑ b ∈ s, x a * K (q (r a)) (q (r b)) * x b = x a * ∑ b ∈ s, x b * K a b
  rw [mul_sum]; refine sum_congr rfl fun b hb => ?_
  --> b : α;  hb : b ∈ s  ⊢ x a * K (q (r a)) (q (r b)) * x b = x a * (x b * K a b)
  rw [(h a ha).2, (h b hb).2]; /-> ⊢ x a * K a b * x b = x a * (x b * K a b) -/ ring
theorem base1 (hp : psd A fun a b => g a b + if a = b then e else 0) (w) : 0 ≤ F1 A g e A w := by
  refine (hp w).trans_eq ?_
  --> ⊢ ∑ i ∈ range A, ∑ j ∈ range A, w i * (fun a b => g a b + if a = b then e else 0) i j * w j = F1 A g e A w
  simp only [F1, quad, mul_sum, ← sum_add_distrib]
  --> ⊢ ∑ x ∈ range A, ∑ x_1 ∈ range A, w x * (g x x_1 + if x = x_1 then e else 0) * w x_1 = ∑ x ∈ range A, (∑ j ∈ range A, w x * g x j * w j + e * (w x * w x))
  refine Z1_cg fun a ha => ?_
  --> a : ℕ;  ha : a < A
  --> ⊢ ∑ x ∈ range A, w a * (g a x + if a = x then e else 0) * w x = ∑ j ∈ range A, w a * g a j * w j + e * (w a * w a)
  simp [mul_add, add_mul, sum_add_distrib, ha]; /-> ⊢ w a * e * w a = e * (w a * w a) -/ ring
theorem base2 {N} (r q : ℕ → ℕ → ℕ) (h : ∀ b < A, ∀ a < b, r a b < N ∧ q (r a b) 0 = a ∧ q (r a b) 1 = b)
    (hp : psd N fun I J => HK V g e 1 (q I 0) (q I 1) (q J 0) (q J 1)) (u) (hu : An2 u) : 0 ≤ F2 A V g e A u := by
  have := enum_psd ((range A).sigma range) (fun x => r x.2 x.1) (fun I => ⟨q I 1, q I 0⟩) (by
    --> ⊢ ∀ a ∈ (range A).sigma range, r a.snd a.fst < N ∧ ⟨q (r a.snd a.fst) 1, q (r a.snd a.fst) 0⟩ = a
    rintro ⟨b, a⟩ m; simp only [mem_sigma, mem_range] at m; /-> b a : ℕ;  m : b < A ∧ a < b  ⊢ r ⟨b, a⟩.snd ⟨b, a⟩.fst < N ∧ ⟨q (r ⟨b, a⟩.snd ⟨b, a⟩.fst) 1, q (r ⟨b, a⟩.snd ⟨b, a⟩.fst) 0⟩ = ⟨b, a⟩ -/ simp [h b m.1 a m.2])
    (fun x y => HK V g e 1 x.2 x.1 y.2 y.1) hp fun x => u x.2 x.1
  --> this : 0 ≤ ∑ a ∈ (range A).sigma range, u a.snd a.fst * ∑ b ∈ (range A).sigma range, u b.snd b.fst * HK V g e 1 a.snd a.fst b.snd b.fst
  simp only [sum_sigma] at this
  --> this : 0 ≤ ∑ x ∈ range A, ∑ x_1 ∈ range x, u x_1 x * ∑ x_2 ∈ range A, ∑ x_3 ∈ range x_2, u x_3 x_2 * HK V g e 1 x_1 x x_3 x_2
  refine this.trans_eq ((Q2_HK hu 1).trans ?_); /-> ⊢ (Q2 A V u u + 1 * ∑ p ∈ range A, quad A g (u p) + e * Z2 A fun a b => u a b * u a b) = F2 A V g e A u -/ rw [F2, one_mul]
def K3 (W : Ten) (i j m : ℕ) : Tri := fun i' j' m' => three (fun p a b => three (fun q c d => if p = q then W a b c d else 0) i' j' m') i j m
theorem base3 {N} (r : ℕ → ℕ → ℕ → ℕ) (q : ℕ → ℕ → ℕ)
    (h : ∀ c < A, ∀ b < c, ∀ a < b, r a b c < N ∧ q (r a b c) 0 = a ∧ q (r a b c) 1 = b ∧ q (r a b c) 2 = c)
    (hp : psd N fun I J => K3 (HK V g (e / 3) (1 / 2)) (q I 0) (q I 1) (q I 2) (q J 0) (q J 1) (q J 2)) (t) (ht : An3 t) : 0 ≤ F3 A V g e A t := by
  have e1 : F3 A V g e A t = ∑ p ∈ range A, Q2 A (HK V g (e / 3) (1 / 2)) (t p) (t p) := by
    simp only [Q2_HK (fun _ _ => ht.2 _ _ _ : An2 (t _)), sum_add_distrib, ← mul_sum]
    --> ⊢ F3 A V g e A t = ∑ x ∈ range A, Q2 A V (t x) (t x) + 1 / 2 * ∑ i ∈ range A, ∑ p ∈ range A, quad A g (t i p) + e / 3 * ∑ i ∈ range A, Z2 A fun a b => t i a b * t i a b
    rw [cnt2 ht, nrm3 ht, F3]; /-> ⊢ ((∑ p ∈ range A, Q2 A V (t p) (t p) + Z2 A fun x y => quad A g (t x y)) + e * Z3 A fun a b c => t a b c * t a b c) = ∑ x ∈ range A, Q2 A V (t x) (t x) + 1 / 2 * (2 * Z2 A fun p q => quad A g (t p q)) + e / 3 * (3 * Z3 A fun i j m => t i j m * t i j m) -/ ring
  generalize HK V g (e / 3) (1 / 2) = W at *
  --> W : Ten;  hp : psd N fun I J => K3 W (q I 0) (q I 1) (q I 2) (q J 0) (q J 1) (q J 2)
  --> e1 : F3 A V g e A t = ∑ p ∈ range A, Q2 A W (t p) (t p)
  have := enum_psd ((range A).sigma fun c => (range c).sigma range) (fun x => r x.2.2 x.2.1 x.1) (fun I => ⟨q I 2, q I 1, q I 0⟩) (by
    --> ⊢ ∀ a ∈ (range A).sigma fun c => (range c).sigma range, r a.snd.snd a.snd.fst a.fst < N ∧ ⟨q (r a.snd.snd a.snd.fst a.fst) 2, ⟨q (r a.snd.snd a.snd.fst a.fst) 1, q (r a.snd.snd a.snd.fst a.fst) 0⟩⟩ = a
    rintro ⟨c, b, a⟩ m; simp only [mem_sigma, mem_range] at m; /-> c b a : ℕ;  m : c < A ∧ b < c ∧ a < b  ⊢ r ⟨c, ⟨b, a⟩⟩.snd.snd ⟨c, ⟨b, a⟩⟩.snd.fst ⟨c, ⟨b, a⟩⟩.fst < N ∧ ⟨q (r ⟨c, ⟨b, a⟩⟩.snd.snd ⟨c, ⟨b, a⟩⟩.snd.fst ⟨c, ⟨b, a⟩⟩.fst) 2, ⟨q (r ⟨c, ⟨b, a⟩⟩.snd.snd ⟨c, ⟨b, a⟩⟩.snd.fst ⟨c, ⟨b, a⟩⟩.fst) 1, q (r ⟨c, ⟨b, a⟩⟩.snd.snd ⟨c, ⟨b, a⟩⟩.snd.fst ⟨c, ⟨b, a⟩⟩.fst) 0⟩⟩ = ⟨c, ⟨b, a⟩⟩ -/ simp [h c m.1 b m.2.1 a m.2.2])
    (fun x y => K3 W x.2.2 x.2.1 x.1 y.2.2 y.2.1 y.1) hp fun x => t x.2.2 x.2.1 x.1
  --> this : 0 ≤ ∑ a ∈ (range A).sigma fun c => (range c).sigma range, t a.snd.snd a.snd.fst a.fst * ∑ b ∈ (range A).sigma fun c => (range c).sigma range, t b.snd.snd b.snd.fst b.fst * K3 W a.snd.snd a.snd.fst a.fst b.snd.snd b.snd.fst b.fst
  simp only [sum_sigma] at this
  --> this : 0 ≤ ∑ x ∈ range A, ∑ x_1 ∈ range x, ∑ x_2 ∈ range x_1, t x_2 x_1 x * ∑ x_3 ∈ range A, ∑ x_4 ∈ range x_3, ∑ x_5 ∈ range x_4, t x_5 x_4 x_3 * K3 W x_2 x_1 x x_5 x_4 x_3
  have e2 : ∀ p < A, ∀ a b, Z2 A (fun c d => t p c d * W a b c d) = Z3 A fun i j m => t i j m * three (fun q c d => if p = q then W a b c d else 0) i j m := by
    intro p hp a b; rw [← three_sum ht, sum_eq_single_of_mem p (mem_range.2 hp)]
    --> p : ℕ;  hp : p < A;  a b : ℕ
    --> ⊢ (Z2 A fun c d => t p c d * W a b c d) = Z2 A fun a_1 b_1 => t p a_1 b_1 * if p = p then W a b a_1 b_1 else 0
    · simp
    --> p : ℕ;  hp : p < A;  a b : ℕ
    --> ⊢ ∀ b_1 ∈ range A, b_1 ≠ p → (Z2 A fun a_3 b_2 => t b_1 a_3 b_2 * if p = b_1 then W a b a_3 b_2 else 0) = 0
    · intro q _ hq; /-> h : ∀ c < A, ∀ b < c, ∀ a < b, r a b c < N ∧ q✝ (r a b c) 0 = a ∧ q✝ (r a b c) 1 = b ∧ q✝ (r a b c) 2 = c;  hp✝ : psd N fun I J => K3 W (q✝ I 0) (q✝ I 1) (q✝ I 2) (q✝ J 0) (q✝ J 1) (q✝ J 2);  q : ℕ;  a✝ : q ∈ range A;  hq : q ≠ p  ⊢ (Z2 A fun a_1 b_1 => t q a_1 b_1 * if p = q then W a b a_1 b_1 else 0) = 0 -/ simp [hq.symm]
  refine this.trans_eq ?_
  --> ⊢ ∑ x ∈ range A, ∑ x_1 ∈ range x, ∑ x_2 ∈ range x_1, t x_2 x_1 x * ∑ x_3 ∈ range A, ∑ x_4 ∈ range x_3, ∑ x_5 ∈ range x_4, t x_5 x_4 x_3 * K3 W x_2 x_1 x x_5 x_4 x_3 = F3 A V g e A t
  rw [e1]; unfold Q2
  --> ⊢ … = ∑ p ∈ range A, Z2 A fun a b => t p a b * Z2 A fun e f => t p e f * W a b e f
  rw [Z1_cg (n := A) fun p hp => Z2_cg (n := A) fun a b _ _ => congrArg (t p a b * ·) (e2 p hp a b), three_sum ht]
  --> ⊢ … = Z3 A fun i j m => t i j m * three (fun a a_1 b => Z3 A fun i j m => t i j m * three (fun q c d => if a = q then W a_1 b c d else 0) i j m) i j m
  refine Z3_cg (n := A) (f := fun i j m => t i j m * Z3 A fun a b c => t a b c * K3 W i j m a b c) fun i j m _ _ _ => ?_
  --> i j m : ℕ;  x✝² : i < j;  x✝¹ : j < m;  x✝ : m < A
  --> ⊢ (t i j m * Z3 A fun a b c => t a b c * K3 W i j m a b c) = …
  congr 1; rw [three, ← Z3_sub, ← Z3_add]
  --> ⊢ (Z3 A …) = Z3 A fun a b c => t a b c * three (fun q c d => if i = q then W j m c d else 0) a b c - t a b c * three (fun q c d => if j = q then W i m c d else 0) a b c + t a b c * three (fun q c d => if m = q then W i j c d else 0) a b c
  refine Z3_cg fun _ _ _ _ _ _ => ?_
  --> x✝² : x✝⁵ < x✝⁴;  x✝¹ : x✝⁴ < x✝³;  x✝ : x✝³ < A
  --> ⊢ t x✝⁵ x✝⁴ x✝³ * K3 W i j m x✝⁵ x✝⁴ x✝³ = t x✝⁵ x✝⁴ x✝³ * three … x✝⁵ x✝⁴ x✝³ - t x✝⁵ x✝⁴ x✝³ * three … x✝⁵ x✝⁴ x✝³ + t x✝⁵ x✝⁴ x✝³ * three … x✝⁵ x✝⁴ x✝³
  rw [K3, three]; /-> ⊢ t x✝⁵ x✝⁴ x✝³ * (… - … + …) = t x✝⁵ x✝⁴ x✝³ * three (fun q c d => if i = q then W j m c d else 0) x✝⁵ x✝⁴ x✝³ - t x✝⁵ x✝⁴ x✝³ * three (fun q c d => if j = q then W i m c d else 0) x✝⁵ x✝⁴ x✝³ + t x✝⁵ x✝⁴ x✝³ * three (fun q c d => if m = q then W i j c d else 0) x✝⁵ x✝⁴ x✝³ -/ ring
def K4 (W : Ten) (i j m l : ℕ) : Ten := fun i' j' m' l' =>
  six (fun p q a b => six (fun r s c d => if p = r ∧ q = s then W a b c d else 0) i' j' m' l') i j m l + if m = 2 ∧ l < 5 ∧ m' = 2 ∧ l = l' then 10000000 else 0
theorem base4 {N} (r : ℕ → ℕ → ℕ → ℕ → ℕ) (q : ℕ → ℕ → ℕ)
    (h : ∀ d < A, ∀ c < d, ∀ b < c, ∀ a < b, r a b c d < N ∧ q (r a b c d) 0 = a ∧ q (r a b c d) 1 = b ∧ q (r a b c d) 2 = c ∧ q (r a b c d) 3 = d)
    (hp : psd N fun I J => K4 (HK V g (e / 6) (1 / 3)) (q I 0) (q I 1) (q I 2) (q I 3) (q J 0) (q J 1) (q J 2) (q J 3)) {t} (ht : Anti t)
    (z1 : t 0 1 2 3 = 0) (z2 : t 0 1 2 4 = 0) : 0 ≤ F4 A V g e A t := by
  have e1 : F4 A V g e A t = Z2 A fun p q => Q2 A (HK V g (e / 6) (1 / 3)) (t p q) (t p q) := by
    simp only [Q2_HK (fun _ _ => ht.s3 _ _ _ _ : An2 (t _ _)), F4_pair ht]
  generalize HK V g (e / 6) (1 / 3) = W at *
  --> W : Ten;  hp : psd N fun I J => K4 W (q I 0) (q I 1) (q I 2) (q I 3) (q J 0) (q J 1) (q J 2) (q J 3)
  --> e1 : F4 A V g e A t = Z2 A fun p q => Q2 A W (t p q) (t p q)
  have := enum_psd ((range A).sigma fun d => (range d).sigma fun c => (range c).sigma range) (fun x => r x.2.2.2 x.2.2.1 x.2.1 x.1) (fun I => ⟨q I 3, q I 2, q I 1, q I 0⟩) (by
    --> ⊢ ∀ a ∈ (range A).sigma fun d => (range d).sigma fun c => (range c).sigma range, r a.snd.snd.snd a.snd.snd.fst a.snd.fst a.fst < N ∧ ⟨q (r a.snd.snd.snd a.snd.snd.fst a.snd.fst a.fst) 3, ⟨q (r a.snd.snd.snd a.snd.snd.fst a.snd.fst a.fst) 2, ⟨q (r a.snd.snd.snd a.snd.snd.fst a.snd.fst a.fst) 1, q (r a.snd.snd.snd a.snd.snd.fst a.snd.fst a.fst) 0⟩⟩⟩ = a
    rintro ⟨d, c, b, a⟩ m; simp only [mem_sigma, mem_range] at m; /-> d c b a : ℕ;  m : d < A ∧ c < d ∧ b < c ∧ a < b  ⊢ (long) -/ simp [h d m.1 c m.2.1 b m.2.2.1 a m.2.2.2])
    (fun x y => K4 W x.2.2.2 x.2.2.1 x.2.1 x.1 y.2.2.2 y.2.2.1 y.2.1 y.1) hp fun x => t x.2.2.2 x.2.2.1 x.2.1 x.1
  --> this : 0 ≤ ∑ a ∈ (range A).sigma fun d => (range d).sigma fun c => (range c).sigma range, t a.snd.snd.snd a.snd.snd.fst a.snd.fst a.fst * ∑ b ∈ (range A).sigma fun d => (range d).sigma fun c => (range c).sigma range, t b.snd.snd.snd b.snd.snd.fst b.snd.fst b.fst * K4 W a.snd.snd.snd a.snd.snd.fst a.snd.fst a.fst b.snd.snd.snd b.snd.snd.fst b.snd.fst b.fst
  simp only [sum_sigma] at this
  --> this : 0 ≤ ∑ x ∈ range A, ∑ x_1 ∈ range x, ∑ x_2 ∈ range x_1, ∑ x_3 ∈ range x_2, t x_3 x_2 x_1 x * ∑ x_4 ∈ range A, ∑ x_5 ∈ range x_4, ∑ x_6 ∈ range x_5, ∑ x_7 ∈ range x_6, t x_7 x_6 x_5 x_4 * K4 W x_3 x_2 x_1 x x_7 x_6 x_5 x_4
  have e2 : ∀ p q, p < q → q < A → ∀ a b, Z2 A (fun c d => t p q c d * W a b c d) = Z4 A fun i j m l => t i j m l * six (fun r s c d => if p = r ∧ q = s then W a b c d else 0) i j m l := by
    intro p q h1 h2 a b; rw [← six_sum ht, ← Z2_one h1 h2 fun p q => Z2 A (fun c d => t p q c d * W a b c d)]
    --> h : ∀ d < A, ∀ c < d, ∀ b < c, ∀ a < b, r a b c d < N ∧ q✝ (r a b c d) 0 = a ∧ q✝ (r a b c d) 1 = b ∧ q✝ (r a b c d) 2 = c ∧ q✝ (r a b c d) 3 = d
    --> hp : psd N fun I J => K4 W (q✝ I 0) (q✝ I 1) (q✝ I 2) (q✝ I 3) (q✝ J 0) (q✝ J 1) (q✝ J 2) (q✝ J 3)
    --> p q : ℕ;  h1 : p < q;  h2 : q < A;  a b : ℕ
    --> ⊢ (Z2 A fun a_1 b_1 => if p = a_1 ∧ q = b_1 then Z2 A fun c d => t a_1 b_1 c d * W a b c d else 0) = Z2 A fun p_1 q_1 => Z2 A fun a_1 b_1 => t p_1 q_1 a_1 b_1 * if p = p_1 ∧ q = q_1 then W a b a_1 b_1 else 0
    refine Z2_cg fun r s _ _ => ?_
    --> h : ∀ d < A, ∀ c < d, ∀ b < c, ∀ a < b, r✝ a b c d < N ∧ q✝ (r✝ a b c d) 0 = a ∧ q✝ (r✝ a b c d) 1 = b ∧ q✝ (r✝ a b c d) 2 = c ∧ q✝ (r✝ a b c d) 3 = d
    --> r s : ℕ;  x✝¹ : r < s;  x✝ : s < A
    --> ⊢ (if p = r ∧ q = s then Z2 A fun c d => t r s c d * W a b c d else 0) = Z2 A fun a_1 b_1 => t r s a_1 b_1 * if p = r ∧ q = s then W a b a_1 b_1 else 0
    split_ifs <;> simp
  refine this.trans_eq ?_
  --> ⊢ ∑ x ∈ range A, ∑ x_1 ∈ range x, ∑ x_2 ∈ range x_1, ∑ x_3 ∈ range x_2, t x_3 x_2 x_1 x * ∑ x_4 ∈ range A, ∑ x_5 ∈ range x_4, ∑ x_6 ∈ range x_5, ∑ x_7 ∈ range x_6, t x_7 x_6 x_5 x_4 * K4 W x_3 x_2 x_1 x x_7 x_6 x_5 x_4 = F4 A V g e A t
  rw [e1]; unfold Q2
  --> ⊢ … = Z2 A fun p q => Z2 A fun a b => t p q a b * Z2 A fun e f => t p q e f * W a b e f
  rw [Z2_cg (n := A) fun p q h1 h2 => Z2_cg (n := A) fun a b _ _ => congrArg (t p q a b * ·) (e2 p q h1 h2 a b), six_sum ht]
  --> ⊢ … = Z4 A fun i j m l => t i j m l * six (fun p q a b => Z4 A fun i j m l => t i j m l * six (fun r s c d => if p = r ∧ q = s then W a b c d else 0) i j m l) i j m l
  refine Z4_cg (n := A) (f := fun i j m l => t i j m l * Z4 A fun a b c d => t a b c d * K4 W i j m l a b c d) fun i j m l _ _ _ _ => ?_
  --> i j m l : ℕ;  x✝³ : i < j;  x✝² : j < m;  x✝¹ : m < l;  x✝ : l < A
  --> ⊢ (t i j m l * Z4 A fun a b c d => t a b c d * K4 W i j m l a b c d) = …
  by_cases k : m = 2 ∧ l < 5
  --> k : m = 2 ∧ l < 5
  · have : t i j m l = 0 := by
      obtain ⟨rfl, rfl, rfl, rfl | rfl⟩ : i = 0 ∧ j = 1 ∧ m = 2 ∧ (l = 3 ∨ l = 4) := by omega
      --> ⊢ t 0 1 2 3 = 0
      exacts [z1, z2]
    simp [this]
  --> k : ¬(m = 2 ∧ l < 5)
  congr 1; rw [six, ← Z4_sub, ← Z4_add, ← Z4_add, ← Z4_sub, ← Z4_add]
  refine Z4_cg fun _ _ _ _ _ _ _ _ => ?_
  --> x✝³ : x✝⁷ < x✝⁶;  x✝² : x✝⁶ < x✝⁵;  x✝¹ : x✝⁵ < x✝⁴;  x✝ : x✝⁴ < A  ⊢ (long)
  rw [K4, six, if_neg (by tauto)]; ring
theorem quad_ext {m} (h : m ≤ n) (k : Mat) (x) : quad n (fun a b => if a < m ∧ b < m then k a b else 0) x = quad m k x := by
  unfold quad; rw [Z1_cut h fun a ha _ => by simp [not_lt.2 ha]]
  --> ⊢ ∑ a ∈ range m, ∑ j ∈ range n, x a * … a j * x j = ∑ i ∈ range m, ∑ j ∈ range m, x i * k i j * x j
  refine Z1_cg fun a ha => ?_
  --> a : ℕ;  ha : a < m  ⊢ … = ∑ j ∈ range m, x a * k a j * x j
  rw [Z1_cut h fun a ha _ => by simp [not_lt.2 ha]]
  --> ⊢ ∑ a_1 ∈ range m, x a * … a a_1 * x a_1 = ∑ j ∈ range m, x a * k a j * x j
  exact Z1_cg fun b hb => by simp [ha, hb]
theorem Q2_ext {m} (h : m ≤ n) (u) : Q2 n (fun a b c d => if b < m ∧ d < m then V a b c d else 0) u u = Q2 m V u u := by
  unfold Q2; rw [Z2_cut h fun _ a _ ha _ => by simp [not_lt.2 ha]]
  --> ⊢ (Z2 m fun a b => u a b * Z2 n fun e f => u e f * … a b e f) = Z2 m fun a b => u a b * Z2 m fun e f => u e f * V a b e f
  refine Z2_cg fun _ a _ ha => ?_
  --> a : ℕ;  x✝ : x✝¹ < a;  ha : a < m
  --> ⊢ (u x✝¹ a * Z2 n fun e f => u e f * … x✝¹ a e f) = u x✝¹ a * Z2 m fun e f => u e f * V x✝¹ a e f
  rw [Z2_cut h fun _ a _ ha _ => by simp [not_lt.2 ha]]; congr 1
  --> ⊢ (Z2 m …) = Z2 m fun e f => u e f * V x✝¹ a e f
  exact Z2_cg fun _ b _ hb => by simp [ha, hb]
theorem F4_down {B} (hB : A ≤ B) {W : Ten} {k : Mat} {κ : ℝ} {c} (h : Anti c)
    (hp : ∀ u, An2 u → 0 ≤ F2 B (fun a b c d => W a b c d + -1 * if b < A ∧ d < A then V a b c d else 0)
      (fun a b => 1 / 3 * (k a b - if a < A ∧ b < A then g a b else 0)) κ n u) : F4 A V g (e - 6 * κ) n c ≤ F4 B W k e n c := by
  rw [F4_pair h, F4_pair h]
  --> ⊢ (Z2 n fun p q => Q2 A V (c p q) (c p q) + 1 / 3 * ∑ r ∈ range n, quad A g (c p q r) + (e - 6 * κ) / 6 * Z2 n fun a b => c p q a b * c p q a b) ≤ Z2 n fun p q => Q2 B W (c p q) (c p q) + 1 / 3 * ∑ r ∈ range n, quad B k (c p q r) + e / 6 * Z2 n fun a b => c p q a b * c p q a b
  refine Z2_le fun p q _ _ => ?_
  --> p q : ℕ;  x✝¹ : p < q;  x✝ : q < n
  --> ⊢ (Q2 A V (c p q) (c p q) + 1 / 3 * ∑ r ∈ range n, quad A g (c p q r) + (e - 6 * κ) / 6 * Z2 n fun a b => c p q a b * c p q a b) ≤ Q2 B W (c p q) (c p q) + 1 / 3 * ∑ r ∈ range n, quad B k (c p q r) + e / 6 * Z2 n fun a b => c p q a b * c p q a b
  have := hp (c p q) fun _ _ => h.s3 _ _ _ _
  --> this : 0 ≤ F2 B (fun a b c d => W a b c d + -1 * if b < A ∧ d < A then V a b c d else 0) (fun a b => 1 / 3 * (k a b - if a < A ∧ b < A then g a b else 0)) κ n (c p q)
  rw [F2, Q2_add, Q2_mul, Q2_ext hB] at this
  --> this : 0 ≤ Q2 B W (c p q) (c p q) + -1 * Q2 A V (c p q) (c p q) + ∑ x ∈ range n, quad B … (c p q x) + κ * Z2 n fun a b => c p q a b * c p q a b
  simp only [quad_mul, quad_sub, quad_ext hB, ← mul_sum, sum_sub_distrib] at this
  --> this : 0 ≤ … + 1 / 3 * (∑ x ∈ range n, quad B k (c p q x) - ∑ x ∈ range n, quad A g (c p q x)) + …
  linarith
def HH (M B : ℕ) (W : Ten) (k : Mat) (e : ℝ) (n : ℕ) (c : Ten) : ℝ :=
  Z2 n (fun p q => Q2 B W (c p q) (c p q)) + Z3 n (fun x y z => quad M k (c x y z)) + e * Z4 n fun i j m l => c i j m l * c i j m l
theorem HH_down {B M} (hB : B ≤ M) (hM : M ≤ n) {W : Ten} {k r : Mat} {d : ℕ → ℝ} {Δ : ℝ} {c} (h : Anti c) (hd : ∀ a, M ≤ a → d a = 0)
    (hp : psd M fun a b => k a b - (if a < B ∧ b < B then r a b else 0) - if a = b then d a else 0) (h4 : 0 ≤ F4 B W r (e - Δ) n c) :
    Z4 n (fun i j m l => (Δ + d i + d j + d m + d l) * (c i j m l * c i j m l)) ≤ HH M B W k e n c := by
  have h1 : ∀ x, quad B r x + ∑ a ∈ range n, x a * (d a * x a) ≤ quad M k x := fun x => by
    --> x : ℕ → ℝ  ⊢ quad B r x + ∑ a ∈ range n, x a * (d a * x a) ≤ quad M k x
    have : 0 ≤ quad _ _ _ := hp x
    --> this : 0 ≤ quad M (fun a b => (k a b - if a < B ∧ b < B then r a b else 0) - if a = b then d a else 0) x
    rw [quad_sub, quad_sub, quad_ext hB, quad_diagonal] at this
    --> this : 0 ≤ quad M k x - quad B r x - ∑ i ∈ range M, d i * x i ^ 2
    rw [Z1_cut hM fun a ha _ => by simp [hd a ha], Z1_cg (g := fun a => d a * x a ^ 2) fun a _ => by ring]; /-> ⊢ quad B r x + ∑ a ∈ range M, d a * x a ^ 2 ≤ quad M k x -/ linarith
  have h2 := Z3_le (n := n) fun p q s _ _ _ => h1 (c p q s)
  --> h2 : (Z3 n fun p q s => quad B r (c p q s) + ∑ a ∈ range n, c p q s a * (d a * c p q s a)) ≤ Z3 n fun p q s => quad M k (c p q s)
  rw [Z3_add, four_sum h] at h2
  --> h2 : ((Z3 n fun p q s => quad B r (c p q s)) + Z4 n fun i j m l => c i j m l * four (fun p q s a => d a * c p q s a) i j m l) ≤ …
  have h3 : Z4 n (fun i j m l => (Δ + d i + d j + d m + d l) * (c i j m l * c i j m l)) = Z4 n fun i j m l => Δ * (c i j m l * c i j m l) + c i j m l * four (fun p q s a => d a * c p q s a) i j m l := by
    refine Z4_cg fun i j m l _ _ _ _ => ?_
    --> i j m l : ℕ;  x✝³ : i < j;  x✝² : j < m;  x✝¹ : m < l;  x✝ : l < n
    --> ⊢ (Δ + d i + d j + d m + d l) * (c i j m l * c i j m l) = Δ * (c i j m l * c i j m l) + c i j m l * four (fun p q s a => d a * c p q s a) i j m l
    simp only [four]
    --> ⊢ … = Δ * (c i j m l * c i j m l) + c i j m l * (d l * c i j m l - d m * c i j l m + d j * c i m l j - d i * c j m l i)
    rw [h.s3 i j m l, h.s3 i m j l, h.s2 i j m l, h.s3 j m i l, h.s2 j i m l, h.s1 i j m l]; /-> ⊢ … = Δ * (c i j m l * c i j m l) + c i j m l * (d l * c i j m l - d m * -c i j m l + d j * - -c i j m l - d i * - - -c i j m l) -/ ring
  rw [h3, Z4_add, Z4_mul, HH]; rw [F4] at h4; /-> h4 : 0 ≤ ((Z2 n fun p q => Q2 B W (c p q) (c p q)) + Z3 n fun x y z => quad B r (c x y z)) + (e - Δ) * Z4 n fun i j m l => c i j m l * c i j m l  ⊢ ((Δ * Z4 n fun i j m l => c i j m l * c i j m l) + Z4 n fun i j m l => c i j m l * four (fun p q s a => d a * c p q s a) i j m l) ≤ ((Z2 n fun p q => Q2 B W (c p q) (c p q)) + Z3 n fun x y z => quad M k (c x y z)) + e * Z4 n fun i j m l => c i j m l * c i j m l -/ linarith
end
end BH
end

-- Module Rough
def Rough.Facts : Prop :=
  ((0 : ℝ) ≤ (Numerics.«ro_e» (0 : ℕ))) ∧
  (Numerics.psd (16 : ℕ) fun «a» «b» : ℕ => ((Numerics.«ro_g» «a» «b») + (if («a» = «b») then (Numerics.«ro_e» (0 : ℕ)) else (0 : ℝ)))) ∧
  (∀ «b» : ℕ, «b» < (16 : ℕ) → (∀ «a» : ℕ, «a» < «b» → (((Numerics.«ro_r» «a» «b» (0 : ℕ) (0 … (the rest restates the numerics in Lean)
section
namespace BH
open Finset QM Real
open Numerics (psd bh_M bh_Mr bh_k tw_vr ro_k ro_g ro_v ro_c ro_q ro_d ro_e ro_r ro_H ro_3 ro_4)
noncomputable section
theorem roH1 (e x) : ro_H 1 e x = HK ro_v ro_g e x := by
  funext a b c d
  --> a b c d : ℕ  ⊢ ro_H 1 e x a b c d = HK ro_v ro_g e x a b c d
  simp only [ro_H, HK, pH, Numerics.ro_V, Numerics.ro_G, one_ne_zero, if_false]
theorem roH0 (e x) : ro_H 0 e x = HK (fun a b c d => tw_vr a b c d + -1 * if b < 16 ∧ d < 16 then ro_v a b c d else 0)
    (fun a b => 1 / 3 * (ro_k a b - if a < 16 ∧ b < 16 then ro_g a b else 0)) e x := by
  funext a b c d
  --> a b c d : ℕ  ⊢ ro_H 0 e x a b c d = HK … … e x a b c d
  simp only [ro_H, HK, pH, Numerics.ro_V, Numerics.ro_G, if_true]
theorem ro3_eq : ro_3 = K3 (HK ro_v ro_g (ro_e 0 / 3) (1 / 2)) := by
  funext i j m x y z
  --> i j m x y z : ℕ  ⊢ ro_3 i j m x y z = K3 (HK ro_v ro_g (ro_e 0 / 3) (1 / 2)) i j m x y z
  simp only [ro_3, Numerics.ro_3a, Numerics.ro_3b, K3, three, roH1]
theorem ro4_eq (i j m l x y z w) : ro_4 i j m l x y z w + (if m = 2 ∧ l < 5 ∧ z = 2 ∧ l = w then 10000000 else 0)
    = K4 (HK ro_v ro_g (ro_e 0 / 6) (1 / 3)) i j m l x y z w := by
  simp only [ro_4, Numerics.ro_4a, Numerics.ro_4b, K4, six, roH1]
theorem rod_z (a) (h : bh_M ≤ a) : ro_d a = 0 := if_neg (by omega)
def DD (i j m l : ℕ) : ℝ := ro_c 1 + ro_d i + ro_d j + ro_d m + ro_d l
theorem DD_pos (H : Rough.Facts) {i j m l} (h1 : i < j) (h2 : j < m) (h3 : m < l) : 0 < DD i j m l := by
  obtain ⟨-, -, -, -, -, -, -, -, -, -, -, hm, hp, -⟩ := H
  --> hm : ∀ b < bh_M + 1, ∀ a < min b 4, ro_d a ≤ ro_d b
  --> hp : 0 < ro_c 1 + ro_d 0 + ro_d 1 + ro_d 2 + ro_d 3
  have hM : 4 < bh_M := by decide
  have k : ∀ a < 4, ∀ b, a ≤ b → ro_d a ≤ ro_d b := by
    intro a ha b hb
    --> a : ℕ;  ha : a < 4;  b : ℕ;  hb : a ≤ b
    rcases hb.eq_or_lt with rfl | hb
    --> hb : a ≤ a  ⊢ ro_d a ≤ ro_d a
    · exact le_rfl
    --> hb : a < b
    by_cases h : b < bh_M
    --> h : b < bh_M
    · exact hm b (by omega) a (by omega)
    --> h : ¬b < bh_M
    · rw [rod_z b (by omega), ← rod_z bh_M le_rfl]
      --> ⊢ ro_d a ≤ ro_d bh_M
      exact hm bh_M (by omega) a (by omega)
  have := k 0 (by omega) i (by omega)
  --> this : ro_d 0 ≤ ro_d i
  have := k 1 (by omega) j (by omega)
  --> this : ro_d 1 ≤ ro_d j
  have := k 2 (by omega) m (by omega)
  --> this : ro_d 2 ≤ ro_d m
  have := k 3 (by omega) l (by omega)
  --> this : ro_d 3 ≤ ro_d l
  unfold DD; /-> ⊢ 0 < ro_c 1 + ro_d i + ro_d j + ro_d m + ro_d l -/ linarith
theorem rough (H : Rough.Facts) {n} (hn : bh_M ≤ n) {c} (h : Anti c) (z1 : c 0 1 2 3 = 0) (z2 : c 0 1 2 4 = 0) :
    Z4 n (fun i j m l => DD i j m l * (c i j m l * c i j m l)) ≤ HH bh_M bh_Mr tw_vr bh_k (ro_c 0) n c := by
  obtain ⟨he, p1, r2, p2, r3, p3, r4, p4, rB, pB, pM, -, -, hk, -⟩ := H
  --> he : 0 ≤ ro_e 0;  p1 : psd 16 fun a b => ro_g a b + if a = b then ro_e 0 else 0
  --> r2 : ∀ b < 16, ∀ a < b, ro_r a b 0 0 < 120 ∧ ro_q 0 (ro_r a b 0 0) 0 = a ∧ ro_q 0 (ro_r a b 0 0) 1 = b
  --> p2 : psd 120 fun i j => ro_H 1 (ro_e 0) 1 (ro_q 0 i 0) (ro_q 0 i 1) (ro_q 0 j 0) (ro_q 0 j 1)
  --> r3 : ∀ c < 16, ∀ b < c, ∀ a < b, ro_r a b c 0 < 560 ∧ ro_q 1 (ro_r a b c 0) 0 = a ∧ ro_q 1 (ro_r a b c 0) 1 = b ∧ ro_q 1 (ro_r a b c 0) 2 = c
  --> p3 : psd 560 fun i j => ro_3 (ro_q 1 i 0) (ro_q 1 i 1) (ro_q 1 i 2) (ro_q 1 j 0) (ro_q 1 j 1) (ro_q 1 j 2)
  --> r4 : ∀ d < 16, ∀ c < d, ∀ b < c, ∀ a < b, ro_r a b c d < 1820 ∧ ro_q 2 (ro_r a b c d) 0 = a ∧ ro_q 2 (ro_r a b c d) 1 = b ∧ ro_q 2 (ro_r a b c d) 2 = c ∧ ro_q 2 (ro_r a b c d) 3 = d
  --> p4 : psd 1820 fun i j => ro_4 (ro_q 2 i 0) (ro_q 2 i 1) (ro_q 2 i 2) (ro_q 2 i 3) (ro_q 2 j 0) (ro_q 2 j 1) (ro_q 2 j 2) (ro_q 2 j 3) + ↑(if ro_q 2 i 2 = 2 ∧ ro_q 2 i 3 < 5 ∧ ro_q 2 j 2 = 2 ∧ ro_q 2 i 3 = ro_q 2 j 3 then 10000000 else 0)
  --> rB : ∀ b < bh_Mr, ∀ a < b, ro_r a b 0 0 < 946 ∧ ro_q 0 (ro_r a b 0 0) 0 = a ∧ ro_q 0 (ro_r a b 0 0) 1 = b
  --> pB : psd 946 fun i j => ro_H 0 (ro_c 2) 1 (ro_q 0 i 0) (ro_q 0 i 1) (ro_q 0 j 0) (ro_q 0 j 1)
  --> pM : psd bh_M fun a b => (bh_k a b - if a < bh_Mr ∧ b < bh_Mr then ro_k a b else 0) - if a = b then ro_d a else 0
  --> hk : 0 ≤ ro_c 2 ∧ psd bh_Mr fun a b => Numerics.ro_G 0 a b + if a = b then ro_c 2 else 0
  have hA : 16 ≤ bh_Mr := by decide
  have hB := Mr_le
  --> hB : bh_Mr ≤ bh_M
  simp only [roH1] at p2
  --> p2 : psd 120 fun i j => HK ro_v ro_g (ro_e 0) 1 (ro_q 0 i 0) (ro_q 0 i 1) (ro_q 0 j 0) (ro_q 0 j 1)
  simp only [roH0] at pB
  --> pB : psd 946 fun i j => HK (fun a b c d => tw_vr a b c d + -1 * if b < 16 ∧ d < 16 then ro_v a b c d else 0) (fun a b => 1 / 3 * (ro_k a b - if a < 16 ∧ b < 16 then ro_g a b else 0)) (ro_c 2) 1 (ro_q 0 i 0) (ro_q 0 i 1) (ro_q 0 j 0) (ro_q 0 j 1)
  simp only [ro3_eq] at p3
  --> p3 : psd 560 fun i j => K3 (HK ro_v ro_g (ro_e 0 / 3) (1 / 2)) (ro_q 1 i 0) (ro_q 1 i 1) (ro_q 1 i 2) (ro_q 1 j 0) (ro_q 1 j 1) (ro_q 1 j 2)
  simp only [Nat.cast_ite, Nat.cast_ofNat, Nat.cast_zero, ro4_eq] at p4
  --> p4 : psd 1820 fun i j => K4 (HK ro_v ro_g (ro_e 0 / 6) (1 / 3)) (ro_q 2 i 0) (ro_q 2 i 1) (ro_q 2 i 2) (ro_q 2 i 3) (ro_q 2 j 0) (ro_q 2 j 1) (ro_q 2 j 2) (ro_q 2 j 3)
  refine HH_down (r := ro_k) Mr_le hn h rod_z pM ?_
  --> ⊢ 0 ≤ F4 bh_Mr tw_vr ro_k (ro_c 0 - ro_c 1) n c
  refine le_trans ?_ (F4_down (A := 16) (V := ro_v) (g := ro_g) (κ := ro_c 2) hA h ?_)
  --> ⊢ 0 ≤ F4 16 ro_v ro_g (ro_c 0 - ro_c 1 - 6 * ro_c 2) n c
  · exact F4_pos (e := ro_e 0) h he (base1 p1) (base2 (fun a b => ro_r a b 0 0) (ro_q 0) r2 p2)
      (base3 (fun a b c => ro_r a b c 0) (ro_q 1) r3 p3) (base4 ro_r (ro_q 2) r4 p4 h z1 z2) (by omega)
  --> ⊢ ∀ (u : Mat), An2 u → 0 ≤ F2 bh_Mr (fun a b c d => tw_vr a b c d + -1 * if b < 16 ∧ d < 16 then ro_v a b c d else 0) (fun a b => 1 / 3 * (ro_k a b - if a < 16 ∧ b < 16 then ro_g a b else 0)) (ro_c 2) n u
  · refine F2_pos hk.1 (base1 ?_) (base2 (fun a b => ro_r a b 0 0) (ro_q 0) rB pB) (by omega)
    --> ⊢ psd bh_Mr fun a b => … + if a = b then ro_c 2 else 0
    simpa only [Numerics.ro_G, if_true] using hk.2
end
end BH
end

-- Module Fine
def Fine.Facts : Prop :=
  (∀ «s» : ℕ, «s» < (2 : ℕ) → (∀ «p» : ℕ, «p» < (5 : ℕ) → (∀ «q» : ℕ, «q» < (Numerics.«fn_mp» «s») → (∀ «m» : ℕ, «m» < (Numerics.«tw_nb» (Numerics.«fn_g» «s» «p» «q»)) → (((Numerics.«tw_p» (Numerics.«tw_un» (Numerics.«fn_g» «s» «p» «q») «m»)) = ((((Numerics.«bh_par» «p») + (Numerics.«bh_par» «q»)) + «s») % (2 : ℕ))) ∧ ((«q» < (5 : ℕ)) ∨ (((Numerics.«tw_m1» (Numerics.«tw_un» (Numerics.«fn_g» «s» «p» «q») «m»)) ≤ Numerics.«bh_Mr») ∧ ((Numerics.«tw_m2» (Numerics.«tw_un» (Numerics.«fn_g» «s» «p» «q») «m»)) ≤ (Numerics.«fn_mp» «s»))))))))) ∧
  (∀ «s» : ℕ, «s» < (2 : ℕ) → ((0 : ℝ) ≤ (Numerics.«fn_tot» «s»))) ∧
  True
section
namespace BH
open Finset QM Real
open Numerics (psd bh_M bh_Mr bh_par bh_k tw_vr tw_R tw_ga tw_nb tw_un tw_p tw_m1 tw_m2 tw_cnt tw_idx ro_c ro_d lz_a lz_t fn_mp fn_raw fn_2 fn_3 fn_P fn_Q fn_D fn_I fn_v1 fn_vs fn_V fn_k1 fn_K fn_g fn_R fn_dd fn_t fn_u fn_row fn_tot)
noncomputable section
theorem mp_le (s) : 5 ≤ bh_Mr ∧ bh_Mr ≤ fn_mp s ∧ fn_mp s ≤ bh_M := by
  unfold fn_mp; /-> ⊢ 5 ≤ bh_Mr ∧ (bh_Mr ≤ if s = 0 then 450 else 280) ∧ (if s = 0 then 450 else 280) ≤ bh_M -/ split_ifs <;> decide
theorem raw_z {s i j m l} (h : ¬(i < j ∧ j < m ∧ m < l ∧ l < fn_mp s ∧ (l < bh_Mr ∨ j < 5))) : fn_raw s i j m l = 0 := by
  unfold fn_raw; rw [if_neg]; /-> ⊢ ¬(i < j ∧ j < m ∧ m < l ∧ (bh_par i + bh_par j + bh_par m + bh_par l) % 2 = s ∧ l < fn_mp s ∧ (l < bh_Mr ∨ j < 5)) -/ tauto
theorem raw_p {s i j m l} (h : (bh_par i + bh_par j + bh_par m + bh_par l) % 2 ≠ s) : fn_raw s i j m l = 0 := by
  unfold fn_raw; rw [if_neg]; tauto
theorem P_anti (s) : Anti (fn_P s) := by
  constructor <;> intro a b p q <;> simp only [fn_P, fn_3, fn_2] <;> ring
theorem P_p {s i j m l} (h : (bh_par i + bh_par j + bh_par m + bh_par l) % 2 ≠ s) : fn_P s i j m l = 0 := by
  simp (disch := omega) only [fn_P, fn_3, fn_2, raw_p]; /-> ⊢ 0 - 0 - (0 - 0) + (0 - 0) - (0 - 0 - (0 - 0) + (0 - 0)) + (0 - 0 - (0 - 0) + (0 - 0)) - (0 - 0 - (0 - 0) + (0 - 0)) = 0 -/ ring
theorem P_big {s i j m l} (h : fn_mp s ≤ j ∨ fn_mp s ≤ m ∨ fn_mp s ≤ l) : fn_P s i j m l = 0 := by
  simp (disch := omega) only [fn_P, fn_3, fn_2, raw_z]; ring
theorem P_z {s i j m l} (h : bh_Mr ≤ j ∨ bh_Mr ≤ m ∨ bh_Mr ≤ l)
    (k : 5 ≤ j ∧ (5 ≤ m ∧ 5 ≤ l ∨ 5 ≤ i ∧ 5 ≤ l ∨ 5 ≤ i ∧ 5 ≤ m)) : fn_P s i j m l = 0 := by
  simp (disch := omega) only [fn_P, fn_3, fn_2, raw_z]; ring
theorem P_s {s i j m l} (h1 : i < j) (h2 : j < m) (h3 : m < l) : fn_P s i j m l = fn_raw s i j m l := by
  simp (disch := omega) only [fn_P, fn_3, fn_2, raw_z]; /-> ⊢ fn_raw s i j m l - 0 - (0 - 0) + (0 - 0) - (0 - 0 - (0 - 0) + (0 - 0)) + (0 - 0 - (0 - 0) + (0 - 0)) - (0 - 0 - (0 - 0) + (0 - 0)) = fn_raw s i j m l -/ ring
theorem fnQ_eq (s i j m l) : fn_Q s i j m l = fn_P s i j m l := by
  unfold fn_Q; split_ifs with h; rfl; /-> h : ¬(bh_par i + bh_par j + bh_par m + bh_par l) % 2 = s  ⊢ 0 = fn_P s i j m l -/ rw [P_p h]
theorem bhk_z {a m} (h : bh_par a ≠ bh_par m ∨ m < 5 ∧ bh_Mr ≤ a) : bh_k a m = 0 := by
  have := mp_le 0
  --> this : 5 ≤ bh_Mr ∧ bh_Mr ≤ fn_mp 0 ∧ fn_mp 0 ≤ bh_M
  unfold bh_k Numerics.bh_k0
  --> ⊢ (if bh_par (max a m) ≠ bh_par (min a m) ∨ min a m < 5 ∧ bh_Mr ≤ max a m then 0 else Numerics.lb_c 6 (max a m) (Numerics.lb_inf 1 (min a m))) = 0
  rcases le_total a m with e | e
  --> e : a ≤ m
  · rw [max_eq_right e, min_eq_left e, if_pos (by omega)]
  --> e : m ≤ a
  · rw [max_eq_left e, min_eq_right e, if_pos (by omega)]
def rV (s : ℕ) : Ten := fun p q a b => if b < bh_Mr then Z2 bh_Mr (fun e f => fn_P s p q e f * tw_vr a b e f) else 0
def rK (s : ℕ) : Ten := fun x y z a => if a < bh_M then ∑ m ∈ range bh_M, fn_P s x y z m * bh_k a m else 0
def rR (s : ℕ) : Ten := fun p q => tw_R (fn_g s p q)
def sH (s : ℕ) : Ten := fun i j m l => six (rV s) i j m l + four (rK s) i j m l + ro_c 0 * fn_P s i j m l
def trm (s : ℕ) : Ten := fun i j m l => fn_P s i j m l * (sH s i j m l + 2 * six (rR s) i j m l) -
  if m = 2 ∧ l < 5 then 0 else (sH s i j m l + six (rR s) i j m l) ^ 2 / DD i j m l
theorem rV_z {s p q a b} (h : ¬(b < bh_Mr ∧ q < fn_mp s ∧ (bh_par p + bh_par q + bh_par a + bh_par b) % 2 = s)) : rV s p q a b = 0 := by
  unfold rV; split_ifs with hb; swap; /-> hb : ¬b < bh_Mr  ⊢ 0 = 0 -/ rfl
  --> hb : b < bh_Mr  ⊢ (Z2 bh_Mr fun e f => fn_P s p q e f * tw_vr a b e f) = 0
  refine sum_eq_zero fun f _ => sum_eq_zero fun e _ => mul_eq_zero.2 ?_
  --> f : ℕ;  x✝¹ : f ∈ range bh_Mr;  e : ℕ;  x✝ : e ∈ range f  ⊢ fn_P s p q e f = 0 ∨ tw_vr a b e f = 0
  by_cases hq : fn_mp s ≤ q; /-> hq : fn_mp s ≤ q -/ exact .inl (P_big (.inl hq))
  --> hq : ¬fn_mp s ≤ q
  by_cases k : (bh_par a + bh_par b) % 2 = (bh_par e + bh_par f) % 2
  --> k : (bh_par a + bh_par b) % 2 = (bh_par e + bh_par f) % 2
  exacts [.inl (P_p (by omega)), .inr (vr_z k)]
theorem rK_z {s x y z a} (h : x < y ∧ y < z ∧ ¬(a < bh_M ∧ z < fn_mp s ∧ (y < 5 ∨ z < bh_Mr ∨ x < 5 ∧ a < bh_Mr) ∧ (bh_par x + bh_par y + bh_par z + bh_par a) % 2 = s)) : rK s x y z a = 0 := by
  unfold rK; split_ifs with hb; swap; /-> hb : ¬a < bh_M  ⊢ 0 = 0 -/ rfl
  --> hb : a < bh_M  ⊢ ∑ m ∈ range bh_M, fn_P s x y z m * bh_k a m = 0
  refine sum_eq_zero fun m _ => mul_eq_zero.2 ?_
  --> m : ℕ;  x✝ : m ∈ range bh_M  ⊢ fn_P s x y z m = 0 ∨ bh_k a m = 0
  by_cases hq : fn_mp s ≤ z; /-> hq : fn_mp s ≤ z -/ exact .inl (P_big (by omega))
  --> hq : ¬fn_mp s ≤ z
  by_cases k : bh_par a ≠ bh_par m ∨ m < 5 ∧ bh_Mr ≤ a; /-> k : bh_par a ≠ bh_par m ∨ m < 5 ∧ bh_Mr ≤ a -/ exact .inr (bhk_z k)
  --> k : ¬(bh_par a ≠ bh_par m ∨ m < 5 ∧ bh_Mr ≤ a)
  by_cases k : (bh_par x + bh_par y + bh_par z + bh_par m) % 2 = s
  --> k : (bh_par x + bh_par y + bh_par z + bh_par m) % 2 = s
  exacts [.inl (P_z (by omega) (by omega)), .inl (P_p k)]
theorem nb_z {s p q} (h : ¬(p < 5 ∧ q < fn_mp s)) : tw_nb (fn_g s p q) = 0 := by
  unfold fn_g; rw [if_neg h]; /-> ⊢ tw_nb 4500 = 0 -/ simp [tw_nb]
theorem rR_z (H : Fine.Facts) {s p q a b} (hs : s < 2) (h : ¬(p < 5 ∧ q < fn_mp s ∧ b < bh_M ∧ (q < 5 ∨ a < bh_Mr ∧ b < fn_mp s) ∧ (bh_par p + bh_par q + bh_par a + bh_par b) % 2 = s)) : rR s p q a b = 0 := by
  refine R_z fun m hm => ?_
  --> m : ℕ;  hm : m < tw_nb (fn_g s p q)
  --> ⊢ ¬(a < b ∧ (bh_par a + bh_par b) % 2 = tw_p (tw_un (fn_g s p q) m) ∧ (b < bh_Mr ∨ a < tw_m1 (tw_un (fn_g s p q) m) ∧ b < tw_m2 (tw_un (fn_g s p q) m)))
  by_cases k : p < 5 ∧ q < fn_mp s
  --> k : p < 5 ∧ q < fn_mp s
  · have := H.1 s hs p k.1 q k.2 m hm
    --> this : tw_p (tw_un (fn_g s p q) m) = (bh_par p + bh_par q + s) % 2 ∧ (q < 5 ∨ tw_m1 (tw_un (fn_g s p q) m) ≤ bh_Mr ∧ tw_m2 (tw_un (fn_g s p q) m) ≤ fn_mp s)
    have := m2_le (tw_un (fn_g s p q) m)
    --> this : tw_m2 (tw_un (fn_g s p q) m) ≤ bh_M
    have := mp_le s
    --> this : 5 ≤ bh_Mr ∧ bh_Mr ≤ fn_mp s ∧ fn_mp s ≤ bh_M
    omega
  --> k : ¬(p < 5 ∧ q < fn_mp s)
  · rw [nb_z k] at hm; /-> hm : m < 0 -/ omega
theorem fnR_eq (s p q a b) : fn_R s p q a b = rR s p q a b := by
  unfold fn_R rR; split_ifs with h; /-> h : p < 5 ∧ 0 < tw_nb (fn_g s p q)  ⊢ tw_R (fn_g s p q) a b = tw_R (fn_g s p q) a b -/ rfl
  --> h : ¬(p < 5 ∧ 0 < tw_nb (fn_g s p q))  ⊢ 0 = tw_R (fn_g s p q) a b
  refine (R_z fun m hm => ?_).symm
  --> m : ℕ;  hm : m < tw_nb (fn_g s p q)
  --> ⊢ ¬(a < b ∧ (bh_par a + bh_par b) % 2 = tw_p (tw_un (fn_g s p q) m) ∧ (b < bh_Mr ∨ a < tw_m1 (tw_un (fn_g s p q) m) ∧ b < tw_m2 (tw_un (fn_g s p q) m)))
  by_cases k : p < 5; /-> k : p < 5 -/ omega
  --> k : ¬p < 5
  rw [nb_z (by omega)] at hm; omega
theorem psum1 (H : Unt.Facts) (q) (f : ℕ → ℝ) {n N} (h : n ≤ bh_M) (hN : n ≤ N) (hf : ∀ c < N, ¬(c < n ∧ bh_par c = q) → f c = 0) :
    ∑ i ∈ range (tw_cnt q n), f (tw_idx q i) = ∑ c ∈ range N, f c := by
  have := psum H q 0 (fun _ => f) h
  --> this : ∑ i ∈ range (tw_cnt q n - tw_cnt q 0), f (tw_idx q (tw_cnt q 0 + i)) = ∑ c ∈ range n, if 0 ≤ c ∧ bh_par c = q then f c else 0
  have z : tw_cnt q 0 = 0 := by unfold tw_cnt; /-> ⊢ (∑ a ∈ range 0, if bh_par a = q then 1 else 0) = 0 -/ simp
  simp only [z, Nat.sub_zero, zero_add] at this
  --> this : ∑ x ∈ range (tw_cnt q n), f (tw_idx q x) = ∑ c ∈ range n, if 0 ≤ c ∧ bh_par c = q then f c else 0
  rw [this, Z1_cut hN fun a h1 h2 => hf a h2 (by omega)]
  --> ⊢ (∑ c ∈ range n, if 0 ≤ c ∧ bh_par c = q then f c else 0) = ∑ a ∈ range n, f a
  refine sum_congr rfl fun c hc => ?_
  --> c : ℕ;  hc : c ∈ range n  ⊢ (if 0 ≤ c ∧ bh_par c = q then f c else 0) = f c
  have := mem_range.1 hc
  --> this : c < n
  split_ifs with h
  --> h : 0 ≤ c ∧ bh_par c = q  ⊢ f c = f c
  · rfl
  --> h : ¬(0 ≤ c ∧ bh_par c = q)  ⊢ 0 = f c
  · exact (hf c (by omega) (by omega)).symm
theorem fnV_eq (H : Unt.Facts) {s p q a b} : fn_V s p q a b = rV s p q a b := by
  have mp := mp_le s
  --> mp : 5 ≤ bh_Mr ∧ bh_Mr ≤ fn_mp s ∧ fn_mp s ≤ bh_M
  unfold fn_V rV
  --> ⊢ (if b < bh_Mr ∧ q < fn_mp s then if q < bh_Mr ∨ p < 5 then ∑ f ∈ range bh_Mr, fn_v1 s p q a b f ((bh_par a + bh_par b + bh_par f) % 2) else ∑ f ∈ range 5, ∑ e ∈ range f, fn_D s p q e f * fn_vs a b f e else 0) = if b < bh_Mr then Z2 bh_Mr fun e f => fn_P s p q e f * tw_vr a b e f else 0
  by_cases hb : b < bh_Mr
  swap
  --> hb : ¬b < bh_Mr
  · simp [hb]
  --> hb : b < bh_Mr
  by_cases hq : q < fn_mp s
  swap
  --> hq : ¬q < fn_mp s
  · rw [if_neg (by omega), if_pos hb]
    --> ⊢ 0 = Z2 bh_Mr fun e f => fn_P s p q e f * tw_vr a b e f
    exact (Z2_z fun e f _ _ => by rw [P_big (by omega), zero_mul]).symm
  --> hq : q < fn_mp s
  rw [if_pos ⟨hb, hq⟩, if_pos hb]
  --> ⊢ (if q < bh_Mr ∨ p < 5 then … else …) = …
  split_ifs with h
  --> h : q < bh_Mr ∨ p < 5
  --> ⊢ ∑ f ∈ range bh_Mr, fn_v1 s p q a b f ((bh_par a + bh_par b + bh_par f) % 2) = Z2 bh_Mr fun e f => fn_P s p q e f * tw_vr a b e f
  · refine sum_congr rfl fun f hf => ?_
    --> f : ℕ;  hf : f ∈ range bh_Mr
    --> ⊢ … = ∑ a_1 ∈ range f, (fun e f => fn_P s p q e f * tw_vr a b e f) a_1 f
    have hf := mem_range.1 hf
    --> hf : f < bh_Mr
    unfold fn_v1
    --> ⊢ (if q < bh_Mr then ∑ i ∈ range (tw_cnt … f), fn_I s p q (tw_idx ((bh_par a + bh_par b + bh_par f) % 2) i) f * tw_vr a b (tw_idx ((bh_par a + bh_par b + bh_par f) % 2) i) f else ∑ i ∈ range (tw_cnt ((bh_par a + bh_par b + bh_par f) % 2) (min f 5)), fn_D s q f (tw_idx ((bh_par a + bh_par b + bh_par f) % 2) i) p * tw_vr a b (tw_idx ((bh_par a + bh_par b + bh_par f) % 2) i) f) = …
    split_ifs with h1
    --> h1 : q < bh_Mr
    --> ⊢ ∑ i ∈ range (tw_cnt ((bh_par a + bh_par b + bh_par f) % 2) f), fn_I s p q (tw_idx ((bh_par a + bh_par b + bh_par f) % 2) i) f * tw_vr a b (tw_idx ((bh_par a + bh_par b + bh_par f) % 2) i) f = ∑ a_1 ∈ range f, (fun e f => fn_P s p q e f * tw_vr a b e f) a_1 f
    · simp only [fn_I, fnQ_eq]
      --> ⊢ ∑ x ∈ …, fn_P s p q (tw_idx … x) f * tw_vr a b (tw_idx … x) f = ∑ x ∈ range f, fn_P s p q x f * tw_vr a b x f
      refine psum1 H _ (fun e => fn_P s p q e f*tw_vr a b e f) (by omega) le_rfl fun e h1 h2 => ?_
      --> e : ℕ;  h1 : e < f;  h2 : ¬(e < f ∧ bh_par e = (bh_par a + bh_par b + bh_par f) % 2)
      --> ⊢ fn_P s p q e f * tw_vr a b e f = 0
      have := par_lt e
      --> this : bh_par e < 2
      rw [vr_z (by omega), mul_zero]
    --> h1 : ¬q < bh_Mr
    --> ⊢ ∑ i ∈ range (tw_cnt ((bh_par a + bh_par b + bh_par f) % 2) (min f 5)), fn_D s q f (tw_idx ((bh_par a + bh_par b + bh_par f) % 2) i) p * tw_vr a b (tw_idx ((bh_par a + bh_par b + bh_par f) % 2) i) f = ∑ a_1 ∈ range f, (fun e f => fn_P s p q e f * tw_vr a b e f) a_1 f
    · simp only [fn_D, fnQ_eq, (P_anti s).l3 p q]
      --> ⊢ ∑ x ∈ …, fn_P s p q (tw_idx … x) f * tw_vr a b (tw_idx … x) f = ∑ x ∈ range f, fn_P s p q x f * tw_vr a b x f
      refine psum1 H _ (fun e => fn_P s p q e f*tw_vr a b e f) (by omega) (by omega) fun e h1 h2 => ?_
      --> e : ℕ;  h1 : e < f;  h2 : ¬(e < min f 5 ∧ bh_par e = (bh_par a + bh_par b + bh_par f) % 2)
      --> ⊢ fn_P s p q e f * tw_vr a b e f = 0
      have := par_lt e
      --> this : bh_par e < 2
      by_cases h5 : e < 5
      --> h5 : e < 5
      · rw [vr_z (by omega), mul_zero]
      --> h5 : ¬e < 5
      · rw [P_z (by omega) (by omega), zero_mul]
  --> h : ¬(q < bh_Mr ∨ p < 5)
  --> ⊢ ∑ f ∈ range 5, ∑ e ∈ range f, fn_D s p q e f * fn_vs a b f e = Z2 bh_Mr fun e f => fn_P s p q e f * tw_vr a b e f
  · rw [Z2_cut mp.1 fun e f _ _ _ => by rw [P_z (by omega) (by omega), zero_mul]]
    --> ⊢ ∑ f ∈ range 5, ∑ e ∈ range f, fn_D s p q e f * fn_vs a b f e = Z2 5 fun e f => fn_P s p q e f * tw_vr a b e f
    refine sum_congr rfl fun f _ => sum_congr rfl fun e _ => ?_
    --> f : ℕ;  x✝¹ : f ∈ range 5;  e : ℕ;  x✝ : e ∈ range f
    --> ⊢ fn_D s p q e f * fn_vs a b f e = (fun e f => fn_P s p q e f * tw_vr a b e f) e f
    simp only [fn_D, fnQ_eq, fn_vs]
    --> ⊢ fn_P s e f p q * tw_vr a b e f = fn_P s p q e f * tw_vr a b e f
    rw [(P_anti s).sw p q]
theorem fnK_eq (H : Unt.Facts) {s x y z a} (h : x < y ∧ y < z ∧ a < bh_M) : fn_K s x y z a = rK s x y z a := by
  have mp := mp_le s
  --> mp : 5 ≤ bh_Mr ∧ bh_Mr ≤ fn_mp s ∧ fn_mp s ≤ bh_M
  unfold fn_K rK fn_k1
  rw [if_pos h.2.2]
  --> ⊢ (if z < fn_mp s then if y < 5 ∨ z < bh_Mr then if y < 5 then ∑ i ∈ range (tw_cnt (bh_par a) (fn_mp s)), fn_D s z (tw_idx (bh_par a) i) x y * bh_k a (tw_idx (bh_par a) i) else ∑ i ∈ range (tw_cnt (bh_par a) bh_Mr), fn_I s x y z (tw_idx (bh_par a) i) * bh_k a (tw_idx (bh_par a) i) else if x < 5 ∧ a < bh_Mr then ∑ m ∈ range 5, fn_D s y z x m * bh_k a m else 0 else 0) = ∑ m ∈ range bh_M, fn_P s x y z m * bh_k a m
  simp only [fn_D, fn_I, fnQ_eq]
  --> ⊢ (if z < fn_mp s then if y < 5 ∨ z < bh_Mr then if y < 5 then ∑ x_1 ∈ range (tw_cnt (bh_par a) (fn_mp s)), fn_P s x y z (tw_idx (bh_par a) x_1) * bh_k a (tw_idx (bh_par a) x_1) else ∑ x_1 ∈ range (tw_cnt (bh_par a) bh_Mr), fn_P s x y z (tw_idx (bh_par a) x_1) * bh_k a (tw_idx (bh_par a) x_1) else if x < 5 ∧ a < bh_Mr then ∑ x_1 ∈ range 5, fn_P s x x_1 y z * bh_k a x_1 else 0 else 0) = …
  split_ifs with h1 h2 h3 h4
  --> h1 : z < fn_mp s;  h2 : y < 5 ∨ z < bh_Mr;  h3 : y < 5
  --> ⊢ ∑ x_1 ∈ range (tw_cnt (bh_par a) (fn_mp s)), fn_P s x y z (tw_idx (bh_par a) x_1) * bh_k a (tw_idx (bh_par a) x_1) = ∑ m ∈ range bh_M, fn_P s x y z m * bh_k a m
  · refine psum1 H _ (fun m => fn_P s x y z m*bh_k a m) (by omega) (by omega) fun m _ _ => ?_
    --> m : ℕ;  x✝¹ : m < bh_M;  x✝ : ¬(m < fn_mp s ∧ bh_par m = bh_par a)  ⊢ fn_P s x y z m * bh_k a m = 0
    by_cases h5 : m < fn_mp s
    --> h5 : m < fn_mp s
    · rw [bhk_z (by omega), mul_zero]
    --> h5 : ¬m < fn_mp s
    · rw [P_big (by omega), zero_mul]
  --> h1 : z < fn_mp s;  h2 : y < 5 ∨ z < bh_Mr;  h3 : ¬y < 5
  --> ⊢ ∑ x_1 ∈ range (tw_cnt (bh_par a) bh_Mr), fn_P s x y z (tw_idx (bh_par a) x_1) * bh_k a (tw_idx (bh_par a) x_1) = ∑ m ∈ range bh_M, fn_P s x y z m * bh_k a m
  · refine psum1 H _ (fun m => fn_P s x y z m*bh_k a m) (by omega) (by omega) fun m _ _ => ?_
    --> m : ℕ;  x✝¹ : m < bh_M;  x✝ : ¬(m < bh_Mr ∧ bh_par m = bh_par a)  ⊢ fn_P s x y z m * bh_k a m = 0
    by_cases h5 : m < bh_Mr
    --> h5 : m < bh_Mr
    · rw [bhk_z (by omega), mul_zero]
    --> h5 : ¬m < bh_Mr
    · rw [P_z (by omega) (by omega), zero_mul]
  --> h1 : z < fn_mp s;  h2 : ¬(y < 5 ∨ z < bh_Mr);  h4 : x < 5 ∧ a < bh_Mr
  --> ⊢ ∑ x_1 ∈ range 5, fn_P s x x_1 y z * bh_k a x_1 = ∑ m ∈ range bh_M, fn_P s x y z m * bh_k a m
  · rw [Z1_cut (n := bh_M) (m := 5) (by omega) fun m _ _ => by rw [P_z (by omega) (by omega), zero_mul]]
    --> ⊢ ∑ x_1 ∈ range 5, fn_P s x x_1 y z * bh_k a x_1 = ∑ a_1 ∈ range 5, fn_P s x y z a_1 * bh_k a a_1
    exact sum_congr rfl fun m _ => by rw [(P_anti s).r3 x y z m]
  --> h1 : z < fn_mp s;  h2 : ¬(y < 5 ∨ z < bh_Mr);  h4 : ¬(x < 5 ∧ a < bh_Mr)
  --> ⊢ 0 = ∑ m ∈ range bh_M, fn_P s x y z m * bh_k a m
  · refine (sum_eq_zero fun m _ => ?_).symm
    --> m : ℕ;  x✝ : m ∈ range bh_M  ⊢ fn_P s x y z m * bh_k a m = 0
    by_cases h5 : m < 5 ∧ x < 5
    --> h5 : m < 5 ∧ x < 5
    · rw [bhk_z (by omega), mul_zero]
    --> h5 : ¬(m < 5 ∧ x < 5)
    · rw [P_z (by omega) (by omega), zero_mul]
  --> h1 : ¬z < fn_mp s  ⊢ 0 = ∑ m ∈ range bh_M, fn_P s x y z m * bh_k a m
  · exact (sum_eq_zero fun m _ => by rw [P_big (by omega), zero_mul]).symm
theorem trm_z (H : Fine.Facts) {s i j m l} (hs : s < 2) (h1 : i < j) (h2 : j < m) (h3 : m < l)
    (h : ¬(l < bh_M ∧ (m < bh_Mr ∨ j < bh_Mr ∧ l < fn_mp s ∨ j < 5) ∧ (bh_par i+bh_par j+bh_par m+bh_par l)%2 = s)) : trm s i j m l = 0 := by
  have mp := mp_le s
  --> mp : 5 ≤ bh_Mr ∧ bh_Mr ≤ fn_mp s ∧ fn_mp s ≤ bh_M
  have p0 : fn_P s i j m l = 0 := by
    by_cases hp : (bh_par i+bh_par j+bh_par m+bh_par l)%2 = s
    --> hp : (bh_par i + bh_par j + bh_par m + bh_par l) % 2 = s
    · rw [P_s h1 h2 h3, raw_z (by omega)]
    --> hp : ¬(bh_par i + bh_par j + bh_par m + bh_par l) % 2 = s
    · exact P_p hp
  have a : six (rV s) i j m l = 0 := by
    unfold six
    --> ⊢ rV s i j m l - rV s i m j l + rV s i l j m + rV s j m i l - rV s j l i m + rV s m l i j = 0
    iterate 6 rw [rV_z (by omega)]
    --> ⊢ 0 - 0 + 0 + 0 - 0 + 0 = 0
    simp
  have b : six (rR s) i j m l = 0 := by
    unfold six
    --> ⊢ rR s i j m l - rR s i m j l + rR s i l j m + rR s j m i l - rR s j l i m + rR s m l i j = 0
    iterate 6 rw [rR_z H hs (by omega)]
    --> ⊢ 0 - 0 + 0 + 0 - 0 + 0 = 0
    simp
  have c : four (rK s) i j m l = 0 := by
    unfold four
    --> ⊢ rK s i j m l - rK s i j l m + rK s i m l j - rK s j m l i = 0
    iterate 4 rw [rK_z (by omega)]
    --> ⊢ 0 - 0 + 0 - 0 = 0
    simp
  simp [trm, sH, a, b, c, p0]
theorem fnu_eq (U : Unt.Facts) (H : Fine.Facts) {s i j m l} (hs : s < 2) (h1 : i < j) (h2 : j < m) (h3 : m < l) (h4 : l < bh_M) :
    fn_u s i j m l = trm s i j m l := by
  have mp := mp_le s
  --> mp : 5 ≤ bh_Mr ∧ bh_Mr ≤ fn_mp s ∧ fn_mp s ≤ bh_M
  have dd : fn_dd i j m l = DD i j m l := rfl
  unfold fn_u
  --> ⊢ (if (bh_par i + bh_par j + bh_par m + bh_par l) % 2 = s then if 5 ≤ i ∧ bh_Mr ≤ m then -(fn_V s m l i j ^ 2 / fn_dd i j m l) else fn_t s i j m l else 0) = trm s i j m l
  split_ifs with hp h
  --> hp : (bh_par i + bh_par j + bh_par m + bh_par l) % 2 = s;  h : 5 ≤ i ∧ bh_Mr ≤ m
  --> ⊢ -(fn_V s m l i j ^ 2 / fn_dd i j m l) = trm s i j m l
  · clear hp
    have p0 : fn_P s i j m l = 0 := by rw [P_s h1 h2 h3, raw_z (by omega)]
    have a : six (rV s) i j m l = rV s m l i j := by
      unfold six
      --> ⊢ rV s i j m l - rV s i m j l + rV s i l j m + rV s j m i l - rV s j l i m + rV s m l i j = rV s m l i j
      iterate 5 rw [rV_z (by omega)]
      --> ⊢ 0 - 0 + 0 + 0 - 0 + rV s m l i j = rV s m l i j
      simp
    have b : six (rR s) i j m l = 0 := by
      unfold six
      --> ⊢ rR s i j m l - rR s i m j l + rR s i l j m + rR s j m i l - rR s j l i m + rR s m l i j = 0
      iterate 6 rw [rR_z H hs (by omega)]
      --> ⊢ 0 - 0 + 0 + 0 - 0 + 0 = 0
      simp
    have c : four (rK s) i j m l = 0 := by
      unfold four
      --> ⊢ rK s i j m l - rK s i j l m + rK s i m l j - rK s j m l i = 0
      iterate 4 rw [rK_z (by omega)]
      --> ⊢ 0 - 0 + 0 - 0 = 0
      simp
    rw [trm, if_neg (by omega), dd, fnV_eq U]
    --> ⊢ -(rV s m l i j ^ 2 / DD i j m l) = fn_P s i j m l * (sH s i j m l + 2 * six (rR s) i j m l) - (sH s i j m l + six (rR s) i j m l) ^ 2 / DD i j m l
    simp [sH, a, b, c, p0]
  --> hp : (bh_par i + bh_par j + bh_par m + bh_par l) % 2 = s;  h : ¬(5 ≤ i ∧ bh_Mr ≤ m)
  --> ⊢ fn_t s i j m l = trm s i j m l
  · simp only [fn_t, fnV_eq U, fnR_eq, dd]
    iterate 4 rw [fnK_eq U (by omega)]
    simp only [trm, sH, six, four, P_s h1 h2 h3]
  --> hp : ¬(bh_par i + bh_par j + bh_par m + bh_par l) % 2 = s  ⊢ 0 = trm s i j m l
  · exact (trm_z H hs h1 h2 h3 (by tauto)).symm
theorem tot_eq (U : Unt.Facts) (H : Fine.Facts) {s n} (hs : s < 2) (hn : bh_M ≤ n) :
    fn_tot s = Z4 n (trm s) - Z2 n fun p q => tw_ga (fn_g s p q) := by
  have mp := mp_le s
  --> mp : 5 ≤ bh_Mr ∧ bh_Mr ≤ fn_mp s ∧ fn_mp s ≤ bh_M
  have gz : ∀ p q, ¬(p < 5 ∧ q < fn_mp s) → tw_ga (fn_g s p q) = 0 := fun p q h => by
    --> p q : ℕ;  h : ¬(p < 5 ∧ q < fn_mp s)  ⊢ tw_ga (fn_g s p q) = 0
    simp [tw_ga, Numerics.tw_dj, nb_z h]
  unfold fn_tot
  --> ⊢ ∑ l ∈ range bh_M, fn_row l s - ∑ q ∈ range (fn_mp s), ∑ p ∈ range (min q 5), tw_ga (fn_g s p q) = …
  rw [Z4_cut hn fun i j m l h1 h2 h3 _ => trm_z H hs h1 h2 h3 (by omega), Z2_cut (n := n) (m := fn_mp s) (by omega) fun p q _ _ _ => gz p q (by omega)]
  --> ⊢ … = (Z4 bh_M fun i j m l => trm s i j m l) - Z2 (fn_mp s) fun p q => tw_ga (fn_g s p q)
  refine congrArg₂ _ (sum_congr rfl fun l hl => sum_congr rfl fun m hm => ?_) (sum_congr rfl fun q _ => ?_)
  --> l : ℕ;  hl : l ∈ range bh_M;  m : ℕ;  hm : m ∈ range l
  --> ⊢ ∑ j ∈ range (min m (if m < bh_Mr ∨ l < fn_mp s then bh_Mr else 5)), ∑ i ∈ range j, fn_u s i j m l = Z2 m fun a b => (fun a b c => (fun i j m l => trm s i j m l) a b c l) a b m
  · have hl := mem_range.1 hl
    --> hl : l < bh_M
    have hm := mem_range.1 hm
    --> hm : m < l
    refine Eq.trans ?_ (Z2_cut (m := min m (if m < bh_Mr ∨ l < fn_mp s then bh_Mr else 5)) (min_le_left _ _) fun i j h1 h2 h3 => trm_z H hs h1 h3 hm (by split_ifs at h2 <;> omega)).symm
    --> ⊢ … = Z2 (min m (if m < bh_Mr ∨ l < fn_mp s then bh_Mr else 5)) fun i j => trm s i j m l
    exact Z2_cg (f := fun i j => fn_u s i j m l) fun i j h1 h2 => fnu_eq U H hs h1 (by omega) hm hl
  --> q : ℕ;  x✝ : q ∈ range (fn_mp s)
  --> ⊢ ∑ p ∈ range (min q 5), tw_ga (fn_g s p q) = ∑ a ∈ range q, (fun p q => tw_ga (fn_g s p q)) a q
  · exact (Z1_cut (min_le_left _ _) fun p _ _ => gz p q (by omega)).symm
def HB (n : ℕ) (c d : Ten) : ℝ := Z2 n (fun p q => Q2 bh_Mr tw_vr (c p q) (d p q)) +
  Z3 n (fun x y z => ∑ a ∈ range bh_M, c x y z a*∑ m ∈ range bh_M, d x y z m*bh_k a m) + ro_c 0*Z4 n fun i j m l => c i j m l*d i j m l
theorem HB_eq {n c} (s) (hn : bh_M ≤ n) (h : Anti c) : HB n c (fn_P s) = Z4 n fun i j m l => c i j m l*sH s i j m l := by
  have mp := mp_le s
  --> mp : 5 ≤ bh_Mr ∧ bh_Mr ≤ fn_mp s ∧ fn_mp s ≤ bh_M
  simp only [sH, mul_add]
  --> ⊢ HB n c (fn_P s) = Z4 n fun i j m l => c i j m l * six (rV s) i j m l + c i j m l * four (rK s) i j m l + c i j m l * (ro_c 0 * fn_P s i j m l)
  rw [Z4_add, Z4_add, ← six_sum h, ← four_sum h, HB, ← Z4_mul]
  --> ⊢ (((Z2 n fun p q => Q2 bh_Mr tw_vr (c p q) (fn_P s p q)) + Z3 n fun x y z => ∑ a ∈ range bh_M, c x y z a * ∑ m ∈ range bh_M, fn_P s x y z m * bh_k a m) + Z4 n fun a b c_1 d => ro_c 0 * (c a b c_1 d * fn_P s a b c_1 d)) = ((Z2 n fun p q => Z2 n fun a b => c p q a b * rV s p q a b) + Z3 n fun p q r => ∑ a ∈ range n, c p q r a * rK s p q r a) + Z4 n fun i j m l => …
  refine congrArg₂ _ (congrArg₂ _ (Z2_cg fun p q _ _ => ?_) (Z3_cg fun x y z _ _ _ => ?_)) (Z4_cg fun _ _ _ _ _ _ _ _ => by ring)
  --> p q : ℕ;  x✝¹ : p < q;  x✝ : q < n
  --> ⊢ Q2 bh_Mr tw_vr (c p q) (fn_P s p q) = Z2 n fun a b => c p q a b * rV s p q a b
  · rw [Z2_cut (n := n) (m := bh_Mr) (by omega) fun a b _ _ _ => by rw [rV, if_neg (by omega), mul_zero]]
    --> ⊢ Q2 bh_Mr tw_vr (c p q) (fn_P s p q) = Z2 bh_Mr fun a b => c p q a b * rV s p q a b
    exact Z2_cg fun a b _ h => by rw [rV, if_pos h]
  --> x y z : ℕ;  x✝² : x < y;  x✝¹ : y < z;  x✝ : z < n  ⊢ … = ∑ a ∈ range n, c x y z a * rK s x y z a
  · rw [Z1_cut hn fun a _ _ => by rw [rK, if_neg (by omega), mul_zero]]
    --> ⊢ … = ∑ a ∈ range bh_M, c x y z a * rK s x y z a
    exact Z1_cg fun a h => by rw [rK, if_pos h]
theorem Q2_ex (u w : Mat) (t : ℝ) : Q2 bh_Mr tw_vr (fun a b => u a b+t*w a b) (fun a b => u a b+t*w a b) =
    Q2 bh_Mr tw_vr u u+2*t*Q2 bh_Mr tw_vr u w+t^2*Q2 bh_Mr tw_vr w w := by
  have s : Q2 bh_Mr tw_vr w u = Q2 bh_Mr tw_vr u w := by
    simp only [Q2, ← Z2_mul]
    --> ⊢ (Z2 bh_Mr fun a b => Z2 bh_Mr fun a_1 b_1 => w a b * (u a_1 b_1 * tw_vr a b a_1 b_1)) = Z2 bh_Mr fun a b => Z2 bh_Mr fun a_1 b_1 => u a b * (w a_1 b_1 * tw_vr a b a_1 b_1)
    rw [Z2_comm]
    --> ⊢ (Z2 bh_Mr fun c d => Z2 bh_Mr fun a b => w a b * (u c d * tw_vr a b c d)) = …
    refine Z2_cg fun a b _ _ => Z2_cg fun c d _ _ => ?_
    --> a b : ℕ;  x✝³ : a < b;  x✝² : b < bh_Mr;  c d : ℕ;  x✝¹ : c < d;  x✝ : d < bh_Mr
    --> ⊢ w c d * (u a b * tw_vr c d a b) = u a b * (w c d * tw_vr a b c d)
    have : tw_vr c d a b = tw_vr a b c d := by
      rw [vr_eq, vr_eq]; /-> ⊢ ∑ m ∈ range Numerics.tw_NV, (∑ j ∈ range 8, Numerics.tw_iv j m) * Numerics.tw_v m c d * Numerics.tw_v m a b = ∑ m ∈ range Numerics.tw_NV, (∑ j ∈ range 8, Numerics.tw_iv j m) * Numerics.tw_v m a b * Numerics.tw_v m c d -/ exact sum_congr rfl fun _ _ => by ring
    rw [this]; /-> ⊢ w c d * (u a b * tw_vr a b c d) = u a b * (w c d * tw_vr a b c d) -/ ring
  trans Q2 bh_Mr tw_vr u u+t*Q2 bh_Mr tw_vr u w+t*Q2 bh_Mr tw_vr w u+t^2*Q2 bh_Mr tw_vr w w
  --> ⊢ … = Q2 bh_Mr tw_vr u u + t * Q2 bh_Mr tw_vr u w + t * Q2 bh_Mr tw_vr w u + t ^ 2 * Q2 bh_Mr tw_vr w w
  · simp only [Q2, ← Z2_mul, ← Z2_add]
    --> ⊢ (Z2 bh_Mr fun a b => Z2 bh_Mr fun a_1 b_1 => (u a b + t * w a b) * ((u a_1 b_1 + t * w a_1 b_1) * tw_vr a b a_1 b_1)) = Z2 bh_Mr fun a b => Z2 bh_Mr fun a_1 b_1 => u a b * (u a_1 b_1 * tw_vr a b a_1 b_1) + t * (u a b * (w a_1 b_1 * tw_vr a b a_1 b_1)) + t * (w a b * (u a_1 b_1 * tw_vr a b a_1 b_1)) + t ^ 2 * (w a b * (w a_1 b_1 * tw_vr a b a_1 b_1))
    exact Z2_cg fun a b _ _ => Z2_cg fun c d _ _ => by ring
  --> ⊢ Q2 bh_Mr tw_vr u u + t * Q2 bh_Mr tw_vr u w + t * Q2 bh_Mr tw_vr w u + t ^ 2 * Q2 bh_Mr tw_vr w w = …
  · rw [s]; /-> ⊢ … + t * Q2 bh_Mr tw_vr u w + t ^ 2 * Q2 bh_Mr tw_vr w w = … -/ ring
theorem qk_ex (u w : ℕ → ℝ) (t : ℝ) : quad bh_M bh_k (fun a => u a+t*w a) = quad bh_M bh_k u+
    2*t*(∑ a ∈ range bh_M, u a*∑ m ∈ range bh_M, w m*bh_k a m)+t^2*∑ a ∈ range bh_M, w a*∑ m ∈ range bh_M, w m*bh_k a m := by
  have s : ∑ a ∈ range bh_M, w a*∑ m ∈ range bh_M, u m*bh_k a m = ∑ a ∈ range bh_M, u a*∑ m ∈ range bh_M, w m*bh_k a m := by
    simp only [mul_sum]
    --> ⊢ ∑ x ∈ range bh_M, ∑ i ∈ range bh_M, w x * (u i * bh_k x i) = ∑ x ∈ range bh_M, ∑ i ∈ range bh_M, u x * (w i * bh_k x i)
    rw [sum_comm]
    --> ⊢ ∑ y ∈ range bh_M, ∑ x ∈ range bh_M, w x * (u y * bh_k x y) = …
    exact sum_congr rfl fun a _ => sum_congr rfl fun b _ => by rw [k_comm]; /-> a : ℕ;  x✝¹ : a ∈ range bh_M;  b : ℕ;  x✝ : b ∈ range bh_M  ⊢ w b * (u a * bh_k a b) = u a * (w b * bh_k a b) -/ ring
  trans quad bh_M bh_k u+t*(∑ a ∈ range bh_M, u a*∑ m ∈ range bh_M, w m*bh_k a m)+t*(∑ a ∈ range bh_M, w a*∑ m ∈ range bh_M, u m*bh_k a m)+t^2*∑ a ∈ range bh_M, w a*∑ m ∈ range bh_M, w m*bh_k a m
  --> ⊢ … = quad bh_M bh_k u + t * … + t * ∑ a ∈ range bh_M, w a * ∑ m ∈ range bh_M, u m * bh_k a m + …
  · simp only [quad, mul_sum, ← sum_add_distrib]
    --> ⊢ ∑ x ∈ range bh_M, ∑ x_1 ∈ range bh_M, (u x + t * w x) * bh_k x x_1 * (u x_1 + t * w x_1) = ∑ x ∈ range bh_M, ∑ x_1 ∈ range bh_M, (u x * bh_k x x_1 * u x_1 + t * (u x * (w x_1 * bh_k x x_1)) + t * (w x * (u x_1 * bh_k x x_1)) + t ^ 2 * (w x * (w x_1 * bh_k x x_1)))
    exact sum_congr rfl fun a _ => sum_congr rfl fun b _ => by ring
  --> ⊢ quad bh_M bh_k u + t * … + t * ∑ a ∈ range bh_M, w a * ∑ m ∈ range bh_M, u m * bh_k a m + … = quad bh_M bh_k u + 2 * t * ∑ a ∈ range bh_M, u a * ∑ m ∈ range bh_M, w m * bh_k a m + t ^ 2 * ∑ a ∈ range bh_M, w a * ∑ m ∈ range bh_M, w m * bh_k a m
  · rw [s]; /-> ⊢ … + t * … + … = quad bh_M bh_k u + 2 * t * ∑ a ∈ range bh_M, u a * ∑ m ∈ range bh_M, w m * bh_k a m + t ^ 2 * ∑ a ∈ range bh_M, w a * ∑ m ∈ range bh_M, w m * bh_k a m -/ ring
theorem HH_ex (n) (d P : Ten) (t : ℝ) : HH bh_M bh_Mr tw_vr bh_k (ro_c 0) n (fun i j m l => d i j m l+t*P i j m l) =
    HH bh_M bh_Mr tw_vr bh_k (ro_c 0) n d+2*t*HB n d P+t^2*HB n P P := by
  have e : ∀ a b : ℝ, (a+t*b)*(a+t*b) = a*a+2*t*(a*b)+t^2*(b*b) := fun _ _ => by ring
  simp only [HH, HB, Q2_ex, qk_ex, e, Z2_add, Z3_add, Z4_add, Z2_mul, Z3_mul, Z4_mul]
  ring
theorem fine1 (T : TF) (R : Rough.Facts) (H : Fine.Facts) {n c} (hn : bh_M ≤ n) (h : Anti c) (hz : c 0 1 2 3 = 0 ∨ c 0 1 2 4 = 0) :
    ∃ s t, 0 ≤ HH bh_M bh_Mr tw_vr bh_k (ro_c 0) n c+2*t*Z2 n (fun p q => Z2 bh_M fun a b => tw_R (fn_g s p q) a b*c p q a b)-t^2*Z2 n fun p q => tw_ga (fn_g s p q) := by
  obtain ⟨s, t, hs, e3, e4⟩ : ∃ s t, s < 2 ∧ c 0 1 2 3-t*fn_P s 0 1 2 3 = 0 ∧ c 0 1 2 4-t*fn_P s 0 1 2 4 = 0 := by
    have p := T.b.1.1
    --> p : ∀ a < 4, bh_par a = 0
    have p4 := T.b.1.2
    --> p4 : bh_par 4 = 1
    have m3 : ∀ s, 3 < fn_mp s := fun s => by have := mp_le s; /-> s : ℕ;  this : 5 ≤ bh_Mr ∧ bh_Mr ≤ fn_mp s ∧ fn_mp s ≤ bh_M  ⊢ 3 < fn_mp s -/ omega
    have m4 : ∀ s, 4 < fn_mp s := fun s => by have := mp_le s; /-> s : ℕ;  this : 5 ≤ bh_Mr ∧ bh_Mr ≤ fn_mp s ∧ fn_mp s ≤ bh_M  ⊢ 4 < fn_mp s -/ omega
    have a : ∀ s, fn_P s 0 1 2 3 = if 0 = s then 1 else 0 := fun s => by
      --> s : ℕ  ⊢ fn_P s 0 1 2 3 = if 0 = s then 1 else 0
      rw [P_s (by omega) (by omega) (by omega)]; /-> ⊢ fn_raw s 0 1 2 3 = if 0 = s then 1 else 0 -/ simp [fn_raw, p, m3]
    have b : ∀ s, fn_P s 0 1 2 4 = if 1 = s then 1 else 0 := fun s => by
      --> s : ℕ  ⊢ fn_P s 0 1 2 4 = if 1 = s then 1 else 0
      rw [P_s (by omega) (by omega) (by omega)]; /-> ⊢ fn_raw s 0 1 2 4 = if 1 = s then 1 else 0 -/ simp [fn_raw, p, p4, m4]
    rcases hz with z | z
    --> z : c 0 1 2 3 = 0
    · exact ⟨1, c 0 1 2 4, by simp [a, b, z]⟩
    --> z : c 0 1 2 4 = 0
    · exact ⟨0, c 0 1 2 3, by simp [a, b, z]⟩
  refine ⟨s, t, ?_⟩
  --> ⊢ 0 ≤ (HH bh_M bh_Mr tw_vr bh_k (ro_c 0) n c + 2 * t * Z2 n fun p q => Z2 bh_M fun a b => tw_R (fn_g s p q) a b * c p q a b) - t ^ 2 * Z2 n fun p q => tw_ga (fn_g s p q)
  have r : Z2 n (fun p q => Z2 bh_M fun a b => tw_R (fn_g s p q) a b*c p q a b) = Z4 n fun i j m l => c i j m l*six (rR s) i j m l := by
    rw [← six_sum h]
    --> ⊢ … = Z2 n fun p q => Z2 n fun a b => c p q a b * rR s p q a b
    refine Z2_cg fun p q _ _ => ?_
    --> p q : ℕ;  x✝¹ : p < q;  x✝ : q < n
    --> ⊢ (Z2 bh_M fun a b => tw_R (fn_g s p q) a b * c p q a b) = Z2 n fun a b => c p q a b * rR s p q a b
    rw [Z2_cut hn fun a b _ _ _ => by rw [rR_z H hs (by omega), mul_zero]]
    --> ⊢ (Z2 bh_M fun a b => tw_R (fn_g s p q) a b * c p q a b) = Z2 bh_M fun a b => c p q a b * rR s p q a b
    exact Z2_cg fun _ _ _ _ => mul_comm _ _
  have P := P_anti s
  --> P : Anti (fn_P s)
  have hd : Anti fun i j m l => c i j m l-t*fn_P s i j m l :=
    ⟨fun a b p q => by linear_combination h.s1 a b p q-t*P.s1 a b p q, fun a b p q => by linear_combination h.s2 a b p q-t*P.s2 a b p q,
      fun a b p q => by linear_combination h.s3 a b p q-t*P.s3 a b p q⟩
  have x := HH_ex n (fun i j m l => c i j m l-t*fn_P s i j m l) (fn_P s) t
  --> x : (HH bh_M bh_Mr tw_vr bh_k (ro_c 0) n fun i j m l => c i j m l - t * fn_P s i j m l + t * fn_P s i j m l) = (HH bh_M bh_Mr tw_vr bh_k (ro_c 0) n fun i j m l => c i j m l - t * fn_P s i j m l) + 2 * t * HB n (fun i j m l => c i j m l - t * fn_P s i j m l) (fn_P s) + t ^ 2 * HB n (fn_P s) (fn_P s)
  simp only [sub_add_cancel] at x
  --> x : (HH bh_M bh_Mr tw_vr bh_k (ro_c 0) n fun i j m l => c i j m l) = …
  have g := rough R hn hd e3 e4
  --> g : (Z4 n fun i j m l => DD i j m l * ((c i j m l - t * fn_P s i j m l) * (c i j m l - t * fn_P s i j m l))) ≤ HH bh_M bh_Mr tw_vr bh_k (ro_c 0) n fun i j m l => c i j m l - t * fn_P s i j m l
  have f := mul_nonneg (sq_nonneg t) (H.2.1 s hs)
  --> f : 0 ≤ t ^ 2 * fn_tot s
  rw [tot_eq T.u H hs hn] at f
  --> f : 0 ≤ t ^ 2 * (Z4 n (trm s) - Z2 n fun p q => tw_ga (fn_g s p q))
  rw [r, x, HB_eq s hn hd, HB_eq s hn P]
  --> ⊢ 0 ≤ ((((HH bh_M bh_Mr tw_vr bh_k (ro_c 0) n fun i j m l => c i j m l - t * fn_P s i j m l) + 2 * t * Z4 n fun i j m l => (c i j m l - t * fn_P s i j m l) * sH s i j m l) + t ^ 2 * Z4 n fun i j m l => fn_P s i j m l * sH s i j m l) + 2 * t * Z4 n fun i j m l => c i j m l * six (rR s) i j m l) - …
  have : t^2*Z4 n (trm s) ≤ Z4 n (fun i j m l => DD i j m l*((c i j m l-t*fn_P s i j m l)*(c i j m l-t*fn_P s i j m l)))+
      2*t*Z4 n (fun i j m l => (c i j m l-t*fn_P s i j m l)*sH s i j m l)+t^2*Z4 n (fun i j m l => fn_P s i j m l*sH s i j m l)+
      2*t*Z4 n (fun i j m l => c i j m l*six (rR s) i j m l) := by
    simp only [← Z4_mul, ← Z4_add]
    --> ⊢ (Z4 n fun a b c d => t ^ 2 * trm s a b c d) ≤ Z4 n fun a b c_1 d => DD a b c_1 d * ((c a b c_1 d - t * fn_P s a b c_1 d) * (c a b c_1 d - t * fn_P s a b c_1 d)) + 2 * t * ((c a b c_1 d - t * fn_P s a b c_1 d) * sH s a b c_1 d) + t ^ 2 * (fn_P s a b c_1 d * sH s a b c_1 d) + 2 * t * (c a b c_1 d * six (rR s) a b c_1 d)
    refine Z4_le fun i j m l h1 h2 h3 _ => ?_
    --> i j m l : ℕ;  h1 : i < j;  h2 : j < m;  h3 : m < l;  x✝ : l < n
    --> ⊢ t ^ 2 * trm s i j m l ≤ DD i j m l * ((c i j m l - t * fn_P s i j m l) * (c i j m l - t * fn_P s i j m l)) + 2 * t * ((c i j m l - t * fn_P s i j m l) * sH s i j m l) + t ^ 2 * (fn_P s i j m l * sH s i j m l) + 2 * t * (c i j m l * six (rR s) i j m l)
    unfold trm
    --> ⊢ t ^ 2 * (fn_P s i j m l * (sH s i j m l + 2 * six (rR s) i j m l) - if m = 2 ∧ l < 5 then 0 else (sH s i j m l + six (rR s) i j m l) ^ 2 / DD i j m l) ≤ …
    split_ifs with k
    --> k : m = 2 ∧ l < 5  ⊢ t ^ 2 * (… - 0) ≤ …
    · have : c i j m l = t*fn_P s i j m l := by
        obtain rfl : m = 2 := k.1
        --> ⊢ c i j 2 l = t * fn_P s i j 2 l
        obtain rfl : j = 1 := by omega
        --> ⊢ c i 1 2 l = t * fn_P s i 1 2 l
        obtain rfl : i = 0 := by omega
        --> ⊢ c 0 1 2 l = t * fn_P s 0 1 2 l
        obtain rfl | rfl : l = 3 ∨ l = 4 := by omega
        --> ⊢ c 0 1 2 3 = t * fn_P s 0 1 2 3
        all_goals linarith
      rw [this]; apply le_of_eq; /-> ⊢ … = DD i j m l * ((t * fn_P s i j m l - t * fn_P s i j m l) * (t * fn_P s i j m l - t * fn_P s i j m l)) + 2 * t * ((t * fn_P s i j m l - t * fn_P s i j m l) * sH s i j m l) + … + 2 * t * (t * fn_P s i j m l * six (rR s) i j m l) -/ ring
    --> k : ¬(m = 2 ∧ l < 5)  ⊢ t ^ 2 * (… - …) ≤ …
    · have D := DD_pos R h1 h2 h3
      --> D : 0 < DD i j m l
      generalize DD i j m l = d at D ⊢
      --> d : ℝ;  D : 0 < d  ⊢ t ^ 2 * (… - … / d) ≤ d * … + … + … + …
      obtain ⟨w, hw⟩ : ∃ w, sH s i j m l = w*d-six (rR s) i j m l := ⟨(sH s i j m l+six (rR s) i j m l)/d, by field_simp; /-> ⊢ sH s i j m l = sH s i j m l + six (rR s) i j m l - six (rR s) i j m l -/ ring⟩
      rw [hw, sub_add_cancel, show (w*d)^2/d = w^2*d by field_simp]
      --> ⊢ t ^ 2 * (fn_P s i j m l * (w * d - six (rR s) i j m l + 2 * six (rR s) i j m l) - w ^ 2 * d) ≤ … + 2 * t * ((c i j m l - t * fn_P s i j m l) * (w * d - six (rR s) i j m l)) + t ^ 2 * (fn_P s i j m l * (w * d - six (rR s) i j m l)) + …
      linear_combination mul_nonneg D.le (sq_nonneg (c i j m l-t*fn_P s i j m l+t*w))
  linarith
theorem finite4 (T : TF) (R : Rough.Facts) (H : Fine.Facts) : Finite4 bh_M 8 bh_k lz_a (fun j => sOf bh_M orb (lz_t j)) (ro_c 0) := by
  intro n hn c h hz
  --> n : ℕ;  hn : n ≥ bh_M;  c : Ten;  h : Anti c;  hz : c 0 1 2 3 = 0 ∨ c 0 1 2 4 = 0
  --> ⊢ ∃ y, 0 ≤ 4 * one4 n bh_M bh_k c + 6 * ∑ p ∈ range n, ∑ q ∈ range n, ∑ j ∈ range 8, lz_a j * (2 * ip bh_M (c p q) (y p q j) - (fun j => sOf bh_M orb (lz_t j)) j (y p q j)) + ro_c 0 * ip4 n c c
  obtain ⟨s, t, f⟩ := fine1 T R H hn h hz
  --> s : ℕ;  t : ℝ
  --> f : 0 ≤ (HH bh_M bh_Mr tw_vr bh_k (ro_c 0) n c + 2 * t * Z2 n fun p q => Z2 bh_M fun a b => tw_R (fn_g s p q) a b * c p q a b) - t ^ 2 * Z2 n fun p q => tw_ga (fn_g s p q)
  let τ : Mat := fun p q => if p < q then t else if q < p then -t else 0
  choose y hy using fun p q => two_body T (u := c p q) (fun a b => h.s3 p q a b) (τ p q) (fn_g s (min p q) (max p q))
  --> y : ℕ → ℕ → ℕ → Mat
  --> hy : ∀ (p q : ℕ), 2 * ((Q2 bh_Mr tw_vr (c p q) (c p q) + 2 * τ p q * Z2 bh_M fun a b => tw_R (fn_g s (min p q) (max p q)) a b * c p q a b) - τ p q ^ 2 * tw_ga (fn_g s (min p q) (max p q))) ≤ ∑ j ∈ range 8, lz_a j * (2 * ip bh_M (c p q) (y p q j) - sOf bh_M orb (lz_t j) (y p q j))
  refine ⟨y, ?_⟩
  --> ⊢ 0 ≤ 4 * one4 n bh_M bh_k c + 6 * ∑ p ∈ range n, ∑ q ∈ range n, ∑ j ∈ range 8, lz_a j * (2 * ip bh_M (c p q) (y p q j) - (fun j => sOf bh_M orb (lz_t j)) j (y p q j)) + ro_c 0 * ip4 n c c
  have l := sum_le_sum fun p (_ : p ∈ range n) => sum_le_sum fun q (_ : q ∈ range n) => hy p q
  --> l : ∑ i ∈ range n, ∑ i_1 ∈ range n, 2 * ((Q2 bh_Mr tw_vr (c i i_1) (c i i_1) + 2 * τ i i_1 * Z2 bh_M fun a b => tw_R (fn_g s (min i i_1) (max i i_1)) a b * c i i_1 a b) - τ i i_1 ^ 2 * tw_ga (fn_g s (min i i_1) (max i i_1))) ≤ ∑ i ∈ range n, ∑ i_1 ∈ range n, ∑ j ∈ range 8, lz_a j * (2 * ip bh_M (c i i_1) (y i i_1 j) - sOf bh_M orb (lz_t j) (y i i_1 j))
  rw [sh11 _ fun a => by
    --> a : ℕ
    --> ⊢ 2 * ((Q2 bh_Mr tw_vr (c a a) (c a a) + 2 * τ a a * Z2 bh_M fun a_1 b => tw_R (fn_g s (min a a) (max a a)) a_1 b * c a a a_1 b) - τ a a ^ 2 * tw_ga (fn_g s (min a a) (max a a))) = 0
    have : ∀ p q, c a a p q = 0 := fun p q => h.z (by omega)
    simp [τ, Q2, this]] at l
  --> l : (Z2 n fun a b => 2 * ((Q2 bh_Mr tw_vr (c a b) (c a b) + 2 * τ a b * Z2 bh_M fun a_1 b_1 => tw_R (fn_g s (min a b) (max a b)) a_1 b_1 * c a b a_1 b_1) - τ a b ^ 2 * tw_ga (fn_g s (min a b) (max a b))) + 2 * ((Q2 bh_Mr tw_vr (c b a) (c b a) + 2 * τ b a * Z2 bh_M fun a_1 b_1 => tw_R (fn_g s (min b a) (max b a)) a_1 b_1 * c b a a_1 b_1) - τ b a ^ 2 * tw_ga (fn_g s (min b a) (max b a)))) ≤ …
  rw [Z2_cg (n := n) (g := fun p q => 4*(Q2 bh_Mr tw_vr (c p q) (c p q)+2*t*(Z2 bh_M fun a b => tw_R (fn_g s p q) a b*c p q a b)-t^2*tw_ga (fn_g s p q))) fun p q k _ => by
    --> p q : ℕ;  k : p < q;  x✝ : q < n  ⊢ (long)
    have e : (Z2 bh_M fun a b => tw_R (fn_g s p q) a b*c q p a b) = -1*Z2 bh_M fun a b => tw_R (fn_g s p q) a b*c p q a b := by
      rw [← Z2_mul]; /-> ⊢ … = Z2 bh_M fun a b => -1 * (tw_R (fn_g s p q) a b * c p q a b) -/ exact Z2_cg fun a b _ _ => by rw [h.s1 p q]; /-> a b : ℕ;  x✝¹ : a < b;  x✝ : b < bh_M  ⊢ tw_R (fn_g s p q) a b * -c p q a b = -1 * (tw_R (fn_g s p q) a b * c p q a b) -/ ring
    simp only [τ, if_pos k, if_neg k.asymm, min_eq_left k.le, min_eq_right k.le, max_eq_left k.le, max_eq_right k.le]
    --> ⊢ 2 * ((Q2 bh_Mr tw_vr (c p q) (c p q) + 2 * t * Z2 bh_M fun a b => tw_R (fn_g s p q) a b * c p q a b) - t ^ 2 * tw_ga (fn_g s p q)) + 2 * ((Q2 bh_Mr tw_vr (c q p) (c q p) + 2 * -t * Z2 bh_M fun a b => tw_R (fn_g s p q) a b * c q p a b) - (-t) ^ 2 * tw_ga (fn_g s p q)) = 4 * ((Q2 bh_Mr tw_vr (c p q) (c p q) + 2 * t * Z2 bh_M fun a b => tw_R (fn_g s p q) a b * c p q a b) - t ^ 2 * tw_ga (fn_g s p q))
    rw [e, Q2_ng (h.s1 p q)]; ring] at l
  --> l : (Z2 n fun p q => 4 * ((Q2 bh_Mr tw_vr (c p q) (c p q) + 2 * t * Z2 bh_M fun a b => tw_R (fn_g s p q) a b * c p q a b) - t ^ 2 * tw_ga (fn_g s p q))) ≤ …
  rw [Z2_mul, Z2_sub, Z2_add, Z2_mul, Z2_mul] at l
  --> l : 4 * (((Z2 n fun p q => Q2 bh_Mr tw_vr (c p q) (c p q)) + 2 * t * Z2 n fun p q => …) - t ^ 2 * Z2 n fun p q => tw_ga (fn_g s p q)) ≤ …
  rw [one4_eq h, ip4_eq h]
  --> ⊢ 0 ≤ 4 * (6 * Z3 n fun p q r => quad bh_M bh_k (c p q r)) + … + ro_c 0 * (24 * Z4 n fun i j m l => c i j m l * c i j m l)
  unfold HH at f
  --> f : 0 ≤ ((((Z2 n fun p q => Q2 bh_Mr tw_vr (c p q) (c p q)) + Z3 n fun x y z => quad bh_M bh_k (c x y z)) + ro_c 0 * Z4 n fun i j m l => c i j m l * c i j m l) + …) - …
  linarith
end
end BH
end

-- Module Low
def Low.Facts : Prop :=
  (Numerics.«lw_bot» < (((((4 : ℝ) * (-(∑ «a» ∈ Finset.range (3 : ℕ), (Numerics.«lo_ph» «a»)))) + ((((4 : ℝ) / (Real.sqrt (7.4117 : ℝ))) + ((4 : ℝ) / (Real.sqrt (2.257408 : ℝ)))) + ((1 : ℝ) / (Real.sqrt (9.580724 : ℝ))))) - (Numerics.«ro_c» (0 : ℕ))))) ∧
  True
section
namespace BH
open Finset QM Real
open Numerics (bh_M bh_k lz_a lz_t lo_ph ro_c lw_bot bh_sg bh_par lb_eo)
noncomputable section
theorem the_setup (B : Bas.Facts) (O : One.Facts) (L : Lor.Facts) :
    Setup bh_M 8 orb bh_k (-(∑ a ∈ range 3, lo_ph a)) lz_a lz_t where
  tr a := TS_tr _
  gram x := by
    --> ⊢ quad bh_M (fun a b => ∫ (y : Space), orb a y * orb b y) x ≤ ∑ a ∈ range bh_M, x a ^ 2
    have : (fun a b => ∫ y, orb a y * orb b y) = lb_eo 0 := by
      funext a b; rw [← eo_eq, OB0]; /-> a b : ℕ  ⊢ ∫ (y : Space), orb a y * orb b y = ∫ (x : Space), ↑(cf 0 a) x * ↑(cf 0 b) x -/ rfl
    rw [this]; /-> ⊢ quad bh_M (lb_eo 0) x ≤ ∑ a ∈ range bh_M, x a ^ 2 -/ exact orb_gram B x
  big := by unfold bh_M; /-> ⊢ 5 ≤ 1118 -/ norm_num
  ev a ha x := by rw [orb_mir, B.1.1 a ha]; /-> ⊢ bh_sg 0 * orb a x = orb a x -/ simp [bh_sg]
  od x := by rw [orb_mir, B.1.2]; /-> ⊢ bh_sg 1 * orb 4 x = -orb 4 x -/ simp [bh_sg]
  one u hu := one_body O u hu
  pos j hj := lor_pos L j hj
  lor r hr := lor_le L r hr
theorem lower (T : TF) (O : One.Facts) (R : Rough.Facts) (H : Fine.Facts) (K : Low.Facts)
    (hn : nuclearRepulsion nuclei = 4 / √7.4117 + 4 / √2.257408 + 1 / √9.580724) :
    lw_bot ≤ (molecule 4 4 nuclei).groundEnergy := by
  have h := reduce (E := 4 * (-(∑ a ∈ range 3, lo_ph a)) + nuclearRepulsion nuclei - ro_c 0) (the_setup T.b O T.l)
    (by rw [sub_sub_cancel]; /-> ⊢ Finite4 bh_M 8 bh_k lz_a (fun j => sOf bh_M orb (lz_t j)) (ro_c 0) -/ exact finite4 T R H)
  --> h : AtLeast (molecule 4 4 nuclei) (4 * -∑ a ∈ range 3, lo_ph a + nuclearRepulsion nuclei - ro_c 0)
  have h2 := ((regular_molecule 4 4 nuclei).le_groundEnergy_iff).2 h
  --> h2 : 4 * -∑ a ∈ range 3, lo_ph a + nuclearRepulsion nuclei - ro_c 0 ≤ (molecule 4 4 nuclei).groundEnergy
  refine le_trans ?_ h2
  --> ⊢ lw_bot ≤ 4 * -∑ a ∈ range 3, lo_ph a + nuclearRepulsion nuclei - ro_c 0
  rw [hn]; /-> ⊢ lw_bot ≤ 4 * -∑ a ∈ range 3, lo_ph a + (4 / √7.4117 + 4 / √2.257408 + 1 / √9.580724) - ro_c 0 -/ exact K.1.le
end
end BH
end

-- Module Up
def Up.Facts : Prop :=
  (Numerics.psd Numerics.«ub_M» fun «a» «b» : ℕ => ((if («a» = «b») then ((1 : ℝ)) else ((0 : ℝ))) - (Numerics.«ub_G» «a» «b»))) ∧
  (Numerics.psd Numerics.«ub_M» fun «a» «b» : ℕ => ((Numerics.«ub_G» «a» «b») - (if («a» = «b») then Numerics.«ub_d» else ((0 : ℝ))))) ∧
  (Numerics.psd Numerics.«ub_N» fun «u» «v» : ℕ => (Numerics.«ub_h» «u» «v»)) ∧
  True
section
namespace UB
open Finset QM Real
open Numerics (ub_N ub_M ub_m ub_k ub_al ub_X ub_Y ub_Z ub_o ub_S ub_h ub_t ub_px ub_py ub_pz ub_ff ub_K ub_C ub_pr ub_raw ub_c2 ub_c3 ub_c ub_U ub_w ub_wt ub_W0 ub_W1 ub_W ub_w2 ub_in ub_row ub_E ub_n bh_sg nu_z nu_x)
open BH (Mat Ten Anti ip4 Z2 Z4 sg sg_trial opf opf_sg opf_comm nuC prim_mir Z2_cg Z4_cg Z2_mul Z2_add Z2_sub Z2_sum Z1_cut sh11 ip4_eq)
noncomputable section
theorem mm (u : ℕ) : ub_m (ub_m u) = u := by unfold ub_m; /-> ⊢ (if (if u < 72 then u else if u % 2 = 0 then u + 1 else u - 1) < 72 then if u < 72 then u else if u % 2 = 0 then u + 1 else u - 1 else if (if u < 72 then u else if u % 2 = 0 then u + 1 else u - 1) % 2 = 0 then (if u < 72 then u else if u % 2 = 0 then u + 1 else u - 1) + 1 else (if u < 72 then u else if u % 2 = 0 then u + 1 else u - 1) - 1) = u -/ split_ifs <;> omega
theorem m_lt {u : ℕ} (h : u < ub_N) : ub_m u < ub_N := by unfold ub_m ub_N at *; /-> h : u < 156  ⊢ (if u < 72 then u else if u % 2 = 0 then u + 1 else u - 1) < 156 -/ split_ifs <;> omega
theorem km (u : ℕ) : ub_k (ub_m u) = ub_k u := by simp only [ub_k, mm, add_comm]
theorem al_pos (u : ℕ) : 0 < ub_al u := exp_pos _
theorem alm (u : ℕ) : ub_al (ub_m u) = ub_al u := by simp only [ub_al, km]
theorem Xm (u : ℕ) : ub_X (ub_m u) = ub_X u := by simp only [ub_X, km]
theorem Ym (u : ℕ) : ub_Y (ub_m u) = ub_Y u := by simp only [ub_Y, km]
theorem Zm (u : ℕ) : ub_Z (ub_m u) = -ub_Z u := by simp only [ub_Z, mm, neg_sub]
def ctr (u : ℕ) : Space := !₂[ub_X u, ub_Y u, ub_Z u]
def ao (u : ℕ) : Space → ℝ := sg (ub_al u) (ctr u)
theorem ao_tr (u : ℕ) : Trial (ao u) := sg_trial (al_pos u) _
theorem o_eq (o a u v : ℕ) : opf o (nuC a) (ao u) (ao v) = ub_o o a u v := opf_sg (al_pos u) (al_pos v) (ctr u) (ctr v) (nuC a) rfl o
theorem o_sy (o a u v : ℕ) : ub_o o a u v = ub_o o a v u := by rw [← o_eq, ← o_eq, opf_comm _ _ (ao_tr u) (ao_tr v)]
theorem o_m {o : ℕ} (h : o ≠ 4) (a u v : ℕ) : ub_o o a (ub_m u) (ub_m v) = ub_o o a u v := by
  simp only [ub_o, alm, Xm, Ym, Zm]; /-> ⊢ Numerics.bh_prim o (nu_x a 0) (nu_x a 1) (ub_al u) (ub_X u) (ub_Y u) (-ub_Z u) (ub_al v) (ub_X v) (ub_Y v) (-ub_Z v) = Numerics.bh_prim o (nu_x a 0) (nu_x a 1) (ub_al u) (ub_X u) (ub_Y u) (ub_Z u) (ub_al v) (ub_X v) (ub_Y v) (ub_Z v) -/ rw [prim_mir, if_neg h, one_mul, neg_neg]
theorem S_sy (u v : ℕ) : ub_S u v = ub_S v u := o_sy ..
theorem h_sy (u v : ℕ) : ub_h u v = ub_h v u := by simp only [ub_h, S_sy u v, o_sy _ _ u v]
theorem K_ul (u l v s : ℕ) : ub_K l u v s = ub_K u l v s := by
  simp only [ub_K, S_sy l u, h_sy l u, ub_ff, ub_t, ub_px, ub_py, ub_pz, add_comm (ub_al l) (ub_al u), add_comm (ub_al l * _) (ub_al u * _)]
theorem K_pr (u l v s : ℕ) : ub_K v s u l = ub_K u l v s := by
  have : ub_ff v s u l = ub_ff u l v s := by unfold ub_ff; /-> ⊢ Numerics.ub_f ((ub_px v s - ub_px u l) ^ 2 + (ub_py v s - ub_py u l) ^ 2 + (ub_pz v s - ub_pz u l) ^ 2) (ub_t v s + ub_t u l) = Numerics.ub_f ((ub_px u l - ub_px v s) ^ 2 + (ub_py u l - ub_py v s) ^ 2 + (ub_pz u l - ub_pz v s) ^ 2) (ub_t u l + ub_t v s) -/ congr 1 <;> ring
  simp only [ub_K, this]; /-> ⊢ ub_S v s * (ub_S u l * ub_ff u l v s + ub_h u l) + ub_h v s * ub_S u l = ub_S u l * (ub_S v s * ub_ff u l v s + ub_h v s) + ub_h u l * ub_S v s -/ ring
theorem K_vs (u l v s : ℕ) : ub_K u l s v = ub_K u l v s := by rw [K_pr, K_ul, K_pr]
theorem K_m (u l v s : ℕ) : ub_K (ub_m u) (ub_m l) (ub_m v) (ub_m s) = ub_K u l v s := by
  have : ub_ff (ub_m u) (ub_m l) (ub_m v) (ub_m s) = ub_ff u l v s := by
    simp only [ub_ff, ub_t, ub_px, ub_py, ub_pz, alm, Xm, Ym, Zm]; congr 2; /-> ⊢ ((ub_al u * -ub_Z u + ub_al l * -ub_Z l) / (ub_al u + ub_al l) - (ub_al v * -ub_Z v + ub_al s * -ub_Z s) / (ub_al v + ub_al s)) ^ 2 = ((ub_al u * ub_Z u + ub_al l * ub_Z l) / (ub_al u + ub_al l) - (ub_al v * ub_Z v + ub_al s * ub_Z s) / (ub_al v + ub_al s)) ^ 2 -/ ring
  simp only [ub_K, this, ub_h, ub_S, o_m (o := 0) (by decide), o_m (o := 5) (by decide), o_m (o := 7) (by decide)]
theorem c_anti : Anti ub_c := by
  refine ⟨?_, ?_, ?_⟩ <;> intros <;> simp only [ub_c, ub_c3, ub_c2] <;> ring
theorem r_z {i j p q : ℕ} (h : 4 ≤ i ∨ 4 ≤ j) : ub_raw i j p q = 0 := by rw [ub_raw, if_neg (by omega)]; try simp
theorem r_o {i j p q : ℕ} (h : ¬(i < j ∧ j < p ∧ p < q)) : ub_raw i j p q = 0 := by rw [ub_raw, if_neg (by omega)]; try simp
theorem r_p {i j p q : ℕ} (h : (ub_pr i + ub_pr j + ub_pr p + ub_pr q) % 2 = 1) : ub_raw i j p q = 0 := by rw [ub_raw, if_neg (by omega)]; try simp
theorem c_z1 {a b p q : ℕ} (h1 : 4 ≤ b) (h2 : 4 ≤ q) (h3 : 4 ≤ a ∨ 4 ≤ p) : ub_c a b p q = 0 := by
  simp (disch := omega) only [ub_c, ub_c3, ub_c2, r_z]; simp
theorem c_p {a b p q : ℕ} (h : (ub_pr a + ub_pr b + ub_pr p + ub_pr q) % 2 = 1) : ub_c a b p q = 0 := by
  simp (disch := omega) only [ub_c, ub_c3, ub_c2, r_p]; simp
theorem n_eq : ip4 ub_M ub_c ub_c = 24 * ub_n := by
  rw [ip4_eq c_anti, show ub_n = Z4 ub_M fun a b p q => ub_raw a b p q * ub_raw a b p q from by simp only [ub_n, Z4, BH.Z3, Z2]]
  --> ⊢ (24 * Z4 ub_M fun i j m l => ub_c i j m l * ub_c i j m l) = 24 * Z4 ub_M fun a b p q => ub_raw a b p q * ub_raw a b p q
  refine congrArg _ (Z4_cg fun a b p q _ _ _ _ => ?_)
  --> a b p q : ℕ;  x✝³ : a < b;  x✝² : b < p;  x✝¹ : p < q;  x✝ : q < ub_M
  --> ⊢ ub_c a b p q * ub_c a b p q = ub_raw a b p q * ub_raw a b p q
  simp (disch := omega) only [ub_c, ub_c3, ub_c2, r_o]; /-> ⊢ (ub_raw a b p q - 0 - (0 - 0) + (0 - 0) - (0 - 0 - (0 - 0) + (0 - 0)) + (0 - 0 - (0 - 0) + (0 - 0)) - (0 - 0 - (0 - 0) + (0 - 0))) * (ub_raw a b p q - 0 - (0 - 0) + (0 - 0) - (0 - 0 - (0 - 0) + (0 - 0)) + (0 - 0 - (0 - 0) + (0 - 0)) - (0 - 0 - (0 - 0) + (0 - 0))) = ub_raw a b p q * ub_raw a b p q -/ simp
def sn (a : ℕ) : ℝ := bh_sg (ub_pr a % 2)
theorem sn_sq (a : ℕ) : sn a * sn a = 1 := by unfold sn bh_sg; /-> ⊢ ((if ub_pr a % 2 = 0 then 1 else -1) * if ub_pr a % 2 = 0 then 1 else -1) = 1 -/ split_ifs <;> simp
theorem C_m (a u : ℕ) : ub_C a (ub_m u) = sn a * ub_C a u := by
  have := sn_sq a
  --> this : sn a * sn a = 1
  simp only [ub_C, mm, sn] at *; rw [mul_add, ← mul_assoc, this]; /-> this : bh_sg (ub_pr a % 2) * bh_sg (ub_pr a % 2) = 1  ⊢ Numerics.ub_cr a (ub_m u) + bh_sg (ub_pr a % 2) * Numerics.ub_cr a u = bh_sg (ub_pr a % 2) * Numerics.ub_cr a u + 1 * Numerics.ub_cr a (ub_m u) -/ ring
theorem c_sn (a b p q : ℕ) : ub_c a b p q * (sn p * sn q) = ub_c a b p q * (sn a * sn b) := by
  by_cases h : (ub_pr a + ub_pr b + ub_pr p + ub_pr q) % 2 = 1
  --> h : (ub_pr a + ub_pr b + ub_pr p + ub_pr q) % 2 = 1
  · simp [c_p h]
  --> h : ¬(ub_pr a + ub_pr b + ub_pr p + ub_pr q) % 2 = 1
  · refine congrArg _ ?_; unfold sn bh_sg; /-> ⊢ ((if ub_pr p % 2 = 0 then 1 else -1) * if ub_pr q % 2 = 0 then 1 else -1) = (if ub_pr a % 2 = 0 then 1 else -1) * if ub_pr b % 2 = 0 then 1 else -1 -/ split_ifs <;> first | (exfalso; omega) | simp
theorem U_eq (a b u v : ℕ) : ub_U a b u v = ∑ p ∈ range ub_M, ub_C p u * ∑ q ∈ range ub_M, ub_c a b p q * ub_C q v := by
  simp only [ub_U, Numerics.ub_U1, Numerics.ub_ct]
theorem U_m (a b u v : ℕ) : ub_U a b (ub_m u) (ub_m v) = sn a * sn b * ub_U a b u v := by
  simp only [U_eq, mul_sum, C_m]
  --> ⊢ ∑ x ∈ range ub_M, ∑ i ∈ range ub_M, sn x * ub_C x u * (ub_c a b x i * (sn i * ub_C i v)) = ∑ x ∈ range ub_M, ∑ i ∈ range ub_M, sn a * sn b * (ub_C x u * (ub_c a b x i * ub_C i v))
  exact sum_congr rfl fun p _ => sum_congr rfl fun q _ => by linear_combination (ub_C p u * ub_C q v) * c_sn a b p q
theorem U_ab (a b u v : ℕ) : ub_U b a u v = -ub_U a b u v := by
  simp only [U_eq, c_anti.s1 a b, neg_mul, sum_neg_distrib, mul_neg]
theorem U_uv (a b u v : ℕ) : ub_U a b v u = -ub_U a b u v := by
  simp only [U_eq, mul_sum, ← sum_neg_distrib]; rw [sum_comm]
  --> ⊢ ∑ y ∈ range ub_M, ∑ x ∈ range ub_M, ub_C x v * (ub_c a b x y * ub_C y u) = ∑ x ∈ range ub_M, ∑ x_1 ∈ range ub_M, -(ub_C x u * (ub_c a b x x_1 * ub_C x_1 v))
  exact sum_congr rfl fun p _ => sum_congr rfl fun q _ => by rw [c_anti.s3 a b p q]; /-> p : ℕ;  x✝¹ : p ∈ range ub_M;  q : ℕ;  x✝ : q ∈ range ub_M  ⊢ ub_C q v * (-ub_c a b p q * ub_C p u) = -(ub_C p u * (ub_c a b p q * ub_C q v)) -/ ring
def Gs (u l v s : ℕ) : ℝ := Z2 ub_M fun a b => ub_U a b u v * ub_U a b l s + ub_U a b l v * ub_U a b u s
def wv (a b i v : ℕ) : ℝ := ∑ q ∈ range ub_M, ub_w a b i q * ub_C q v
theorem w_lo {b : ℕ} (h : b < 4) (a i q : ℕ) : ub_w a b i q = 0 := by rw [ub_w, if_neg (by omega)]; try simp
theorem w_hi {a b i q : ℕ} (h : 4 ≤ i ∨ 4 ≤ a ∧ 4 ≤ q) : ub_w a b i q = 0 := by
  unfold ub_w; split_ifs with k
  --> k : 4 ≤ b ∧ i < q  ⊢ ub_c a b i q = 0
  · exact c_z1 k.1 (by omega) (by omega)
  --> k : ¬(4 ≤ b ∧ i < q)  ⊢ 0 = 0
  · simp
theorem cut4 {n : ℕ} (h : 4 ≤ n) {f : ℕ → ℝ} (k : ∀ a, 4 ≤ a → f a = 0) : ∑ a ∈ range 4, f a = ∑ a ∈ range n, f a :=
  sum_subset (range_subset_range.2 h) fun a _ ha => k a (by simpa using ha)
theorem M4 : 4 ≤ ub_M := by unfold ub_M; /-> ⊢ 4 ≤ 156 -/ omega
theorem W0_eq (i j q r : ℕ) : ub_W0 i j q r = Z2 ub_M fun a b => ub_w a b i q * ub_w a b j r := by
  unfold ub_W0 Z2; split_ifs with h
  --> h : q < 4 ∧ r < 4
  --> ⊢ ∑ b ∈ range ub_M, ∑ a ∈ range b, ub_w a b i q * ub_w a b j r = ∑ b ∈ range ub_M, ∑ a ∈ range b, (fun a b => ub_w a b i q * ub_w a b j r) a b
  · rfl
  --> h : ¬(q < 4 ∧ r < 4)
  --> ⊢ ∑ b ∈ range ub_M, ∑ a ∈ range 4, ub_wt i q b a * ub_wt j r b a = ∑ b ∈ range ub_M, ∑ a ∈ range b, (fun a b => ub_w a b i q * ub_w a b j r) a b
  · refine sum_congr rfl fun b _ => ?_
    --> b : ℕ;  x✝ : b ∈ range ub_M
    --> ⊢ ∑ a ∈ range 4, ub_wt i q b a * ub_wt j r b a = ∑ a ∈ range b, (fun a b => ub_w a b i q * ub_w a b j r) a b
    simp only [ub_wt]
    --> ⊢ ∑ a ∈ range 4, ub_w a b i q * ub_w a b j r = ∑ a ∈ range b, ub_w a b i q * ub_w a b j r
    rcases lt_or_ge b 4 with hb | hb
    --> hb : b < 4
    · simp [w_lo hb]
    --> hb : 4 ≤ b
    · refine cut4 hb fun a ha => ?_
      --> a : ℕ;  ha : 4 ≤ a  ⊢ ub_w a b i q * ub_w a b j r = 0
      rcases lt_or_ge q 4 with hq | hq
      --> hq : q < 4
      · rw [w_hi (q := r) (by omega), mul_zero]
      --> hq : 4 ≤ q
      · rw [w_hi (q := q) (by omega), zero_mul]
theorem W_eq (v s i j : ℕ) : ub_W v s i j = Z2 ub_M fun a b => wv a b i v * wv a b j s := by
  simp only [ub_W, ub_W1, W0_eq, ← Z2_mul, ← Z2_sum]
  --> ⊢ (Z2 ub_M fun a b => ∑ i_1 ∈ range ub_M, ub_C i_1 v * ∑ i_2 ∈ range ub_M, ub_C i_2 s * (ub_w a b i i_1 * ub_w a b j i_2)) = …
  refine Z2_cg fun a b _ _ => ?_
  --> a b : ℕ;  x✝¹ : a < b;  x✝ : b < ub_M  ⊢ … = wv a b i v * wv a b j s
  rw [wv, wv, sum_mul_sum]; simp only [mul_sum]
  --> ⊢ ∑ x ∈ range ub_M, ∑ i_1 ∈ range ub_M, ub_C x v * (ub_C i_1 s * (ub_w a b i x * ub_w a b j i_1)) = ∑ i_1 ∈ range ub_M, ∑ j_1 ∈ range ub_M, ub_w a b i i_1 * ub_C i_1 v * (ub_w a b j j_1 * ub_C j_1 s)
  exact sum_congr rfl fun p _ => sum_congr rfl fun q _ => by ring
def Vv (a b u v : ℕ) : ℝ := ∑ i ∈ range 4, ub_C i u * wv a b i v - ∑ i ∈ range 4, ub_C i v * wv a b i u
theorem V_eq {b : ℕ} (h : 4 ≤ b) (a u v : ℕ) : Vv a b u v = ub_U a b u v := by
  have k : ∀ u v, ∑ i ∈ range 4, ub_C i u * wv a b i v = ∑ i ∈ range ub_M, ub_C i u * wv a b i v := fun u v =>
    cut4 M4 fun i hi => by simp only [wv, w_hi (.inl hi), zero_mul, sum_const_zero, mul_zero]
  rw [Vv, k, k, U_eq]; simp only [wv, mul_sum]
  --> ⊢ ∑ i ∈ range ub_M, ∑ i_1 ∈ range ub_M, ub_C i u * (ub_w a b i i_1 * ub_C i_1 v) - ∑ i ∈ range ub_M, ∑ i_1 ∈ range ub_M, ub_C i v * (ub_w a b i i_1 * ub_C i_1 u) = ∑ x ∈ range ub_M, ∑ i ∈ range ub_M, ub_C x u * (ub_c a b x i * ub_C i v)
  rw [sum_comm (f := fun i q => ub_C i v * _)]; simp only [← sum_sub_distrib]
  --> ⊢ ∑ x ∈ range ub_M, ∑ x_1 ∈ range ub_M, (ub_C x u * (ub_w a b x x_1 * ub_C x_1 v) - ub_C x_1 v * (ub_w a b x_1 x * ub_C x u)) = …
  refine sum_congr rfl fun p _ => sum_congr rfl fun q _ => ?_
  --> p : ℕ;  x✝¹ : p ∈ range ub_M;  q : ℕ;  x✝ : q ∈ range ub_M
  --> ⊢ ub_C p u * (ub_w a b p q * ub_C q v) - ub_C q v * (ub_w a b q p * ub_C p u) = ub_C p u * (ub_c a b p q * ub_C q v)
  have e := c_anti.s3 a b p q
  --> e : ub_c a b q p = -ub_c a b p q
  have : ub_c a b p q = ub_w a b p q - ub_w a b q p := by
    unfold ub_w
    --> ⊢ ub_c a b p q = (if 4 ≤ b ∧ p < q then ub_c a b p q else 0) - if 4 ≤ b ∧ q < p then ub_c a b q p else 0
    rcases lt_trichotomy p q with k | rfl | k
    --> k : p < q
    · simp [h, k, k.not_gt]
    --> e : ub_c a b p p = -ub_c a b p p
    --> ⊢ ub_c a b p p = (if 4 ≤ b ∧ p < p then ub_c a b p p else 0) - if 4 ≤ b ∧ p < p then ub_c a b p p else 0
    · simp; /-> ⊢ ub_c a b p p = 0 -/ linarith
    --> k : q < p
    · simp [h, k, k.not_gt, e]
  rw [this]; /-> ⊢ … = ub_C p u * ((ub_w a b p q - ub_w a b q p) * ub_C q v) -/ ring
theorem Gs_eq (u l v s : ℕ) : Z2 4 (fun a b => ub_U a b u v * ub_U a b l s) + Z2 4 (fun a b => ub_U a b l v * ub_U a b u s) +
    (∑ i ∈ range 4, ∑ j ∈ range 4, (ub_C i u * ub_C j l + ub_C i l * ub_C j u) * ub_W v s i j -
      ∑ j ∈ range 4, ub_C j s * ∑ i ∈ range 4, (ub_C i u * ub_W v l i j + ub_C i l * ub_W v u i j) +
      ∑ i ∈ range 4, ub_C i v * ∑ j ∈ range 4, (ub_C j s * (ub_W u l i j + ub_W l u i j) - ub_C j l * ub_W u s i j - ub_C j u * ub_W l s i j)) = Gs u l v s := by
  have : Gs u l v s = Z2 4 (fun a b => ub_U a b u v * ub_U a b l s + ub_U a b l v * ub_U a b u s) +
      Z2 ub_M fun a b => Vv a b u v * Vv a b l s + Vv a b l v * Vv a b u s := by
    simp only [Gs, Z2]
    --> ⊢ ∑ x ∈ range ub_M, ∑ x_1 ∈ range x, (ub_U x_1 x u v * ub_U x_1 x l s + ub_U x_1 x l v * ub_U x_1 x u s) = ∑ x ∈ range 4, ∑ x_1 ∈ range x, (ub_U x_1 x u v * ub_U x_1 x l s + ub_U x_1 x l v * ub_U x_1 x u s) + ∑ x ∈ range ub_M, ∑ x_1 ∈ range x, (Vv x_1 x u v * Vv x_1 x l s + Vv x_1 x l v * Vv x_1 x u s)
    rw [← sum_range_add_sum_Ico _ M4, ← sum_range_add_sum_Ico _ M4, add_right_inj,
      sum_eq_zero (s := range 4) fun b hb => by simp only [Vv, wv, w_lo (mem_range.1 hb), zero_mul, sum_const_zero, mul_zero, sub_zero, add_zero], zero_add]
    --> ⊢ ∑ k ∈ Ico 4 ub_M, ∑ x ∈ range k, (ub_U x k u v * ub_U x k l s + ub_U x k l v * ub_U x k u s) = ∑ k ∈ Ico 4 ub_M, ∑ x ∈ range k, (Vv x k u v * Vv x k l s + Vv x k l v * Vv x k u s)
    exact sum_congr rfl fun b hb => by simp only [V_eq (mem_Ico.1 hb).1]
  rw [this, ← Z2_add, add_right_inj]
  --> ⊢ … + … = Z2 ub_M fun a b => Vv a b u v * Vv a b l s + Vv a b l v * Vv a b u s
  simp only [W_eq, ← Z2_mul, ← Z2_sum, ← Z2_add, ← Z2_sub]
  refine Z2_cg fun a b _ _ => ?_
  --> a b : ℕ;  x✝¹ : a < b;  x✝ : b < ub_M  ⊢ (long)
  simp only [Vv, sum_range_succ, sum_range_zero]; ring
def wg (a b : ℕ) : ℝ := if a < b then 0 else ub_w2 a b
theorem wg_add (a b : ℕ) : wg b a = 2 - wg a b := by
  unfold wg ub_w2; /-> ⊢ (if b < a then 0 else if b = a then 1 else 2) = 2 - if a < b then 0 else if a = b then 1 else 2 -/ split_ifs <;> first | (exfalso; omega) | norm_num
def S4 (F : Ten) : ℝ := ∑ u ∈ range ub_N, ∑ l ∈ range ub_N, ∑ v ∈ range ub_N, ∑ s ∈ range ub_N, F u l v s
theorem sw22 (t s : Finset ℕ) (F : Ten) :
    ∑ a ∈ t, ∑ b ∈ t, ∑ i ∈ s, ∑ j ∈ s, F a b i j = ∑ i ∈ s, ∑ j ∈ s, ∑ a ∈ t, ∑ b ∈ t, F a b i j := by
  simpa only [sum_product] using sum_comm (s := t ×ˢ t) (t := s ×ˢ s) (f := fun a i => F a.1 a.2 i.1 i.2)
theorem S4_ul (F : Ten) : S4 F = S4 fun u l v s => F l u v s := sum_comm
theorem S4_vs (F : Ten) : S4 F = S4 fun u l v s => F u l s v := sum_congr rfl fun _ _ => sum_congr rfl fun _ _ => sum_comm
theorem S4_pr (F : Ten) : S4 F = S4 fun u l v s => F v s u l := sw22 _ _ _
theorem sum_m {f g : ℕ → ℝ} (h : ∀ u, f (ub_m u) = g u) : ∑ u ∈ range ub_N, f u = ∑ u ∈ range ub_N, g u :=
  sum_nbij' ub_m ub_m (fun _ h => mem_range.2 (m_lt (mem_range.1 h))) (fun _ h => mem_range.2 (m_lt (mem_range.1 h))) (fun u _ => mm u) (fun u _ => mm u)
    fun u _ => by rw [← h, mm]
theorem S4_m (F : Ten) : S4 F = S4 fun u l v s => F (ub_m u) (ub_m l) (ub_m v) (ub_m s) :=
  sum_m fun _ => sum_m fun _ => sum_m fun _ => sum_m fun _ => rfl
theorem halve {A B : Ten} (F : Ten) (h1 : S4 A = S4 B) (h2 : ∀ u l v s, A u l v s + B u l v s = 2 * F u l v s) : S4 A = S4 F := by
  have : S4 A + S4 B = 2 * S4 F := by simp only [S4, ← sum_add_distrib, h2, mul_sum]
  linarith
theorem unw (T : Ten) (h1 : ∀ u l v s, T l u v s = T u l v s) (h2 : ∀ u l v s, T v s u l = T u l v s)
    (h3 : ∀ u l v s, T (ub_m u) (ub_m l) (ub_m v) (ub_m s) = T u l v s) :
    (S4 fun u l v s => wg (ub_m u) u * (wg (ub_k u) (ub_k l) * (wg (ub_k u) (ub_k v) * (wg (ub_k v) (ub_k s) * T u l v s)))) = S4 T := by
  refine (halve (fun u l v s => wg (ub_k u) (ub_k l) * (wg (ub_k u) (ub_k v) * (wg (ub_k v) (ub_k s) * T u l v s))) (S4_m _) fun u l v s => ?_).trans <|
    (halve (fun u l v s => wg (ub_k u) (ub_k l) * (wg (ub_k v) (ub_k s) * T u l v s)) (S4_pr _) fun u l v s => ?_).trans <|
    (halve (fun u l v s => wg (ub_k u) (ub_k l) * T u l v s) (S4_vs _) fun u l v s => ?_).trans <| halve T (S4_ul _) fun u l v s => ?_
  --> u l v s : ℕ
  --> ⊢ … + wg (ub_m (ub_m u)) (ub_m u) * (wg (ub_k (ub_m u)) (ub_k (ub_m l)) * (wg (ub_k (ub_m u)) (ub_k (ub_m v)) * (wg (ub_k (ub_m v)) (ub_k (ub_m s)) * T (ub_m u) (ub_m l) (ub_m v) (ub_m s)))) = 2 * (wg (ub_k u) (ub_k l) * (wg (ub_k u) (ub_k v) * (wg (ub_k v) (ub_k s) * T u l v s)))
  · simp only [km, mm, h3]; rw [wg_add u]; /-> ⊢ (2 - wg u (ub_m u)) * … + wg u (ub_m u) * … = 2 * (wg (ub_k u) (ub_k l) * (wg (ub_k u) (ub_k v) * (wg (ub_k v) (ub_k s) * T u l v s))) -/ ring
  --> u l v s : ℕ
  --> ⊢ wg (ub_k u) (ub_k l) * … + wg (ub_k v) (ub_k s) * (wg (ub_k v) (ub_k u) * (wg (ub_k u) (ub_k l) * T v s u l)) = 2 * (wg (ub_k u) (ub_k l) * (wg (ub_k v) (ub_k s) * T u l v s))
  · rw [h2 u l v s, wg_add (ub_k u) (ub_k v)]; /-> ⊢ … + wg (ub_k v) (ub_k s) * ((2 - wg (ub_k u) (ub_k v)) * (wg (ub_k u) (ub_k l) * T u l v s)) = … -/ ring
  --> u l v s : ℕ
  --> ⊢ wg (ub_k u) (ub_k l) * (wg (ub_k v) (ub_k s) * T u l v s) + wg (ub_k u) (ub_k l) * (wg (ub_k s) (ub_k v) * T u l s v) = 2 * (wg (ub_k u) (ub_k l) * T u l v s)
  · rw [h2 s v u l, h1 v s u l, h2 u l v s, wg_add (ub_k v) (ub_k s)]; /-> ⊢ … + wg (ub_k u) (ub_k l) * ((2 - wg (ub_k v) (ub_k s)) * T u l v s) = … -/ ring
  --> u l v s : ℕ  ⊢ wg (ub_k u) (ub_k l) * T u l v s + wg (ub_k l) (ub_k u) * T l u v s = 2 * T u l v s
  · rw [h1 u l v s, wg_add (ub_k u) (ub_k l)]; /-> ⊢ wg (ub_k u) (ub_k l) * T u l v s + (2 - wg (ub_k u) (ub_k l)) * T u l v s = 2 * T u l v s -/ ring
theorem wg_ite (a b : ℕ) (x : ℝ) : (if a < b then 0 else ub_w2 a b * x) = wg a b * x := by simp [wg]
theorem in_eq (u l : ℕ) : ub_in u l = ∑ v ∈ range ub_N, wg (ub_k u) (ub_k v) * ∑ s ∈ range ub_N, wg (ub_k v) (ub_k s) * (ub_K u l v s * Gs u l v s) := by
  simp only [ub_in, Nat.cast_zero, wg_ite, ← Gs_eq, Z2]
theorem E_eq : ub_E = ∑ a ∈ range ub_M, ∑ b ∈ range ub_M, ∑ u ∈ range ub_N, ∑ v ∈ range ub_N, ∑ l ∈ range ub_N, ∑ s ∈ range ub_N,
    ub_U a b u v * ub_K u l v s * ub_U a b l s := by
  have h1 : ub_E = S4 fun u l v s => ub_K u l v s * Gs u l v s := by
    rw [← unw]
    --> ⊢ ub_E = S4 fun u l v s => wg (ub_m u) u * (wg (ub_k u) (ub_k l) * (wg (ub_k u) (ub_k v) * (wg (ub_k v) (ub_k s) * (ub_K u l v s * Gs u l v s))))
    · simp only [ub_E, ub_row, Nat.cast_zero, wg_ite]; /-> ⊢ ∑ x ∈ range ub_N, ∑ l ∈ range ub_N, wg (ub_m x) x * (wg (ub_k x) (ub_k l) * ub_in x l) = … -/ simp only [in_eq, S4, mul_sum]
    --> ⊢ ∀ (u l v s : ℕ), ub_K l u v s * Gs l u v s = ub_K u l v s * Gs u l v s
    · intro u l v s; rw [K_ul]; /-> u l v s : ℕ  ⊢ ub_K u l v s * Gs l u v s = ub_K u l v s * Gs u l v s -/ exact congrArg _ (Z2_cg fun a b _ _ => by ring)
    --> ⊢ ∀ (u l v s : ℕ), ub_K v s u l * Gs v s u l = ub_K u l v s * Gs u l v s
    · intro u l v s; rw [K_pr]
      --> u l v s : ℕ  ⊢ ub_K u l v s * Gs v s u l = ub_K u l v s * Gs u l v s
      exact congrArg _ (Z2_cg fun a b _ _ => by rw [U_uv a b u v, U_uv a b l s, U_uv a b u s, U_uv a b l v]; /-> a b : ℕ;  x✝¹ : a < b;  x✝ : b < ub_M  ⊢ -ub_U a b u v * -ub_U a b l s + -ub_U a b u s * -ub_U a b l v = ub_U a b u v * ub_U a b l s + ub_U a b l v * ub_U a b u s -/ ring)
    --> ⊢ ∀ (u l v s : ℕ), ub_K (ub_m u) (ub_m l) (ub_m v) (ub_m s) * Gs (ub_m u) (ub_m l) (ub_m v) (ub_m s) = ub_K u l v s * Gs u l v s
    · intro u l v s; rw [K_m]
      --> u l v s : ℕ  ⊢ ub_K u l v s * Gs (ub_m u) (ub_m l) (ub_m v) (ub_m s) = ub_K u l v s * Gs u l v s
      refine congrArg _ (Z2_cg fun a b _ _ => ?_)
      --> a b : ℕ;  x✝¹ : a < b;  x✝ : b < ub_M
      --> ⊢ ub_U a b (ub_m u) (ub_m v) * ub_U a b (ub_m l) (ub_m s) + ub_U a b (ub_m l) (ub_m v) * ub_U a b (ub_m u) (ub_m s) = ub_U a b u v * ub_U a b l s + ub_U a b l v * ub_U a b u s
      have : sn a * sn a * (sn b * sn b) = 1 := by simp only [sn_sq, mul_one]
      simp only [U_m]; /-> ⊢ sn a * sn b * ub_U a b u v * (sn a * sn b * ub_U a b l s) + sn a * sn b * ub_U a b l v * (sn a * sn b * ub_U a b u s) = … -/ linear_combination (ub_U a b u v * ub_U a b l s + ub_U a b l v * ub_U a b u s) * this
  have h2 : ∀ u l v s, ∑ a ∈ range ub_M, ∑ b ∈ range ub_M, ub_U a b u v * ub_K u l v s * ub_U a b l s =
      2 * ub_K u l v s * Z2 ub_M fun a b => ub_U a b u v * ub_U a b l s := fun u l v s => by
    --> u l v s : ℕ
    --> ⊢ ∑ a ∈ range ub_M, ∑ b ∈ range ub_M, … = 2 * ub_K u l v s * Z2 ub_M fun a b => ub_U a b u v * ub_U a b l s
    rw [sh11 _ fun a => by rw [show ub_U a a u v = 0 by linarith [U_ab a a u v]]; ring, ← Z2_mul]
    --> ⊢ (Z2 ub_M fun a b => … + ub_U b a u v * ub_K u l v s * ub_U b a l s) = Z2 ub_M fun a b => 2 * ub_K u l v s * (ub_U a b u v * ub_U a b l s)
    exact Z2_cg fun a b _ _ => by rw [U_ab a b, U_ab a b]; /-> a b : ℕ;  x✝¹ : a < b;  x✝ : b < ub_M  ⊢ … + -ub_U a b u v * ub_K u l v s * -ub_U a b l s = … -/ ring
  have h3 := halve (A := fun u l v s => ∑ a ∈ range ub_M, ∑ b ∈ range ub_M, ub_U a b u v * ub_K u l v s * ub_U a b l s)
    (fun u l v s => ub_K u l v s * Gs u l v s) (S4_ul _) fun u l v s => by simp only [h2, Gs, Z2_add]; rw [K_ul u l]; /-> u l v s : ℕ  ⊢ ((2 * ub_K u l v s * Z2 ub_M fun a b => ub_U a b u v * ub_U a b l s) + 2 * ub_K u l v s * Z2 ub_M fun a b => ub_U a b l v * ub_U a b u s) = 2 * (ub_K u l v s * ((Z2 ub_M fun a b => ub_U a b u v * ub_U a b l s) + Z2 ub_M fun a b => ub_U a b l v * ub_U a b u s)) -/ ring
  --> h3 : (S4 fun u l v s => ∑ a ∈ range ub_M, ∑ b ∈ range ub_M, ub_U a b u v * ub_K u l v s * ub_U a b l s) = S4 fun u l v s => ub_K u l v s * Gs u l v s
  rw [h1, ← h3, sw22, S4]
  --> ⊢ ∑ u ∈ range ub_N, ∑ l ∈ range ub_N, ∑ v ∈ range ub_N, ∑ s ∈ range ub_N, ∑ a ∈ range ub_M, ∑ b ∈ range ub_M, … = ∑ i ∈ range ub_N, ∑ j ∈ range ub_N, ∑ a ∈ range ub_M, ∑ b ∈ range ub_M, ∑ l ∈ range ub_N, ∑ s ∈ range ub_N, ub_U a b i j * ub_K i l j s * ub_U a b l s
  refine sum_congr rfl fun u _ => ?_
  --> u : ℕ;  x✝ : u ∈ range ub_N
  --> ⊢ … = ∑ j ∈ range ub_N, ∑ a ∈ range ub_M, ∑ b ∈ range ub_M, ∑ l ∈ range ub_N, ∑ s ∈ range ub_N, ub_U a b u j * ub_K u l j s * ub_U a b l s
  rw [sum_comm]
  --> ⊢ ∑ y ∈ range ub_N, ∑ x ∈ range ub_N, ∑ s ∈ range ub_N, ∑ a ∈ range ub_M, ∑ b ∈ range ub_M, ub_U a b u y * ub_K u x y s * ub_U a b x s = …
  exact sum_congr rfl fun v _ => sw22 _ _ _
end
end UB
end

-- Module UGen
section
namespace UB
open Finset QM Real
open Numerics (psd)
open BH (HI vN vN_weight Mat Ten Anti ip4 ip)
noncomputable section
variable {ι : Type}
def Q (s : Finset ι) (A : ι → ι → ℝ) (x : ι → ℝ) : ℝ := ∑ i ∈ s, ∑ j ∈ s, x i * A i j * x j
def PS (s : Finset ι) (A : ι → ι → ℝ) : Prop := ∀ x, 0 ≤ Q s A x
def kn (A : Mat) (B : ι → ι → ℝ) (i j : ℕ × ι) : ℝ := A i.1 j.1 * B i.2 j.2
theorem Q_kn (n : ℕ) (s : Finset ι) (A : Mat) (B : ι → ι → ℝ) (x : ℕ × ι → ℝ) :
    Q (range n ×ˢ s) (kn A B) x = ∑ a ∈ range n, ∑ b ∈ range n, A a b * ∑ i ∈ s, ∑ j ∈ s, x (a, i) * B i j * x (b, j) := by
  simp only [Q, kn, sum_product, mul_sum]
  --> ⊢ ∑ x_1 ∈ range n, ∑ x_2 ∈ s, ∑ x_3 ∈ range n, ∑ x_4 ∈ s, x (x_1, x_2) * (A x_1 x_3 * B x_2 x_4) * x (x_3, x_4) = ∑ x_1 ∈ range n, ∑ x_2 ∈ range n, ∑ x_3 ∈ s, ∑ i ∈ s, A x_1 x_2 * (x (x_1, x_3) * B x_3 i * x (x_2, i))
  refine sum_congr rfl fun a _ => ?_
  --> a : ℕ;  x✝ : a ∈ range n
  --> ⊢ ∑ x_1 ∈ s, ∑ x_2 ∈ range n, ∑ x_3 ∈ s, x (a, x_1) * (A a x_2 * B x_1 x_3) * x (x_2, x_3) = ∑ x_1 ∈ range n, ∑ x_2 ∈ s, ∑ i ∈ s, A a x_1 * (x (a, x_2) * B x_2 i * x (x_1, i))
  rw [sum_comm]
  --> ⊢ ∑ y ∈ range n, ∑ x_1 ∈ s, ∑ x_2 ∈ s, x (a, x_1) * (A a y * B x_1 x_2) * x (y, x_2) = …
  exact sum_congr rfl fun b _ => sum_congr rfl fun i _ => sum_congr rfl fun j _ => by ring
theorem sw4 {κ : Type} (t : Finset κ) (s : Finset ι) (F : κ → κ → ι → ι → ℝ) :
    ∑ a ∈ t, ∑ b ∈ t, ∑ i ∈ s, ∑ j ∈ s, F a b i j = ∑ i ∈ s, ∑ j ∈ s, ∑ a ∈ t, ∑ b ∈ t, F a b i j := …  -- left out, as it's much like another proof
theorem ps_kn {n : ℕ} {s : Finset ι} {A : Mat} {B : ι → ι → ℝ} (hA : psd n A) (hs : ∀ a b, A a b = A b a) (hB : PS s B) :
    PS (range n ×ˢ s) (kn A B) := fun x => by
  --> ⊢ 0 ≤ Q (range n ×ˢ s) (kn A B) x
  obtain ⟨L, hL⟩ := psd_factor hA (by intros; /-> a✝¹ : i✝ < n;  a✝ : j✝ < n  ⊢ A i✝ j✝ = A j✝ i✝ -/ apply hs)
  --> L : ℕ → Fin n → ℝ;  hL : ∀ i < n, ∀ j < n, A i j = ∑ a, L i a * L j a
  rw [Q_kn]
  --> ⊢ 0 ≤ ∑ a ∈ range n, ∑ b ∈ range n, A a b * ∑ i ∈ s, ∑ j ∈ s, x (a, i) * B i j * x (b, j)
  have : 0 ≤ ∑ r, Q s B fun i => ∑ a ∈ range n, L a r * x (a, i) := sum_nonneg fun r _ => hB _
  refine this.trans_eq ?_
  --> ⊢ (∑ r, Q s B fun i => ∑ a ∈ range n, L a r * x (a, i)) = …
  have h : ∀ r, (Q s B fun i => ∑ a ∈ range n, L a r * x (a, i)) =
      ∑ a ∈ range n, ∑ b ∈ range n, L a r * L b r * ∑ i ∈ s, ∑ j ∈ s, x (a, i) * B i j * x (b, j) := fun r => by
    --> r : Fin n  ⊢ (Q s B …) = ∑ a ∈ range n, ∑ b ∈ range n, L a r * L b r * …
    conv_rhs => simp only [mul_sum]
    --> ⊢ … = ∑ x_1 ∈ range n, ∑ x_2 ∈ range n, ∑ x_3 ∈ s, ∑ i ∈ s, L x_1 r * L x_2 r * (x (x_1, x_3) * B x_3 i * x (x_2, i))
    rw [sw4]
    --> ⊢ … = ∑ i ∈ s, ∑ j ∈ s, ∑ a ∈ range n, ∑ b ∈ range n, L a r * L b r * (x (a, i) * B i j * x (b, j))
    refine sum_congr rfl fun i _ => sum_congr rfl fun j _ => ?_
    --> i : ι;  x✝¹ : i ∈ s;  j : ι;  x✝ : j ∈ s
    --> ⊢ (fun i => ∑ a ∈ range n, L a r * x (a, i)) i * B i j * (fun i => ∑ a ∈ range n, L a r * x (a, i)) j = …
    beta_reduce
    --> ⊢ (∑ a ∈ range n, L a r * x (a, i)) * B i j * ∑ a ∈ range n, L a r * x (a, j) = …
    rw [sum_mul, sum_mul_sum]
    --> ⊢ ∑ i_1 ∈ range n, ∑ j_1 ∈ range n, L i_1 r * x (i_1, i) * B i j * (L j_1 r * x (j_1, j)) = …
    exact sum_congr rfl fun i _ => sum_congr rfl fun j _ => by ring
  simp only [h]
  --> ⊢ ∑ x_1, ∑ a ∈ range n, ∑ b ∈ range n, L a x_1 * L b x_1 * … = ∑ a ∈ range n, ∑ b ∈ range n, A a b * ∑ i ∈ s, ∑ j ∈ s, x (a, i) * B i j * x (b, j)
  rw [sum_comm]
  --> ⊢ ∑ y ∈ range n, ∑ x_1, ∑ b ∈ range n, L y x_1 * L b x_1 * ∑ i ∈ s, ∑ j ∈ s, x (y, i) * B i j * x (b, j) = …
  refine sum_congr rfl fun a ha => ?_
  --> a : ℕ;  ha : a ∈ range n
  --> ⊢ ∑ x_1, ∑ b ∈ range n, L a x_1 * L b x_1 * … = ∑ b ∈ range n, A a b * ∑ i ∈ s, ∑ j ∈ s, x (a, i) * B i j * x (b, j)
  rw [sum_comm]
  --> ⊢ ∑ y ∈ range n, ∑ x_1, L a x_1 * L y x_1 * ∑ i ∈ s, ∑ j ∈ s, x (a, i) * B i j * x (y, j) = …
  refine sum_congr rfl fun b hb => ?_
  --> b : ℕ;  hb : b ∈ range n
  --> ⊢ ∑ x_1, L a x_1 * L b x_1 * … = A a b * ∑ i ∈ s, ∑ j ∈ s, x (a, i) * B i j * x (b, j)
  rw [hL a (mem_range.1 ha) b (mem_range.1 hb), sum_mul]
theorem Q_dg (n : ℕ) (d : ℝ) (X : Mat) : ∑ a ∈ range n, ∑ b ∈ range n, (if a = b then d else 0) * X a b = d * ∑ a ∈ range n, X a a := by
  rw [mul_sum]; refine sum_congr rfl fun a ha => ?_
  --> a : ℕ;  ha : a ∈ range n  ⊢ ∑ b ∈ range n, (if a = b then d else 0) * X a b = d * X a a
  simp only [ite_mul, zero_mul, sum_ite_eq, if_pos ha]
theorem Q_le {n : ℕ} {s : Finset ι} {A : Mat} {B : ι → ι → ℝ} (hA : psd n fun a b => (if a = b then 1 else 0) - A a b)
    (hs : ∀ a b, A a b = A b a) (hB : PS s B) (x : ℕ × ι → ℝ) : Q (range n ×ˢ s) (kn A B) x ≤ ∑ a ∈ range n, Q s B fun i => x (a, i) := by
  have := ps_kn hA (fun a b => by simp only [hs a b, @eq_comm _ a b]) hB x
  --> this : 0 ≤ Q (range n ×ˢ s) (kn (fun a b => (if a = b then 1 else 0) - A a b) B) x
  simp only [Q_kn, sub_mul, sum_sub_distrib, Q_dg] at this ⊢
  --> this : 0 ≤ 1 * ∑ a ∈ range n, ∑ i ∈ s, ∑ j ∈ s, x (a, i) * B i j * x (a, j) - ∑ x_1 ∈ range n, ∑ x_2 ∈ range n, A x_1 x_2 * ∑ i ∈ s, ∑ j ∈ s, x (x_1, i) * B i j * x (x_2, j)
  --> ⊢ ∑ a ∈ range n, ∑ b ∈ range n, A a b * ∑ i ∈ s, ∑ j ∈ s, x (a, i) * B i j * x (b, j) ≤ …
  unfold Q; /-> ⊢ … ≤ ∑ a ∈ range n, ∑ i ∈ s, ∑ j ∈ s, (fun i => x (a, i)) i * B i j * (fun i => x (a, i)) j -/ linarith
theorem Q_ge {n : ℕ} {s : Finset ι} {A : Mat} {B : ι → ι → ℝ} {d e : ℝ} (hA : psd n fun a b => A a b - (if a = b then d else 0))
    (hs : ∀ a b, A a b = A b a) (hd : 0 ≤ d) (he : 0 ≤ e) (hB : ∀ x : ι → ℝ, e * ∑ i ∈ s, x i * x i ≤ Q s B x) (x : ℕ × ι → ℝ) :
    d * e * ∑ i ∈ range n ×ˢ s, x i * x i ≤ Q (range n ×ˢ s) (kn A B) x := by
  have := ps_kn hA (fun a b => by simp only [hs a b, @eq_comm _ a b]) (B := B) (s := s)
    (fun x => (mul_nonneg he (sum_nonneg fun i _ => mul_self_nonneg _)).trans (hB x)) x
  --> this : 0 ≤ Q (range n ×ˢ s) (kn (fun a b => A a b - if a = b then d else 0) B) x
  have h := mul_le_mul_of_nonneg_left (sum_le_sum (s := range n) fun a _ => hB fun i => x (a, i)) hd
  --> h : d * ∑ i ∈ range n, e * ∑ i_1 ∈ s, x (i, i_1) * x (i, i_1) ≤ d * ∑ i ∈ range n, Q s B fun i_1 => x (i, i_1)
  rw [← mul_sum] at h
  --> h : d * (e * ∑ i ∈ range n, ∑ i_1 ∈ s, x (i, i_1) * x (i, i_1)) ≤ d * ∑ i ∈ range n, Q s B fun i_1 => x (i, i_1)
  simp only [Q_kn, sub_mul, sum_sub_distrib, Q_dg] at this ⊢
  --> this : 0 ≤ ∑ x_1 ∈ range n, ∑ x_2 ∈ range n, A x_1 x_2 * ∑ i ∈ s, ∑ j ∈ s, x (x_1, i) * B i j * x (x_2, j) - d * ∑ a ∈ range n, ∑ i ∈ s, ∑ j ∈ s, x (a, i) * B i j * x (a, j)
  --> ⊢ … ≤ ∑ a ∈ range n, ∑ b ∈ range n, A a b * ∑ i ∈ s, ∑ j ∈ s, x (a, i) * B i j * x (b, j)
  rw [sum_product]
  --> ⊢ d * e * ∑ x_1 ∈ range n, ∑ y ∈ s, x (x_1, y) * x (x_1, y) ≤ …
  unfold Q at h; /-> h : … ≤ d * ∑ i ∈ range n, ∑ i_1 ∈ s, ∑ j ∈ s, (fun i_2 => x (i, i_2)) i_1 * B i_1 j * (fun i_2 => x (i, i_2)) j -/ linarith
def ov (f g : Space → ℝ) : ℝ := ∫ y, f y * g y
def eri (f g p q : Space → ℝ) : ℝ := ∫ y, ∫ z, f y * g y * (p z * q z) * (1 / ‖y - z‖)
def wf {N : ℕ} (s : Finset ι) (U : ι → ℝ) (Φ : ι → Fin N → Space → ℝ) (x : Config N) : ℝ := ∑ t ∈ s, U t * ∏ i, Φ t i (x i)
section
variable {N : ℕ} (s : Finset ι) (U : ι → ℝ) {Φ : ι → Fin N → Space → ℝ}
theorem HI_sq {X : Type} [MeasureSpace X] (V : X → ℝ) (u : ι → X → ℝ) (A : ι → ι → ℝ) (h : ∀ t r, Integrable fun x => V x * (u t x * u r x))
    (hA : ∀ t r, (∫ x, V x * (u t x * u r x)) = A t r) : (∫ x, V x * (∑ t ∈ s, U t * u t x) ^ 2) = Q s A U := by
  have := integral_sum_mul_sum (μ := volume) (u := fun t x => V x * u t x) (w := u) s s U U (fun t _ r _ => by simpa only [mul_assoc] using h t r)
  --> this : ∫ (x : X), (∑ i ∈ s, U i * (V x * u i x)) * ∑ j ∈ s, U j * u j x = ∑ i ∈ s, ∑ j ∈ s, (U i * ∫ (x : X), V x * u i x * u j x) * U j
  simp only [mul_assoc (V _), hA] at this
  --> this : ∫ (x : X), (∑ i ∈ s, U i * (V x * u i x)) * ∑ j ∈ s, U j * u j x = ∑ x ∈ s, ∑ x_1 ∈ s, U x * A x x_1 * U x_1
  rw [Q, ← this]; congr 1; funext x
  --> x : X  ⊢ V x * (∑ t ∈ s, U t * u t x) ^ 2 = (∑ i ∈ s, U i * (V x * u i x)) * ∑ j ∈ s, U j * u j x
  rw [sq, ← mul_assoc, mul_sum s _ (V x)]; congr 1
  --> ⊢ ∑ i ∈ s, V x * (U i * u i x) = ∑ i ∈ s, U i * (V x * u i x)
  exact sum_congr rfl fun _ _ => by ring
variable (hΦ : ∀ t i, Trial (Φ t i))
include hΦ
theorem pr_trial (t : ι) : Trial fun x : Config N => ∏ i, Φ t i (x i) := by have := hΦ t; /-> this : ∀ (i : Fin N), Trial (Φ t i) -/ fun_prop
theorem wf_trial : Trial (wf s U Φ) := by
  have h := pr_trial hΦ
  --> h : ∀ (t : ι), Trial fun x => ∏ i, Φ t i (x i)
  change Trial fun x => ∑ t ∈ s, U t * (fun t (x : Config N) => ∏ i, Φ t i (x i)) t x
  change ∀ t, Trial ((fun t (x : Config N) => ∏ i, Φ t i (x i)) t) at h
  generalize (fun t (x : Config N) => ∏ i, Φ t i (x i)) = u at h
  --> u : ι → Config N → ℝ;  h : ∀ (t : ι), Trial (u t)  ⊢ Trial fun x => ∑ t ∈ s, U t * u t x
  fun_prop
theorem pr_int {V : Config N → ℝ} (hV : Weight V) (t r : ι) : Integrable fun x : Config N => V x * ((∏ i, Φ t i (x i)) * ∏ i, Φ r i (x i)) := by
  have : ∀ f g : Config N → ℝ, Trial f → Trial g → Integrable fun x => V x * (f x * g x) := fun f g hf hg => by fun_prop
  exact this _ _ (pr_trial hΦ t) (pr_trial hΦ r)
theorem wf_norm : (∫ x, wf s U Φ x ^ 2) = Q s (fun t r => ∏ m, ov (Φ t m) (Φ r m)) U := by
  have := HI_sq s U (fun _ => 1) (fun t (x : Config N) => ∏ i, Φ t i (x i)) (fun t r => ∏ m, ov (Φ t m) (Φ r m)) (pr_int hΦ (by fun_prop)) fun t r => by
    --> t r : ι  ⊢ ∫ (x : Config N), 1 * ((∏ i, Φ t i (x i)) * ∏ i, Φ r i (x i)) = ∏ m, ov (Φ t m) (Φ r m)
    simp only [one_mul, ← prod_mul_distrib]
    --> ⊢ ∫ (x : Config N), ∏ x_1, Φ t x_1 (x x_1) * Φ r x_1 (x x_1) = ∏ m, ov (Φ t m) (Φ r m)
    exact integral_fintype_prod_volume_eq_prod fun i y => Φ t i y * Φ r i y
  --> this : ∫ (x : Config N), 1 * (∑ t ∈ s, U t * ∏ i, Φ t i (x i)) ^ 2 = Q s (fun t r => ∏ m, ov (Φ t m) (Φ r m)) U
  simpa only [one_mul, wf] using this
theorem wf_pot (i : Fin N) : (∫ x : Config N, vN (x i) * wf s U Φ x ^ 2) =
    Q s (fun t r => (∫ y, vN y * (Φ t i y * Φ r i y)) * ∏ m ∈ univ.erase i, ov (Φ t m) (Φ r m)) U :=
  HI_sq s U (fun x : Config N => vN (x i)) (fun t (x : Config N) => ∏ i, Φ t i (x i)) _ (pr_int hΦ (by unfold vN; fun_prop)) fun t r => by
    --> ⊢ ∫ (x : Config N), vN (x i) * ((∏ i, Φ t i (x i)) * ∏ i, Φ r i (x i)) = (∫ (y : Space), vN y * (Φ t i y * Φ r i y)) * ∏ m ∈ univ.erase i, ov (Φ t m) (Φ r m)
    simp only [← prod_mul_distrib]
    --> ⊢ ∫ (x : Config N), vN (x i) * ∏ x_1, Φ t x_1 (x x_1) * Φ r x_1 (x x_1) = …
    exact Slater.integral_one (fun i y => Φ t i y * Φ r i y) i vN
theorem wf_rep {i j : Fin N} (h : j ≠ i) : (∫ x : Config N, 1 / ‖x i - x j‖ * wf s U Φ x ^ 2) =
    Q s (fun t r => eri (Φ t i) (Φ r i) (Φ t j) (Φ r j) * ∏ m ∈ (univ.erase j).erase i, ov (Φ t m) (Φ r m)) U := by
  have hI := pr_int hΦ (V := fun x => 1 / ‖x i - x j‖) (by fun_prop)
  --> hI : ∀ (t r : ι), Integrable (fun x => 1 / ‖x i - x j‖ * ((∏ i, Φ t i (x i)) * ∏ i, Φ r i (x i))) volume
  refine HI_sq s U (fun x : Config N => 1 / ‖x i - x j‖) (fun t (x : Config N) => ∏ i, Φ t i (x i)) _ hI fun t r => ?_
  --> t r : ι  ⊢ ∫ (x : Config N), 1 / ‖x i - x j‖ * ((∏ i, Φ t i (x i)) * ∏ i, Φ r i (x i)) = …
  have := hI t r
  --> this : Integrable (fun x => 1 / ‖x i - x j‖ * ((∏ i, Φ t i (x i)) * ∏ i, Φ r i (x i))) volume
  simp only [← prod_mul_distrib] at this ⊢
  --> this : Integrable (fun x => 1 / ‖x i - x j‖ * ∏ x_1, Φ t x_1 (x x_1) * Φ r x_1 (x x_1)) volume
  --> ⊢ ∫ (x : Config N), 1 / ‖x i - x j‖ * ∏ x_1, Φ t x_1 (x x_1) * Φ r x_1 (x x_1) = …
  exact Slater.integral_two (fun i y => Φ t i y * Φ r i y) h (fun y z => 1 / ‖y - z‖) this
theorem wf_pd (hD : ∀ t i, Differentiable ℝ (Φ t i)) (i : Fin N) (k : Fin 3) : (∫ x : Config N, pd (unitOf i k) (wf s U Φ) x ^ 2) =
    Q s (fun t r => (∫ y, pd (unit k) (Φ t i) y * pd (unit k) (Φ r i) y) * ∏ m ∈ univ.erase i, ov (Φ t m) (Φ r m)) U := by
  have hI : ∀ f g : Config N → ℝ, Trial f → Trial g → Integrable fun x => 1 * (pd (unitOf i k) f x * pd (unitOf i k) g x) := fun f g hf hg => by fun_prop
  have hd : ∀ t, Differentiable ℝ fun x : Config N => ∏ i, Φ t i (x i) := fun t x =>
    (HasFDerivAt.finsetProd (u := univ) (g := fun i (x : Config N) => Φ t i (x i))
      fun i _ => (((hD t i).comp (differentiable_apply i)) x).hasFDerivAt).differentiableAt
  rw [← HI_sq s U (fun _ => 1) (fun t => pd (unitOf i k) fun x : Config N => ∏ i, Φ t i (x i)) _
    (fun t r => hI _ _ (pr_trial hΦ t) (pr_trial hΦ r)) fun t r => ?_]
  --> ⊢ … = ∫ (x : Config N), 1 * (∑ t ∈ s, U t * pd (unitOf i k) (fun x => ∏ i, Φ t i (x i)) x) ^ 2
  · congr 1; funext x
    --> x : Config N
    --> ⊢ pd (unitOf i k) (wf s U Φ) x ^ 2 = 1 * (∑ t ∈ s, U t * pd (unitOf i k) (fun x => ∏ i, Φ t i (x i)) x) ^ 2
    unfold wf
    --> ⊢ pd (unitOf i k) (fun x => ∑ t ∈ s, U t * ∏ i, Φ t i (x i)) x ^ 2 = …
    rw [one_mul, pd_sum s (u := fun t (x : Config N) => U t * ∏ i, Φ t i (x i)) fun t _ => (hd t x).const_mul _]
    --> ⊢ (∑ i_1 ∈ s, pd (unitOf i k) (fun x => U i_1 * ∏ i, Φ i_1 i (x i)) x) ^ 2 = …
    congr 1; refine sum_congr rfl fun t _ => ?_
    --> t : ι;  x✝ : t ∈ s
    --> ⊢ pd (unitOf i k) (fun x => U t * ∏ i, Φ t i (x i)) x = U t * pd (unitOf i k) (fun x => ∏ i, Φ t i (x i)) x
    simp only [pd, fderiv_const_mul (hd t x)]; /-> ⊢ (U t • fderiv ℝ (fun x => ∏ i, Φ t i (x i)) x) (unitOf i k) = U t * (fderiv ℝ (fun x => ∏ i, Φ t i (x i)) x) (unitOf i k) -/ rfl
  --> t r : ι
  --> ⊢ ∫ (x : Config N), 1 * (pd (unitOf i k) (fun x => ∏ i, Φ t i (x i)) x * pd (unitOf i k) (fun x => ∏ i, Φ r i (x i)) x) = …
  · refine Eq.trans (integral_congr_ae ?_) (Slater.integral_replace (fun i y => Φ t i y * Φ r i y) i fun y => pd (unit k) (Φ t i) y * pd (unit k) (Φ r i) y)
    --> ⊢ (fun x => …) =ᵐ[volume] fun a => pd (unit k) (Φ t i) (a i) * pd (unit k) (Φ r i) (a i) * ∏ m ∈ univ.erase i, Φ t m (a m) * Φ r m (a m)
    filter_upwards [Slater.pd_product (hΦ t) i k, Slater.pd_product (hΦ r) i k] with x h1 h2
    --> x : Config N
    --> h1 : pd (unitOf i k) (fun x => ∏ m, Φ t m (x m)) x = pd (unit k) (Φ t i) (x i) * ∏ m ∈ univ.erase i, Φ t m (x m)
    --> h2 : pd (unitOf i k) (fun x => ∏ m, Φ r m (x m)) x = pd (unit k) (Φ r i) (x i) * ∏ m ∈ univ.erase i, Φ r m (x m)
    --> ⊢ … = pd (unit k) (Φ t i) (x i) * pd (unit k) (Φ r i) (x i) * ∏ m ∈ univ.erase i, Φ t m (x m) * Φ r m (x m)
    rw [h1, h2, prod_mul_distrib]; /-> ⊢ 1 * ((pd (unit k) (Φ t i) (x i) * ∏ m ∈ univ.erase i, Φ t m (x m)) * (pd (unit k) (Φ r i) (x i) * ∏ m ∈ univ.erase i, Φ r m (x m))) = … * ((∏ x_1 ∈ univ.erase i, Φ t x_1 (x x_1)) * ∏ x_1 ∈ univ.erase i, Φ r x_1 (x x_1)) -/ ring
theorem wf_one (hD : ∀ t i, Differentiable ℝ (Φ t i)) (i : Fin N) :
    (∫ x, gradSqOf i (wf s U Φ) x) / 2 + (∫ x : Config N, vN (x i) * wf s U Φ x ^ 2) =
    Q s (fun t r => form₁ vN (Φ t i) (Φ r i) * ∏ m ∈ univ.erase i, ov (Φ t m) (Φ r m)) U := by
  have hT := wf_trial s U hΦ
  --> hT : Trial (wf s U Φ)
  have : (∫ x, gradSqOf i (wf s U Φ) x) = ∑ k, ∫ x : Config N, pd (unitOf i k) (wf s U Φ) x ^ 2 := by
    generalize wf s U Φ = ψ at hT
    --> ψ : Config N → ℝ;  hT : Trial ψ
    --> ⊢ ∫ (x : Config N), gradSqOf i ψ x = ∑ k, ∫ (x : Config N), pd (unitOf i k) ψ x ^ 2
    exact integral_finsetSum _ fun k _ => by fun_prop
  simp only [this, wf_pd s U hΦ hD, wf_pot s U hΦ, form₁_eq vN_weight (hΦ _ _) (hΦ _ _), Fin.sum_univ_three, Q, ← sum_add_distrib, sum_div]
  exact sum_congr rfl fun i _ => sum_congr rfl fun j _ => by ring
end
theorem ps_eri (s : Finset (ℕ × ℕ)) {g : ℕ → Space → ℝ} (hg : ∀ u, Trial (g u)) : PS s fun t r => eri (g t.1) (g r.1) (g t.2) (g r.2) := fun U => by
  --> ⊢ 0 ≤ Q s (fun t r => eri (g t.1) (g r.1) (g t.2) (g r.2)) U
  have := wf_rep s U (Φ := fun t => ![g t.1, g t.2]) (fun t i => by fin_cases i <;> exact hg _) (i := 0) (j := 1) (by decide)
  --> this : ∫ (x : Config (Nat.succ 0).succ), 1 / ‖x 0 - x 1‖ * wf s U (fun t => ![g t.1, g t.2]) x ^ 2 = Q s (fun t r => eri (![g t.1, g t.2] 0) (![g r.1, g r.2] 0) (![g t.1, g t.2] 1) (![g r.1, g r.2] 1) * ∏ m ∈ (univ.erase 1).erase 0, ov (![g t.1, g t.2] m) (![g r.1, g r.2] m)) U
  simp only [show (univ.erase (1 : Fin 2)).erase 0 = ∅ by decide, prod_empty, mul_one] at this
  --> this : … = Q s (fun t r => …) U
  exact (integral_nonneg fun x => by positivity).trans_eq this
theorem en_split {ψ : Config 4 → ℝ} (hψ : Trial ψ) (hP : Pauli 4 ψ) : (molecule 4 4 nuclei).energy ψ =
    2 * ((∫ x, gradSqOf 2 ψ x) / 2 + ∫ x : Config 4, vN (x 2) * ψ x ^ 2) + 2 * ((∫ x, gradSqOf 3 ψ x) / 2 + ∫ x : Config 4, vN (x 3) * ψ x ^ 2) + 6 * (∫ x : Config 4, 1 / ‖x 2 - x 3‖ * ψ x ^ 2) +
      nuclearRepulsion nuclei * ∫ x, ψ x ^ 2 := …  -- left out, as it's much like another proof
def P4 (e g : ℕ → Space → ℝ) (t : ℕ × ℕ × ℕ × ℕ) : Fin 4 → Space → ℝ := ![e t.1, e t.2.1, g t.2.2.1, g t.2.2.2]
def w4 (n m : ℕ) (e g : ℕ → Space → ℝ) (U : Ten) : Config 4 → ℝ :=
  wf (range n ×ˢ range n ×ˢ range m ×ˢ range m) (fun t => U t.1 t.2.1 t.2.2.1 t.2.2.2) (P4 e g)
def f4 (n m : ℕ) (e g : ℕ → Space → ℝ) (U : Ten) (x y z w : Space) : ℝ :=
  ∑ a ∈ range n, ∑ b ∈ range n, ∑ u ∈ range m, ∑ v ∈ range m, U a b u v * (e a x * e b y * g u z * g v w)
theorem w4_eq (n m : ℕ) (e g : ℕ → Space → ℝ) (U : Ten) (x : Config 4) : w4 n m e g U x = f4 n m e g U (x 0) (x 1) (x 2) (x 3) := by
  simp only [w4, wf, sum_product, Fin.prod_univ_four]; /-> ⊢ ∑ x_1 ∈ range n, ∑ x_2 ∈ range n, ∑ x_3 ∈ range m, ∑ x_4 ∈ range m, U x_1 x_2 x_3 x_4 * (P4 e g (x_1, x_2, x_3, x_4) 0 (x 0) * P4 e g (x_1, x_2, x_3, x_4) 1 (x 1) * P4 e g (x_1, x_2, x_3, x_4) 2 (x 2) * P4 e g (x_1, x_2, x_3, x_4) 3 (x 3)) = … -/ rfl
theorem P4_all {p : (Space → ℝ) → Prop} {e g : ℕ → Space → ℝ} (he : ∀ a, p (e a)) (hg : ∀ a, p (g a)) (t i) : p (P4 e g t i) := by
  fin_cases i; /-> ⊢ p (P4 e g t ((fun i => i) ⟨0, ⋯⟩)) -/ exacts [he _, he _, hg _, hg _]
theorem w4_pauli (n : ℕ) (e : ℕ → Space → ℝ) {c : Ten} (hc : Anti c) : Pauli 4 (w4 n n e e c) := by
  have h1 : ∀ x y z w, f4 n n e e c y x z w = -f4 n n e e c x y z w := fun x y z w => by
    --> x y z w : Space  ⊢ f4 n n e e c y x z w = -f4 n n e e c x y z w
    simp only [f4, ← sum_neg_distrib]; rw [sum_comm]
    --> ⊢ ∑ y_1 ∈ range n, ∑ x_1 ∈ range n, ∑ u ∈ range n, ∑ v ∈ range n, c x_1 y_1 u v * (e x_1 y * e y_1 x * e u z * e v w) = ∑ x_1 ∈ range n, ∑ x_2 ∈ range n, ∑ x_3 ∈ range n, ∑ x_4 ∈ range n, -(c x_1 x_2 x_3 x_4 * (e x_1 x * e x_2 y * e x_3 z * e x_4 w))
    exact sum_congr rfl fun a _ => sum_congr rfl fun b _ => sum_congr rfl fun p _ => sum_congr rfl fun q _ => by rw [hc.s1 a b p q]; /-> a : ℕ;  x✝³ : a ∈ range n;  b : ℕ;  x✝² : b ∈ range n;  p : ℕ;  x✝¹ : p ∈ range n;  q : ℕ;  x✝ : q ∈ range n  ⊢ -c a b p q * (e b y * e a x * e p z * e q w) = -(c a b p q * (e a x * e b y * e p z * e q w)) -/ ring
  have h2 : ∀ x y z w, f4 n n e e c x z y w = -f4 n n e e c x y z w := fun x y z w => by
    --> x y z w : Space  ⊢ f4 n n e e c x z y w = -f4 n n e e c x y z w
    simp only [f4, ← sum_neg_distrib]; refine sum_congr rfl fun a _ => ?_; rw [sum_comm]
    --> a : ℕ;  x✝ : a ∈ range n
    --> ⊢ ∑ y_1 ∈ range n, ∑ x_1 ∈ range n, ∑ v ∈ range n, c a x_1 y_1 v * (e a x * e x_1 z * e y_1 y * e v w) = ∑ x_1 ∈ range n, ∑ x_2 ∈ range n, ∑ x_3 ∈ range n, -(c a x_1 x_2 x_3 * (e a x * e x_1 y * e x_2 z * e x_3 w))
    exact sum_congr rfl fun b _ => sum_congr rfl fun p _ => sum_congr rfl fun q _ => by rw [hc.s2 a b p q]; /-> b : ℕ;  x✝² : b ∈ range n;  p : ℕ;  x✝¹ : p ∈ range n;  q : ℕ;  x✝ : q ∈ range n  ⊢ -c a b p q * (e a x * e p z * e b y * e q w) = -(c a b p q * (e a x * e b y * e p z * e q w)) -/ ring
  have h3 : ∀ x y z w, f4 n n e e c x y w z = -f4 n n e e c x y z w := fun x y z w => by
    --> x y z w : Space  ⊢ f4 n n e e c x y w z = -f4 n n e e c x y z w
    simp only [f4, ← sum_neg_distrib]; refine sum_congr rfl fun a _ => sum_congr rfl fun b _ => ?_; rw [sum_comm]
    --> a : ℕ;  x✝¹ : a ∈ range n;  b : ℕ;  x✝ : b ∈ range n
    --> ⊢ ∑ y_1 ∈ range n, ∑ x_1 ∈ range n, c a b x_1 y_1 * (e a x * e b y * e x_1 w * e y_1 z) = ∑ x_1 ∈ range n, ∑ x_2 ∈ range n, -(c a b x_1 x_2 * (e a x * e b y * e x_1 z * e x_2 w))
    exact sum_congr rfl fun p _ => sum_congr rfl fun q _ => by rw [hc.s3 a b p q]; /-> p : ℕ;  x✝¹ : p ∈ range n;  q : ℕ;  x✝ : q ∈ range n  ⊢ -c a b p q * (e a x * e b y * e q w * e p z) = -(c a b p q * (e a x * e b y * e p z * e q w)) -/ ring
  intro i j hij _ x
  --> i j : Fin 4;  hij : i ≠ j;  a✝ : ↑i < 4 ↔ ↑j < 4;  x : Fin 4 → Space
  --> ⊢ w4 n n e e c (x ∘ ⇑(Equiv.swap i j)) = -w4 n n e e c x
  simp only [w4_eq, Function.comp]
  --> ⊢ f4 n n e e c (x ((Equiv.swap i j) 0)) (x ((Equiv.swap i j) 1)) (x ((Equiv.swap i j) 2)) (x ((Equiv.swap i j) 3)) = -f4 n n e e c (x 0) (x 1) (x 2) (x 3)
  generalize f4 n n e e c = F at h1 h2 h3
  --> F : Space → Space → Space → Space → ℝ;  h1 : ∀ (x y z w : Space), F y x z w = -F x y z w
  --> h2 : ∀ (x y z w : Space), F x z y w = -F x y z w;  h3 : ∀ (x y z w : Space), F x y w z = -F x y z w
  --> ⊢ F (x ((Equiv.swap i j) 0)) (x ((Equiv.swap i j) 1)) (x ((Equiv.swap i j) 2)) (x ((Equiv.swap i j) 3)) = -F (x 0) (x 1) (x 2) (x 3)
  have a1 := h1 (x 0) (x 1) (x 2) (x 3)
  --> a1 : F (x 1) (x 0) (x 2) (x 3) = -F (x 0) (x 1) (x 2) (x 3)
  have a2 := h2 (x 0) (x 1) (x 2) (x 3)
  --> a2 : F (x 0) (x 2) (x 1) (x 3) = -F (x 0) (x 1) (x 2) (x 3)
  have a3 := h3 (x 0) (x 1) (x 2) (x 3)
  --> a3 : F (x 0) (x 1) (x 3) (x 2) = -F (x 0) (x 1) (x 2) (x 3)
  have h4 : ∀ x y z w, F z y x w = -F x y z w := fun x y z w => by rw [h1 y z, h2 y x z, h1 x y, neg_neg]
  have a4 := h4 (x 0) (x 1) (x 2) (x 3)
  --> a4 : F (x 2) (x 1) (x 0) (x 3) = -F (x 0) (x 1) (x 2) (x 3)
  have a5 : F (x 0) (x 3) (x 2) (x 1) = -F (x 0) (x 1) (x 2) (x 3) := by rw [h2 _ (x 2) (x 3), h3 _ _ (x 1) (x 3), a2, neg_neg]
  have a6 : F (x 3) (x 1) (x 2) (x 0) = -F (x 0) (x 1) (x 2) (x 3) := by rw [h3 _ _ (x 0) (x 2), h4 (x 0) _ (x 3), a3, neg_neg]
  clear h1 h2 h3 h4
  fin_cases i <;> fin_cases j <;> first | exact absurd rfl hij | (simp [Equiv.swap_apply_def]; linarith)
theorem upper_gen {n m : ℕ} {g : ℕ → Space → ℝ} {C S h G : Mat} {c K U : Ten} {d E : ℝ}
    (hg : ∀ u, Trial (g u)) (hD : ∀ u, Differentiable ℝ (g u)) (hc : Anti c)
    (hS : ∀ u v, ov (g u) (g v) = S u v) (hh : ∀ u v, form₁ vN (g u) (g v) = 3 * h u v - 10 * S u v)
    (hK : ∀ u l v s, K u l v s = eri (g u) (g l) (g v) (g s) + S u l * h v s + h u l * S v s)
    (hG : ∀ a b, G a b = ∑ u ∈ range m, C a u * ∑ v ∈ range m, S u v * C b v)
    (hU : ∀ a b u v, U a b u v = ∑ p ∈ range n, C p u * ∑ q ∈ range n, c a b p q * C q v)
    (p1 : psd n fun a b => (if a = b then 1 else 0) - G a b) (p2 : psd n fun a b => G a b - (if a = b then d else 0)) (p3 : psd m h)
    (hd : 0 ≤ d) (h0 : 0 ≤ E + 40 - nuclearRepulsion nuclei)
    (hE : 6 * (∑ a ∈ range n, ∑ b ∈ range n, ∑ u ∈ range m, ∑ v ∈ range m, ∑ l ∈ range m, ∑ s ∈ range m, U a b u v * K u l v s * U a b l s) <
      (E + 40 - nuclearRepulsion nuclei) * (d ^ 4 * ip4 n c c)) : (molecule 4 4 nuclei).groundEnergy < E := by
  obtain ⟨e, he⟩ : ∃ e : ℕ → Space → ℝ, ∀ a, e a = fun x => ∑ u ∈ range m, C a u * g u x := ⟨_, fun _ => rfl⟩
  have te : ∀ a, Trial (e a) := fun a => by rw [he]; /-> a : ℕ  ⊢ Trial fun x => ∑ u ∈ range m, C a u * g u x -/ fun_prop
  have de : ∀ a, Differentiable ℝ (e a) := fun a => by rw [he]; /-> a : ℕ  ⊢ Differentiable ℝ fun x => ∑ u ∈ range m, C a u * g u x -/ fun_prop
  have ovs : ∀ x y : ℕ → ℝ, ov (fun z => ∑ u ∈ range m, x u * g u z) (fun z => ∑ u ∈ range m, y u * g u z) = ∑ u ∈ range m, ∑ v ∈ range m, x u * S u v * y v := fun x y => by
    --> x y : ℕ → ℝ
    --> ⊢ (ov (fun z => ∑ u ∈ range m, x u * g u z) fun z => ∑ u ∈ range m, y u * g u z) = ∑ u ∈ range m, ∑ v ∈ range m, x u * S u v * y v
    simp only [← hS]
    --> ⊢ … = ∑ x_1 ∈ range m, ∑ x_2 ∈ range m, x x_1 * ov (g x_1) (g x_2) * y x_2
    exact integral_sum_mul_sum _ _ _ _ fun u _ v _ => by have := hg u; have := hg v; /-> u : ℕ;  x✝¹ : u ∈ range m;  v : ℕ;  x✝ : v ∈ range m;  this✝ : Trial (g u);  this : Trial (g v)  ⊢ Integrable (fun x => g u x * g v x) volume -/ fun_prop
  have oe : ∀ a b, ov (e a) (e b) = G a b := fun a b => by simp only [he, ovs, hG, mul_sum, mul_assoc]
  have sG : ∀ a b, G a b = G b a := fun a b => by simp only [← oe, ov, mul_comm]
  have sS : ∀ a b, S a b = S b a := fun a b => by simp only [← hS, ov, mul_comm]
  have sh : ∀ a b, h a b = h b a := fun a b => by
    --> a b : ℕ  ⊢ h a b = h b a
    have := hh a b; rw [form₁_comm, hh, sS] at this; /-> this : 3 * h b a - 10 * S a b = 3 * h a b - 10 * S a b -/ linarith
  have pS : psd m S := fun x => (integral_nonneg fun _ => mul_self_nonneg _).trans_eq (ovs x x)
  have g1 : ∀ x : ℕ → ℝ, d * ∑ i ∈ range n, x i * x i ≤ Q (range n) G x := fun x => by
    --> x : ℕ → ℝ  ⊢ d * ∑ i ∈ range n, x i * x i ≤ Q (range n) G x
    have : 0 ≤ quad n (fun a b => G a b - (if a = b then d else 0)) x := p2 x
    have h := Q_dg n d fun a b => x a * x b
    --> hh : ∀ (u v : ℕ), form₁ vN (g u) (g v) = 3 * h✝ u v - 10 * S u v
    --> hK : ∀ (u l v s : ℕ), K u l v s = eri (g u) (g l) (g v) (g s) + S u l * h✝ v s + h✝ u l * S v s
    --> p3 : psd m h✝;  sh : ∀ (a b : ℕ), h✝ a b = h✝ b a
    --> h : ∑ a ∈ range n, ∑ b ∈ range n, (if a = b then d else 0) * (x a * x b) = d * ∑ a ∈ range n, x a * x a
    rw [← h, ← sub_nonneg]; refine this.trans_eq ?_
    --> ⊢ quad n (fun a b => G a b - if a = b then d else 0) x = Q (range n) G x - ∑ a ∈ range n, ∑ b ∈ range n, (if a = b then d else 0) * (x a * x b)
    simp only [Q, quad, ← sum_sub_distrib]
    --> ⊢ ∑ x_1 ∈ range n, ∑ x_2 ∈ range n, x x_1 * (G x_1 x_2 - if x_1 = x_2 then d else 0) * x x_2 = ∑ x_1 ∈ range n, ∑ x_2 ∈ range n, (x x_1 * G x_1 x_2 * x x_2 - (if x_1 = x_2 then d else 0) * (x x_1 * x x_2))
    exact sum_congr rfl fun i _ => sum_congr rfl fun j _ => by ring
  have pG : psd n G := fun x => (mul_nonneg hd (sum_nonneg fun i _ => mul_self_nonneg _)).trans (g1 x)
  have eq : w4 n n e e c = w4 n m e g U := by
    funext x; simp only [w4_eq, f4]
    --> x : Config 4
    --> ⊢ ∑ a ∈ range n, ∑ b ∈ range n, ∑ u ∈ range n, ∑ v ∈ range n, c a b u v * (e a (x 0) * e b (x 1) * e u (x 2) * e v (x 3)) = ∑ a ∈ range n, ∑ b ∈ range n, ∑ u ∈ range m, ∑ v ∈ range m, U a b u v * (e a (x 0) * e b (x 1) * g u (x 2) * g v (x 3))
    refine sum_congr rfl fun a _ => sum_congr rfl fun b _ => ?_
    --> a : ℕ;  x✝¹ : a ∈ range n;  b : ℕ;  x✝ : b ∈ range n
    --> ⊢ ∑ u ∈ range n, ∑ v ∈ range n, c a b u v * (e a (x 0) * e b (x 1) * e u (x 2) * e v (x 3)) = ∑ u ∈ range m, ∑ v ∈ range m, U a b u v * (e a (x 0) * e b (x 1) * g u (x 2) * g v (x 3))
    generalize e a (x 0) * e b (x 1) = z
    --> z : ℝ
    --> ⊢ ∑ u ∈ range n, ∑ v ∈ range n, c a b u v * (z * e u (x 2) * e v (x 3)) = ∑ u ∈ range m, ∑ v ∈ range m, U a b u v * (z * g u (x 2) * g v (x 3))
    simp only [hU, mul_sum, sum_mul]
    --> ⊢ … = ∑ x_1 ∈ range m, ∑ x_2 ∈ range m, ∑ x_3 ∈ range n, ∑ i ∈ range n, C x_3 x_1 * (c a b x_3 i * C i x_2) * (z * g x_1 (x 2) * g x_2 (x 3))
    rw [sw4]
    --> ⊢ … = ∑ i ∈ range n, ∑ j ∈ range n, ∑ a_1 ∈ range m, ∑ b_1 ∈ range m, C i a_1 * (c a b i j * C j b_1) * (z * g a_1 (x 2) * g b_1 (x 3))
    refine sum_congr rfl fun p _ => sum_congr rfl fun q _ => ?_
    --> p : ℕ;  x✝¹ : p ∈ range n;  q : ℕ;  x✝ : q ∈ range n
    --> ⊢ c a b p q * (z * e p (x 2) * e q (x 3)) = ∑ a_1 ∈ range m, ∑ b_1 ∈ range m, C p a_1 * (c a b p q * C q b_1) * (z * g a_1 (x 2) * g b_1 (x 3))
    rw [mul_assoc z, he, he, sum_mul_sum]; simp only [mul_sum]
    --> ⊢ ∑ x_1 ∈ range m, ∑ i ∈ range m, c a b p q * (z * (C p x_1 * g x_1 (x 2) * (C q i * g i (x 3)))) = …
    exact sum_congr rfl fun i _ => sum_congr rfl fun j _ => by ring
  have hT : Trial (w4 n n e e c) := wf_trial _ _ (P4_all te te)
  have hP := w4_pauli n e hc
  --> hP : Pauli 4 (w4 n n e e c)
  have hN : d ^ 4 * ip4 n c c ≤ ∫ x, w4 n n e e c x ^ 2 := by
    rw [w4, wf_norm _ _ (P4_all te te)]
    --> ⊢ d ^ 4 * ip4 n c c ≤ Q (range n ×ˢ range n ×ˢ range n ×ˢ range n) (fun t r => ∏ m, ov (P4 e e t m) (P4 e e r m)) fun t => c t.1 t.2.1 t.2.2.1 t.2.2.2
    have := Q_ge p2 sG hd (by positivity) (Q_ge p2 sG hd (by positivity) (Q_ge p2 sG hd hd g1)) fun t => c t.1 t.2.1 t.2.2.1 t.2.2.2
    --> this : d * (d * (d * d)) * ∑ i ∈ range n ×ˢ range n ×ˢ range n ×ˢ range n, c i.1 i.2.1 i.2.2.1 i.2.2.2 * c i.1 i.2.1 i.2.2.1 i.2.2.2 ≤ Q (range n ×ˢ range n ×ˢ range n ×ˢ range n) (kn G (kn G (kn G G))) fun t => c t.1 t.2.1 t.2.2.1 t.2.2.2
    refine le_trans (le_of_eq ?_) (this.trans_eq ?_)
    --> ⊢ d ^ 4 * ip4 n c c = d * (d * (d * d)) * ∑ i ∈ range n ×ˢ range n ×ˢ range n ×ˢ range n, c i.1 i.2.1 i.2.2.1 i.2.2.2 * c i.1 i.2.1 i.2.2.1 i.2.2.2
    · simp only [sum_product, ip4, ip]; /-> ⊢ d ^ 4 * ∑ p ∈ range n, ∑ q ∈ range n, ∑ a ∈ range n, ∑ b ∈ range n, c p q a b * c p q a b = d * (d * (d * d)) * ∑ p ∈ range n, ∑ q ∈ range n, ∑ a ∈ range n, ∑ b ∈ range n, c p q a b * c p q a b -/ ring
    --> ⊢ (Q … (kn G (kn G (kn G G))) …) = Q (range n ×ˢ range n ×ˢ range n ×ˢ range n) (fun t r => ∏ m, ov (P4 e e t m) (P4 e e r m)) fun t => c t.1 t.2.1 t.2.2.1 t.2.2.2
    · congr 1; funext t r; /-> t r : ℕ × ℕ × ℕ × ℕ  ⊢ kn G (kn G (kn G G)) t r = ∏ m, ov (P4 e e t m) (P4 e e r m) -/ simp [kn, Fin.prod_univ_four, P4, oe, mul_assoc]
  have pK : PS (range m ×ˢ range m) fun t r => K t.1 r.1 t.2 r.2 := fun x => by
    --> x : ℕ × ℕ → ℝ  ⊢ 0 ≤ Q (range m ×ˢ range m) (fun t r => K t.1 r.1 t.2 r.2) x
    refine (add_nonneg (add_nonneg (ps_eri (range m ×ˢ range m) hg x) (ps_kn (s := range m) (B := h) pS sS p3 x)) (ps_kn (s := range m) (B := S) p3 sh pS x)).trans_eq ?_
    --> ⊢ Q (range m ×ˢ range m) (fun t r => eri (g t.1) (g r.1) (g t.2) (g r.2)) x + Q (range m ×ˢ range m) (kn S h) x + Q (range m ×ˢ range m) (kn h S) x = …
    simp only [Q, kn, hK, mul_add, add_mul, sum_add_distrib]
  have hQ := (Q_le p1 sG (ps_kn pG sG pK) fun t => U t.1 t.2.1 t.2.2.1 t.2.2.2).trans (sum_le_sum fun a _ => Q_le p1 sG pK _)
  --> hQ : (Q (range n ×ˢ range n ×ˢ range m ×ˢ range m) (kn G (kn G fun t r => K t.1 r.1 t.2 r.2)) fun t => U t.1 t.2.1 t.2.2.1 t.2.2.2) ≤ ∑ i ∈ range n, ∑ a ∈ range n, Q (range m ×ˢ range m) (fun t r => K t.1 r.1 t.2 r.2) fun i_1 => U (i, a, i_1).1 (i, a, i_1).2.1 (i, a, i_1).2.2.1 (i, a, i_1).2.2.2
  conv_rhs at hQ => simp only [Q, sum_product]
  --> hQ : … ≤ ∑ x ∈ range n, ∑ a ∈ range n, ∑ x_1 ∈ range m, ∑ x_2 ∈ range m, ∑ x_3 ∈ range m, ∑ x_4 ∈ range m, U x a x_1 x_2 * K x_1 x_3 x_2 x_4 * U x a x_3 x_4
  have hEn : (molecule 4 4 nuclei).energy (w4 n n e e c) + (40 - nuclearRepulsion nuclei) * (∫ x, w4 n n e e c x ^ 2) =
      6 * Q (range n ×ˢ range n ×ˢ range m ×ˢ range m) (kn G (kn G fun t r => K t.1 r.1 t.2 r.2)) fun t => U t.1 t.2.1 t.2.2.1 t.2.2.2 := by
    have T := P4_all te hg
    --> T : ∀ (t : ℕ × ℕ × ℕ × ℕ) (i : Fin 4), Trial (P4 e g t i)
    rw [en_split hT hP, eq, w4, wf_one _ _ T (P4_all de hD), wf_one _ _ T (P4_all de hD), wf_rep _ _ T (by decide), wf_norm _ _ T]
    simp only [Q, mul_sum, ← sum_add_distrib]
    refine sum_congr rfl fun t _ => sum_congr rfl fun r _ => ?_
    --> t : ℕ × ℕ × ℕ × ℕ;  x✝¹ : t ∈ range n ×ˢ range n ×ˢ range m ×ˢ range m;  r : ℕ × ℕ × ℕ × ℕ
    --> x✝ : r ∈ range n ×ˢ range n ×ˢ range m ×ˢ range m  ⊢ (long)
    rw [show (univ.erase (3 : Fin 4)).erase 2 = {0, 1} by decide, show univ.erase (3 : Fin 4) = {0, 1, 2} by decide, show univ.erase (2 : Fin 4) = {0, 1, 3} by decide]
    simp [kn, Fin.prod_univ_four, P4, oe, hS, hh, hK]; ring
  refine (regular_molecule 4 4 nuclei).groundEnergy_lt ((smoothable_pauli 4).admits hT hP) ?_
  --> ⊢ (molecule 4 4 nuclei).energy (w4 n n e e c) < E * ∫ (x : Config 4), w4 n n e e c x ^ 2
  have := mul_le_mul_of_nonneg_left hN h0
  --> this : (E + 40 - nuclearRepulsion nuclei) * (d ^ 4 * ip4 n c c) ≤ (E + 40 - nuclearRepulsion nuclei) * ∫ (x : Config 4), w4 n n e e c x ^ 2
  linarith
end
end UB
end

-- Module Upp
def Upp.Facts : Prop :=
  ((0 : ℝ) < ((Numerics.«ub_top» + (40 : ℝ)) - Numerics.«ub_nuc»)) ∧
  ((0 : ℝ) < Numerics.«ub_n») ∧
  (((((((6 : ℝ) * Numerics.«ub_E») / ((Numerics.«ub_d» ^ (4 : ℕ)) * ((24 : ℝ) * Numerics.«ub_n»))) - (40 : ℝ)) + Numerics.«ub_nuc»)) < Numerics.«ub_top») ∧
  True
section
namespace UB
open Finset QM Real
open Numerics (ub_N ub_M ub_al ub_X ub_Y ub_Z ub_o ub_S ub_h ub_t ub_px ub_py ub_pz ub_f ub_eps ub_ff ub_K ub_C ub_c ub_U ub_E ub_n ub_G ub_SC ub_d ub_nuc ub_top nu_z nu_x boys bh_prim bh_form)
open BH (sg opf opv mel kin nuC vN vN_weight pc nsq sg_mul sg_rep)
noncomputable section
theorem ov_ao (u v : ℕ) : ov (ao u) (ao v) = ub_S u v := by
  rw [ub_S, ← o_eq]; /-> ⊢ ov (ao u) (ao v) = opf 0 (nuC 0) (ao u) (ao v) -/ simp [opf, opv, mel, ov]
theorem h_ao (u v : ℕ) : form₁ vN (ao u) (ao v) = 3 * ub_h u v - 10 * ub_S u v := by
  have hu := ao_tr u; have hv := ao_tr v
  --> hu : Trial (ao u);  hv : Trial (ao v)
  have h5 : ub_o 5 0 u v = form₁ (fun _ => 0) (ao u) (ao v) := (o_eq ..).symm
  --> h5 : ub_o 5 0 u v = form₁ (fun x => 0) (ao u) (ao v)
  have h7 : ∀ a, BH.HI (fun x => 1 / ‖x - nuC a‖ * (ao u x * ao v x)) (ub_o 7 a u v) := fun a => ⟨by fun_prop, o_eq 7 a u v⟩
  have := (BH.HI.sum (range 3) fun a _ => (h7 a).cmul (-nu_z a)).cg (g := fun x => vN x * (ao u x * ao v x)) (fun x => by
    --> x : Space
    --> ⊢ ∑ i ∈ range 3, -nu_z i * (1 / ‖x - nuC i‖ * (ao u x * ao v x)) = vN x * (ao u x * ao v x)
    simp [vN, nuclei, sum_range_succ, nuC, nu_z, nu_x]; ring) rfl
  --> this : BH.HI (fun x => vN x * (ao u x * ao v x)) (∑ i ∈ range 3, -nu_z i * ub_o 7 i u v)
  rw [ub_h, h5, form₁_eq vN_weight hu hv, form₁_eq (by fun_prop) hu hv, this.2]
  --> ⊢ ∑ k, (∫ (x : Space), pd (unit k) (ao u) x * pd (unit k) (ao v) x) / 2 + ∑ i ∈ range 3, -nu_z i * ub_o 7 i u v = 3 * (((∑ k, (∫ (x : Space), pd (unit k) (ao u) x * pd (unit k) (ao v) x) / 2 + ∫ (x : Space), 0 * (ao u x * ao v x)) + ∑ a ∈ range 3, -nu_z a * ub_o 7 a u v + 10 * ub_S u v) / 3) - 10 * ub_S u v
  simp only [zero_mul, integral_zero]; push_cast; /-> ⊢ … = 3 * ((… + 0 + ∑ i ∈ range 3, -nu_z i * ub_o 7 i u v + 10 * ub_S u v) / 3) - 10 * ub_S u v -/ ring
theorem f_eq (d : ℝ) {t : ℝ} (ht : 0 < t) : ub_f d t = 2 / √(π * t) * boys 0 (d / t) := by
  unfold ub_f; split_ifs with h
  --> h : d < ub_eps  ⊢ 2 / √(π * t) * boys 0 (d / t) = 2 / √(π * t) * boys 0 (d / t)
  · simp
  --> h : ¬d < ub_eps  ⊢ Numerics.erf √(d / t) / √d = 2 / √(π * t) * boys 0 (d / t)
  · have hd : 0 < d := by unfold ub_eps at h; norm_num at h; /-> h : 1 / 1000000000000 ≤ d -/ linarith
    have hx := div_pos hd ht
    --> hx : 0 < d / t
    have hs := sqrt_pos.2 hx
    --> hs : 0 < √(d / t)
    have h1 := softCoulomb_eq_boys 1 √(d / t)
    --> h1 : softCoulomb 1 √(d / t) = 2 * 1 / √π * boys 0 (1 ^ 2 * √(d / t) ^ 2)
    rw [softCoulomb_eq_erf 1 hs.ne', one_pow, one_mul, one_mul, sq_sqrt hx.le, div_eq_iff hs.ne'] at h1
    --> h1 : Numerics.erf √(d / t) = 2 * 1 / √π * boys 0 (d / t) * √(d / t)
    rw [h1, sqrt_div hd.le, sqrt_mul pi_pos.le]
    --> ⊢ 2 * 1 / √π * boys 0 (d / t) * (√d / √t) / √d = 2 / (√π * √t) * boys 0 (d / t)
    have := sqrt_pos.2 pi_pos; have := sqrt_pos.2 ht; have := sqrt_pos.2 hd; /-> this✝¹ : 0 < √π;  this✝ : 0 < √t;  this : 0 < √d -/ field_simp
theorem S_fm (u v : ℕ) : ub_S u v = √(π / (ub_al u + ub_al v)) ^ 3 * exp (-(ub_al u * ub_al v / (ub_al u + ub_al v)) * ‖ctr u - ctr v‖ ^ 2) := by
  rw [nsq]; /-> ⊢ ub_S u v = √(π / (ub_al u + ub_al v)) ^ 3 * rexp (… * ((ctr u - ctr v).ofLp 0 ^ 2 + (ctr u - ctr v).ofLp 1 ^ 2 + (ctr u - ctr v).ofLp 2 ^ 2)) -/ simp [ub_S, ub_o, bh_prim, bh_form, ctr]
theorem eri_ao (u l v s : ℕ) : eri (ao u) (ao l) (ao v) (ao s) = ub_S u l * ub_S v s * ub_ff u l v s := by
  have hp := add_pos (al_pos u) (al_pos l); have hq := add_pos (al_pos v) (al_pos s)
  --> hp : 0 < ub_al u + ub_al l;  hq : 0 < ub_al v + ub_al s
  have hf : ub_ff u l v s = ub_f (‖pc (ub_al u) (ctr u) (ub_al l) (ctr l) - pc (ub_al v) (ctr v) (ub_al s) (ctr s)‖ ^ 2)
      (1 / (ub_al u + ub_al l) + 1 / (ub_al v + ub_al s)) := by
    rw [nsq]; /-> ⊢ ub_ff u l v s = ub_f ((… - …).ofLp 0 ^ 2 + (pc (ub_al u) (ctr u) (ub_al l) (ctr l) - pc (ub_al v) (ctr v) (ub_al s) (ctr s)).ofLp 1 ^ 2 + (pc (ub_al u) (ctr u) (ub_al l) (ctr l) - pc (ub_al v) (ctr v) (ub_al s) (ctr s)).ofLp 2 ^ 2) … -/ simp [ub_ff, ub_t, ub_px, ub_py, ub_pz, pc, ctr]
  simp only [eri, ao, sg_mul (al_pos _) (al_pos _), hf, S_fm]
  generalize pc (ub_al u) _ _ _ = P; generalize pc (ub_al v) _ _ _ = R
  --> P R : Space  ⊢ (long)
  generalize exp (-(ub_al u * _ / _) * _) = e; generalize exp (-(ub_al v * _ / _) * _) = f
  --> e f : ℝ
  --> ⊢ ∫ (y : Space) (z : Space), e * sg (ub_al u + ub_al l) P y * (f * sg (ub_al v + ub_al s) R z) * (1 / ‖y - z‖) = √(π / (ub_al u + ub_al l)) ^ 3 * e * (√(π / (ub_al v + ub_al s)) ^ 3 * f) * ub_f (‖P - R‖ ^ 2) (1 / (ub_al u + ub_al l) + 1 / (ub_al v + ub_al s))
  generalize ub_al u + ub_al l = p at hp; generalize ub_al v + ub_al s = q at hq
  --> p : ℝ;  hp : 0 < p;  q : ℝ;  hq : 0 < q
  --> ⊢ ∫ (y : Space) (z : Space), e * sg p P y * (f * sg q R z) * (1 / ‖y - z‖) = √(π / p) ^ 3 * e * (√(π / q) ^ 3 * f) * ub_f (‖P - R‖ ^ 2) (1 / p + 1 / q)
  have : ∀ y z, e * sg p P y * (f * sg q R z) * (1 / ‖y - z‖) = e * f * (sg p P y * sg q R z / ‖y - z‖) := fun y z => by ring
  simp only [this, integral_const_mul]
  --> ⊢ e * f * ∫ (a : Space) (a_1 : Space), sg p P a * sg q R a_1 / ‖a - a_1‖ = …
  rw [sg_rep hp hq, f_eq _ (by positivity), show ‖P - R‖ ^ 2 / (1 / p + 1 / q) = p * q / (p + q) * ‖P - R‖ ^ 2 by field_simp; /-> ⊢ ‖P - R‖ ^ 2 * (p + q) = ‖P - R‖ ^ 2 * (q + p) -/ ring]
  --> ⊢ e * f * (2 * π ^ 2 * √(π / (p + q)) / (p * q) * boys 0 (p * q / (p + q) * ‖P - R‖ ^ 2)) = … * (2 / √(π * (1 / p + 1 / q)) * boys 0 (p * q / (p + q) * ‖P - R‖ ^ 2))
  have h1 : √(π / (p + q)) = √(π / p) * √(π / q) / √(π * (1 / p + 1 / q)) := by
    rw [← sqrt_mul (by positivity), ← sqrt_div (by positivity)]; congr 1; field_simp; /-> ⊢ q + p = p + q -/ ring
  rw [h1, pow_succ √(π / p), pow_succ √(π / q), sq_sqrt (by positivity), sq_sqrt (by positivity)]
  --> ⊢ e * f * (2 * π ^ 2 * (√(π / p) * √(π / q) / √(π * (1 / p + 1 / q))) / (p * q) * …) = π / p * √(π / p) * e * (π / q * √(π / q) * f) * …
  ring
theorem nuc_eq : nuclearRepulsion nuclei = ub_nuc := by
  have h : ∀ x : Space, ‖x‖ = √(x 0 ^ 2 + x 1 ^ 2 + x 2 ^ 2) := fun x => by rw [← nsq, sqrt_sq (norm_nonneg _)]
  have h1 : ‖(!₂[-0.316, -0.414, 0] : Space) - !₂[0.09, 2.278, 0]‖ = √7.4117 := by rw [h]; congr 1; simp; /-> ⊢ (-0.316 - 9e-2) ^ 2 + (-0.414 - 2.278) ^ 2 = 7.4117 -/ norm_num
  have h2 : ‖(!₂[-0.316, -0.414, 0] : Space) - !₂[1.172, -0.622, 0]‖ = √2.257408 := by rw [h]; congr 1; simp; /-> ⊢ (-0.316 - 1.172) ^ 2 + (-0.414 + 0.622) ^ 2 = 2.257408 -/ norm_num
  have h3 : ‖(!₂[0.09, 2.278, 0] : Space) - !₂[1.172, -0.622, 0]‖ = √9.580724 := by rw [h]; congr 1; simp; /-> ⊢ (9e-2 - 1.172) ^ 2 + (2.278 + 0.622) ^ 2 = 9.580724 -/ norm_num
  simp only [nuclei, nuclearRepulsion, List.map, List.sum_cons, List.sum_nil, h1, h2, h3, ub_nuc]
  --> ⊢ 4 * 1 / √7.4117 + (4 * 1 / √2.257408 + 0) + (1 * 1 / √9.580724 + 0 + (0 + 0)) = 4 / √7.4117 + 4 / √2.257408 + 1 / √9.580724
  push_cast; ring
theorem upper (H : Up.Facts) (K : Upp.Facts) : (molecule 4 4 nuclei).groundEnergy < ub_top := by
  obtain ⟨p1, p2, p3, -⟩ := H
  --> p1 : Numerics.psd ub_M fun a b => (if a = b then 1 else 0) - ub_G a b
  --> p2 : Numerics.psd ub_M fun a b => ub_G a b - if a = b then ub_d else 0
  --> p3 : Numerics.psd ub_N fun u v => ub_h u v
  obtain ⟨k1, k2, k3, -⟩ := K
  --> k1 : 0 < ub_top + 40 - ub_nuc;  k2 : 0 < ub_n
  --> k3 : 6 * ub_E / (ub_d ^ 4 * (24 * ub_n)) - 40 + ub_nuc < ub_top
  have hd : 0 < ub_d := by unfold ub_d; /-> ⊢ 0 < 0.9999999998 -/ norm_num
  refine upper_gen (n := ub_M) (m := ub_N) (C := ub_C) (G := ub_G) (K := ub_K) (d := ub_d) ao_tr (fun u => ?_) c_anti ov_ao h_ao
    (fun u l v s => by rw [eri_ao, ub_K]; ring) (fun a b => by simp only [ub_G, ub_SC]) U_eq (by simpa using p1) (by simpa using p2) p3 hd.le ?_ ?_
  --> u : ℕ  ⊢ Differentiable ℝ (ao u)
  · exact (((differentiable_id.sub_const _).norm_sq ℝ).const_mul _).exp
  --> ⊢ 0 ≤ ub_top + 40 - nuclearRepulsion nuclei
  · rw [nuc_eq]; push_cast at k1; /-> ⊢ 0 ≤ ub_top + 40 - ub_nuc -/ linarith
  --> ⊢ 6 * ∑ a ∈ range ub_M, ∑ b ∈ range ub_M, ∑ u ∈ range ub_N, ∑ v ∈ range ub_N, ∑ l ∈ range ub_N, ∑ s ∈ range ub_N, ub_U a b u v * ub_K u l v s * ub_U a b l s < (ub_top + 40 - nuclearRepulsion nuclei) * (ub_d ^ 4 * BH.ip4 ub_M ub_c ub_c)
  · rw [← E_eq, n_eq, nuc_eq, ← div_lt_iff₀ (by push_cast at k2; /-> ⊢ 0 < ub_d ^ 4 * (24 * ub_n) -/ positivity)]
    --> ⊢ 6 * ub_E / (ub_d ^ 4 * (24 * ub_n)) < ub_top + 40 - ub_nuc
    push_cast at k3; linarith
end
end UB
end

-- Module Main
theorem Facts.Bas (h : _root_.Facts) : Bas.Facts :=
  ⟨h.1, h.2.1, trivial⟩
theorem Facts.One (h : _root_.Facts) : One.Facts :=
  ⟨h.2.2.1, trivial⟩
theorem Facts.Kron (h : _root_.Facts) : Kron.Facts :=
  ⟨h.2.2.2.1, h.2.2.2.2.1, h.2.2.2.2.2.1, trivial⟩
theorem Facts.Unt (h : _root_.Facts) : Unt.Facts :=
  ⟨h.2.2.2.2.2.2.1, h.2.2.2.2.2.2.2.1, trivial⟩
theorem Facts.Lor (h : _root_.Facts) : Lor.Facts :=
  ⟨h.2.2.2.2.2.2.2.2.1, trivial⟩
theorem Facts.Two (h : _root_.Facts) : Two.Facts :=
  ⟨h.2.2.2.2.2.2.2.2.2.1, h.2.2.2.2.2.2.2.2.2.2.1, h.2.2.2.2.2.2.2.2.2.2.2.1, trivial⟩
theorem Facts.Rough (h : _root_.Facts) : Rough.Facts := …  -- left out, as it's much like another proof
theorem Facts.Fine (h : _root_.Facts) : Fine.Facts :=
  ⟨h.2.2.2.2.2.2.2.2.2.2.2.2.2.2.2.2.2.2.2.2.2.2.2.2.2.2.1, h.2.2.2.2.2.2.2.2.2.2.2.2.2.2.2.2.2.2.2.2.2.2.2.2.2.2.2.1, trivial⟩
theorem Facts.Low (h : _root_.Facts) : Low.Facts :=
  ⟨h.2.2.2.2.2.2.2.2.2.2.2.2.2.2.2.2.2.2.2.2.2.2.2.2.2.2.2.2.1, trivial⟩
theorem Facts.Up (h : _root_.Facts) : Up.Facts := …  -- left out, as it's much like another proof
theorem Facts.Upp (h : _root_.Facts) : Upp.Facts :=
  ⟨h.2.2.2.2.2.2.2.2.2.2.2.2.2.2.2.2.2.2.2.2.2.2.2.2.2.2.2.2.2.2.2.2.1, h.2.2.2.2.2.2.2.2.2.2.2.2.2.2.2.2.2.2.2.2.2.2.2.2.2.2.2.2.2.2.2.2.2.1, h.2.2.2.2.2.2.2.2.2.2.2.2.2.2.2.2.2.2.2.2.2.2.2.2.2.2.2.2.2.2.2.2.2.2.1, trivial⟩
section
theorem main : Facts → Claim (-10.12679694) ∧ ¬Claim (-10.1257447912) := by
  intro h
  --> h : Facts
  have hl := BH.lower ⟨h.Bas, h.Kron, h.Unt, h.Lor, h.Two⟩ h.One h.Rough h.Fine h.Low (by rw [UB.nuc_eq]; /-> ⊢ Numerics.ub_nuc = 4 / √7.4117 + 4 / √2.257408 + 1 / √9.580724 -/ rfl)
  --> hl : Numerics.lw_bot ≤ (molecule 4 4 nuclei).groundEnergy
  have hu := UB.upper h.Up h.Upp
  --> hu : (molecule 4 4 nuclei).groundEnergy < Numerics.ub_top
  unfold Numerics.lw_bot at hl
  --> hl : -10.12679694 ≤ (molecule 4 4 nuclei).groundEnergy
  unfold Numerics.ub_top at hu
  --> hu : (molecule 4 4 nuclei).groundEnergy < -10.1257447912
  exact ⟨hl, not_le.2 hu⟩
end
```
